# C₂²⁺: point density: bounds proved in Lean

## Problem

I want rigorous lower and upper bounds on the electron density at a point in the ground state of C₂²⁺ with its nuclei 2.548 bohr apart. That is the density of the electrons of both spins at the point (0, 0, 0), in bohr⁻³. The Hamiltonian is the nonrelativistic Coulomb one, with fixed point nuclei, whose positions the Lean file below gives in bohr. If the lowest level is degenerate, I want the least value over its real wave functions.

## Result

The exact value is between 0 and 2.735.

## The claim in Lean 4

```lean
import Mathlib

open MeasureTheory

abbrev Space := EuclideanSpace ℝ (Fin 3)

/-- `N` quantum particles: their masses, their potential energy, and a condition on their wave function. -/
structure Particles (N : ℕ) where
  mass : Fin N → ℝ
  potential : (Fin N → Space) → ℝ
  Allowed : ((Fin N → Space) → ℝ) → Prop

def Particles.IsState {N : ℕ} (S : Particles N) (ψ : (Fin N → Space) → ℝ) : Prop :=
  ContDiff ℝ (⊤ : ℕ∞) ψ ∧ HasCompactSupport ψ ∧ S.Allowed ψ ∧ ∫ x, ψ x ^ 2 = 1

noncomputable def kinetic {N : ℕ} (mass : Fin N → ℝ) (ψ : (Fin N → Space) → ℝ)
    (x : Fin N → Space) : ℝ :=
  ∑ i, ∑ k, fderiv ℝ ψ x (Pi.single i (EuclideanSpace.single k 1)) ^ 2 / (2 * mass i)

noncomputable def Particles.energy {N : ℕ} (S : Particles N) (ψ : (Fin N → Space) → ℝ) : ℝ :=
  ∫ x, (kinetic S.mass ψ x + S.potential x * ψ x ^ 2)

noncomputable def Particles.groundEnergy {N : ℕ} (S : Particles N) : ℝ :=
  sInf (S.energy '' {ψ | S.IsState ψ})

/-- The Pauli principle for electrons, of which the first `up` have spin up and the rest spin down. -/
def Pauli {N : ℕ} (up : ℕ) (ψ : (Fin N → Space) → ℝ) : Prop :=
  ∀ i j : Fin N, i ≠ j → (i.val < up ↔ j.val < up) → ∀ x, ψ (x ∘ Equiv.swap i j) = -ψ x

/-- The Coulomb energy of electrons at `x`, among nuclei given as (charge, position). -/
noncomputable def coulomb {N : ℕ} (nuclei : List (ℝ × Space)) (x : Fin N → Space) : ℝ :=
  ∑ i, ((∑ j ∈ Finset.Iio i, 1 / ‖x i - x j‖) - (nuclei.map fun n => n.1 / ‖x i - n.2‖).sum)

/-- The Coulomb repulsion of the nuclei, with each pair counted once. -/
noncomputable def nuclearRepulsion : List (ℝ × Space) → ℝ
  | [] => 0
  | n :: rest => (rest.map fun m => n.1 * m.1 / ‖n.2 - m.2‖).sum + nuclearRepulsion rest

/-- `N` electrons, `up` of them with spin up, among fixed nuclei. -/
noncomputable def molecule (N up : ℕ) (nuclei : List (ℝ × Space)) : Particles N where
  mass _ := 1
  potential x := coulomb nuclei x + nuclearRepulsion nuclei
  Allowed := Pauli up

/-- The same particles, with a further condition on their wave function. -/
def Particles.restrict {N : ℕ} (S : Particles N) (P : ((Fin N → Space) → ℝ) → Prop) : Particles N :=
  { S with Allowed := fun ψ => S.Allowed ψ ∧ P ψ }

/-- The same particles, with `V` added to their potential energy. -/
def Particles.perturb {N : ℕ} (S : Particles N) (V : (Fin N → Space) → ℝ) : Particles N :=
  { S with potential := fun x => S.potential x + V x }

/-- The energy levels, by the min-max principle. They are counted from 0, with multiplicity. -/
noncomputable def Particles.level {N : ℕ} (S : Particles N) (k : ℕ) : ℝ :=
  sInf {E | ∃ ψ : Fin (k + 1) → (Fin N → Space) → ℝ, ∀ c : Fin (k + 1) → ℝ, ∑ a, c a ^ 2 = 1 →
    S.IsState (∑ a, c a • ψ a) ∧ S.energy (∑ a, c a • ψ a) ≤ E}

noncomputable def mean {N : ℕ} (f ψ : (Fin N → Space) → ℝ) : ℝ :=
  ∫ x, f x * ψ x ^ 2

/-- The value of `A` in the ground state, or its least value if there are several: the lower limit of
`A ψ` as the energy of `ψ` tends to the lowest. -/
noncomputable def Particles.groundValue {N : ℕ} (S : Particles N) (A : ((Fin N → Space) → ℝ) → ℝ) : ℝ :=
  sSup {a | ∃ ε > 0, ∀ ψ, S.IsState ψ → S.energy ψ ≤ S.groundEnergy + ε → a ≤ A ψ}

/-- The ground state's mean of a singular function, given as the limit of `f a` as `a` falls to 0. -/
noncomputable def Particles.singularMean {N : ℕ} (S : Particles N)
    (f : ℝ → (Fin N → Space) → ℝ) : ℝ :=
  Filter.liminf (fun a => S.groundValue (mean (f a))) (nhdsWithin 0 (Set.Ioi 0))

/-- As `a` falls to 0, `spike a ‖y‖` tends to Dirac's delta function in three dimensions. -/
noncomputable def spike (a r : ℝ) : ℝ :=
  3 * a ^ 2 / (4 * Real.pi * Real.sqrt (r ^ 2 + a ^ 2) ^ 5)

noncomputable def nuclei : List (ℝ × Space) :=
  [(6, !₂[0, 0, -1.274]), (6, !₂[0, 0, 1.274])]

noncomputable def quantity : ℝ :=
  (molecule 10 5 nuclei).singularMean fun a x => ∑ i, spike a ‖x i - !₂[0, 0, 0]‖

def Claim (bound : ℝ) : Prop :=
  bound ≤ quantity
```

## Numerical facts

These assertions were checked in ball arithmetic. The proof assumes them, as the proposition `Facts` about exact real numbers, with their definitions in the namespace `Numerics`. A body of `...` stands for an array in the certificate.

```python
bits = 128
# ---- trial determinant
def ng() -> Nat: ...
def ts(m: Nat) -> Real: ...
def tA(m: Nat, k: Nat) -> Real: ...
def raw(a: Nat, m: Nat) -> Real: ...
def Eup() -> Real: ...
def kk(s: Real, D: Real) -> Real:
    return erf(sqrt(D/s))/sqrt(D) if 1.2345e-12 < D and 0 < s else 2/sqrt(pi*s)*boys(0, D/s)
# Chords and tangents of this convex function, from a table
@table(16385)
def bX(k: Nat) -> Real:
    return (k/401)**2
@table(16385, 2)
def bF(k: Nat, n: Nat) -> Real:
    return 2/sqrt(pi)*boys(n, bX(k))
def seek(w: Nat, k: Nat, x: Real) -> Nat:
    return k if w == 0 else seek(w//2, k if x < bX(k+w) else k+w, x)
def chord(k: Nat, x: Real) -> Real:
    return bF(k,0)+(bF(k+1,0)-bF(k,0))*(x-bX(k))/(bX(k+1)-bX(k)) if bX(k) <= x and x < bX(k+1) else 2/sqrt(pi)*boys(0, x)
def tang(k: Nat, x: Real) -> Real:
    return bF(k,0)-bF(k,1)*(x-bX(k))
def kup(s: Real, D: Real) -> Real:
    return chord(seek(8192,0,D/s),D/s)/sqrt(s)
def klo(s: Real, D: Real) -> Real:
    return tang(seek(8192,0,D/s),D/s)/sqrt(s)
def kd(s: Real, D: Real) -> Real:
    return bF(seek(8192,0,D/s),1)/sqrt(s)/s
@table(ng(), ng())
def tS(m: Nat, l: Nat) -> Real:
    return exp(-((tA(m,0)-tA(l,0))**2+(tA(m,1)-tA(l,1))**2+(tA(m,2)-tA(l,2))**2)/(ts(m)+ts(l)))/sqrt(pi*(ts(m)+ts(l)))**3
@table(ng(), ng())
def tw(m: Nat, l: Nat) -> Real:
    return ts(m)*ts(l)/(ts(m)+ts(l))
@table(ng(), ng(), 3)
def tP(m: Nat, l: Nat, k: Nat) -> Real:
    return (ts(l)*tA(m,k)+ts(m)*tA(l,k))/(ts(m)+ts(l))
# Gram-Schmidt, after t steps
@table(11, 10, ng())
def go(t: Nat, a: Nat, p: Nat) -> Real:
    return raw(a,p) if t == 0 else (go(t-1,a,p) if a < t or (t <= 5 and 5 <= a) else go(t-1,a,p) - sum(go(t-1,a,m)*go(t-1,t-1,l)*tS(m,l) for m in range(ng()) for l in range(ng()))/sum(go(t-1,t-1,m)*go(t-1,t-1,l)*tS(m,l) for m in range(ng()) for l in range(ng()))*go(t-1,t-1,p))
@table(10, 10)
def gn(t: Nat, a: Nat) -> Real:
    return sum(go(t,a,m)*go(t,a,l)*tS(m,l) for m in range(ng()) for l in range(ng()))
@table(10, ng())
def tc(a: Nat, m: Nat) -> Real:
    return go(9,a,m)/sqrt(gn(9,a))
@table(ng(), ng())
def du(m: Nat, l: Nat) -> Real:
    return sum(tc(a,m)*tc(a,l) for a in range(5))
@table(ng(), ng())
def dd(m: Nat, l: Nat) -> Real:
    return sum(tc(a+5,m)*tc(a+5,l) for a in range(5))
def tN(z: Real) -> Real:
    return sum(tc(a,m)*tc(a,l)*tS(m,l)*kk(tw(m,l), tP(m,l,0)**2+tP(m,l,1)**2+(tP(m,l,2)-z)**2) for a in range(10) for m in range(ng()) for l in range(ng()))
tT = sum(tc(a,m)*tc(a,l)*tS(m,l)*(4/(ts(m)*ts(l))*(tw(m,l)/2+(tP(m,l,k)-tA(m,k))*(tP(m,l,k)-tA(l,k)))) for k in range(3) for a in range(10) for m in range(ng()) for l in range(ng()))
@table(ng(), ng(), ng(), ng())
def ER(m: Nat, l: Nat, p: Nat, q: Nat) -> Real:
    return kk(tw(p,q)+tw(m,l), (tP(p,q,0)-tP(m,l,0))**2+(tP(p,q,1)-tP(m,l,1))**2+(tP(p,q,2)-tP(m,l,2))**2) if l <= m and q <= p else 0
tE = sum(((du(m,l)+dd(m,l))*(du(p,q)+dd(p,q))-du(m,q)*du(l,p)-dd(m,q)*dd(l,p))*(tS(m,l)*tS(p,q)*ER(max(m,l),min(m,l),max(p,q),min(p,q))) for m in range(ng()) for l in range(ng()) for p in range(ng()) for q in range(ng()))
assert all(0 < ts(m) for m in range(ng())) and all(0 < gn(t,a) for t in range(10) for a in range(10)) and tT/2-6*(tN(1.274)+tN(-1.274))+tE/2 <= Eup()

# ---- the grid, in the radius and in minus the cosine of the polar angle
def nr() -> Nat: ...
def nx() -> Nat: ...
def rr(i: Nat) -> Real: ...
def xx(j: Nat) -> Real: ...
def mu() -> Real: ...
def th() -> Real: ...
assert rr(0) == 0 and rr(nr()) == 64 and all(rr(i) < rr(i+1) for i in range(nr())) and xx(0) == -1 and xx(nx()) == 1 and all(xx(j) < xx(j+1) for j in range(nx()))

# ---- multipliers: e = 0 is the vector field, and e = 1 the weight
def bc(e: Nat, k: Nat) -> Real: ...
def bk(e: Nat, k: Nat) -> Real: ...
def bR(e: Nat, k: Nat) -> Real: ...
assert all(0 < bk(e,k) and bR(e,k) <= 1.2735 for e in range(2) for k in range(12)) and all(0 <= bc(1,k) for k in range(12)) and 0.1 <= mu() and mu() <= 1 and mu()/5+0.00001 <= th()
def Gd(n: Nat, k: Nat, y: Real) -> Real:
    return y**k if n == 0 else Gd(n-1,k+2,y)-k*Gd(n-1,k+1,y)
def Gb(n: Nat, k: Nat) -> Real:
    return factorial(k) if n == 0 else Gb(n-1,k+2)+k*Gb(n-1,k+1)
def GG(n: Nat, x: Real) -> Real:
    return 0 if x <= 0 else Gd(n,0,1/x)*exp(-(1/x))
def ff(e: Nat, n: Nat, s: Real) -> Real:
    return sum(bc(e,k)*(-bk(e,k))**n*GG(n,bk(e,k)*(bR(e,k)-s)) for k in range(12))
def fb(d: Nat, e: Nat, n: Nat, s: Real, h: Real) -> Real:
    return sum(abs(bc(e,k)*(-bk(e,k))**n) for k in range(12))*Gb(n,0) if d == 0 else abs(ff(e,n,s))+fb(d-1,e,n+1,s,h)*h
def s1(i: Nat) -> Real:
    return rr(i+1)+1e-30
@table(nr(), 2, 4)
def rad(i: Nat, e: Nat, n: Nat) -> Real:
    return 0 if 1.2735 <= rr(i) else fb(6,e,n+1,(rr(i)+s1(i))/2,(s1(i)-rr(i))/2)*((s1(i)-rr(i))/2)
@table(nr(), 2, 4)
def lo(i: Nat, e: Nat, n: Nat) -> Real:
    return ff(e,n,(rr(i)+s1(i))/2)-rad(i,e,n)
@table(nr(), 2, 4)
def up(i: Nat, e: Nat, n: Nat) -> Real:
    return ff(e,n,(rr(i)+s1(i))/2)+rad(i,e,n)
def om(i: Nat) -> Real:
    return rr(i)/(rr(i)+1e-30)
@table(nr())
def fl(i: Nat) -> Real:
    return min(om(i)*lo(i,0,0), lo(i,0,0))
@table(nr())
def fh(i: Nat) -> Real:
    return max(om(i)*up(i,0,0), up(i,0,0))
def pl(i: Nat) -> Real: ...
def sl(i: Nat) -> Real: ...
def sw(i: Nat) -> Real: ...
def qq(i: Nat) -> Real: ...
def ce(i: Nat) -> Real: ...
def am(i: Nat) -> Real: ...
def Bt(i: Nat) -> Real:
    return (mu()+lo(i,1,0))/2-0.00001+pl(i)
def Br(i: Nat) -> Real:
    return (mu()+lo(i,1,0))/2-0.00001+sl(i)
assert all(pl(i)*rr(i) <= lo(i,0,0) and pl(i)*s1(i) <= lo(i,0,0) and sl(i) <= lo(i,0,1) and sl(i) <= (1-om(i)**2)*pl(i)+om(i)**2*lo(i,0,1)
    and -1 <= lo(i,0,0) and up(i,0,0) <= 1 and up(i,0,1) <= 1 and mu()+up(i,1,0) <= 1 and (1e-8 < rr(i) or 0.1591551 <= lo(i,0,0))
    and 0 <= Bt(i) and 0 <= Br(i) and 0 <= qq(i) and 0 < am(i) and all(nr() <= i+k or sw(i) <= sl(i+k) for k in range(21)) for i in range(nr()))
def term(i: Nat, c: Real, k: Nat, u: Real) -> Real:
    return c*max(rr(i)**k*u, s1(i)**k*u)+10*(1-om(i)**2)*abs(max(rr(i)**k*u, s1(i)**k*u))
@table(nr())
def lap(i: Nat) -> Real:
    return term(i,4,1,up(i,0,2))+term(i,1,2,up(i,0,3))+term(i,1,2,up(i,1,2))+term(i,2,1,up(i,1,1))

# ---- the pair kernel is above a positive definite one
def tg(M: Real, T: Real) -> Real:
    return (5*M-3*T)/(2*sqrt(M)**5)
def leaf(Q: Real, k0: Real, k1: Real, D0: Real, D1: Real, n0: Real, n1: Real, T0: Real, T1: Real) -> Nat:
    return 1 if (Q*k0 <= n0*tg((T0+T1)/2,T0) and Q*k1 <= n1*tg((T0+T1)/2,T1)) or (Q**2*T0 < min(n0/T0,n1/T1)**2*D0 and Q**2*T1 < min(n0/T0,n1/T1)**2*D1) else 0
def ok(d: Nat, Q: Real, s: Real, k0: Real, k1: Real, D0: Real, D1: Real, n0: Real, n1: Real, T0: Real, T1: Real) -> Nat:
    lf = leaf(Q,k0,k1,D0,D1,n0,n1,T0,T1)
    km = 0 if lf == 1 else kup(s,(D0+D1)/2)
    return 1 if lf == 1 else (0 if d == 0 else
        ok(d-1,Q,s,k0,km,D0,(D0+D1)/2,n0,(n0+n1)/2,T0,(T0+T1)/2)*ok(d-1,Q,s,km,k1,(D0+D1)/2,D1,(n0+n1)/2,n1,(T0+T1)/2,T1))
def sig(i: Nat, j: Nat) -> Real:
    return min((pl(i)+pl(j))/2, sw(i) if j <= i+20 else min((fl(j)-fh(i))/(rr(j)-rr(i+1)), (fl(j)-fh(i))/(rr(j+1)-rr(i))))
def pair(i: Nat, j: Nat) -> Nat:
    A = mu()+lo(i,1,0)+lo(j,1,0)+sig(i,j)
    T0 = (rr(j+1)-rr(i))**2
    T1 = T0+4*rr(i+1)*rr(j+1)
    s = am(i)+am(j)
    return ok(40,qq(i)*qq(j),s,kup(s,(ce(i)-ce(j))**2),kup(s,(ce(i)+ce(j))**2),(ce(i)-ce(j))**2,(ce(i)+ce(j))**2,A*T0,A*T1+((pl(i)+pl(j))/2-sig(i,j))*(4*rr(i)*rr(j)),T0,T1) if 0 <= A else 0
assert all(pair(i,j) == 1 for j in range(nr()) for i in range(j+1))

# ---- an affine minorant of the one-body potential in each cell
def ns() -> Nat: ...
def sq0(k: Nat) -> Real: ...
def sa(k: Nat) -> Real: ...
def sz(k: Nat) -> Real: ...
def a1(i: Nat, l: Nat) -> Real: ...
def a2(j: Nat, l: Nat) -> Real: ...
assert all(0 <= sq0(k) and 0 < sa(k) for k in range(ns()))
def xm(j: Nat) -> Real:
    return (xx(j)+xx(j+1))/2
@table(nr(), nx())
def aa(i: Nat, j: Nat) -> Real:
    return max(am(i), sum(a1(i,l)*a2(j,l) for l in range(7))**2)
@table(nr(), nx())
def o0(i: Nat, j: Nat) -> Real:
    return qq(i)*sum(sq0(k)*klo(aa(i,j)+sa(k), ce(i)**2+sz(k)**2+2*ce(i)*sz(k)*xm(j)) for k in range(ns()))-qq(i)*qq(i)*kk(aa(i,j)+aa(i,j),0)/2
@table(nr(), nx())
def o1(i: Nat, j: Nat) -> Real:
    return qq(i)*sum(sq0(k)*kd(aa(i,j)+sa(k), ce(i)**2+sz(k)**2+2*ce(i)*sz(k)*xm(j))*(2*ce(i)*sz(k)) for k in range(ns()))
def Dlo(a: Real, b: Real, z: Real) -> Real:
    return max(0,max(a+z,-(b+z)))**2+1.623076-z**2
def Dhi(a: Real, b: Real, z: Real) -> Real:
    return max(-(a+z),b+z)**2+1.623076-z**2
def mh(a: Real, b: Real, c: Real, d: Real) -> Real:
    return max(max(a*c,a*d),max(b*c,b*d))
def ml(a: Real, b: Real, c: Real, d: Real) -> Real:
    return min(min(a*c,a*d),min(b*c,b*d))
def force(i: Nat, y: Real, z: Real) -> Real:
    return mh(ml(fl(i),fh(i),rr(i)+y,rr(i+1)+z),mh(fl(i),fh(i),rr(i)+y,rr(i+1)+z),
        1/max(sqrt(max(Dhi(rr(i),rr(i+1),y),Dhi(rr(i),rr(i+1),z))),1e-7)**3, 1/max(sqrt(Dlo(rr(i),rr(i+1),y)),1e-7)**3)
@table(nr(), nx())
def base(i: Nat, j: Nat) -> Real:
    return th()-1e-9+o0(i,j)-6*(force(i,1.274*xx(j),1.274*xx(j+1))+force(i,-1.274*xx(j+1),-1.274*xx(j)))
def yy(i: Nat, j: Nat, a: Real, b: Real, x: Real) -> Real:
    return base(i,j)-o1(i,j)*(x-xm(j))-6*(mu()+up(i,1,0))*(1/sqrt(Dlo(a,b,1.274*x)+9e-14)+1/sqrt(Dlo(a,b,-1.274*x)+9e-14))
def yz(i: Nat, j: Nat, a: Real, b: Real, x: Real) -> Real:
    return base(i,j)-o1(i,j)*(x-xm(j))-6*(mu()+up(i,1,0))*(1/sqrt(Dlo(a,b,1.274*x)+1e-14)+1/sqrt(Dlo(a,b,-1.274*x)+1e-14))
def y2(i: Nat, j: Nat, a: Nat, b: Nat) -> Real:
    return rr(i+a)**2*yz(i,j,rr(i+a),rr(i+a),xx(j+b))
@table(nr(), nx())
def al(i: Nat, j: Nat) -> Real:
    return 0 if i == 0 else (y2(i,j,1,0)+y2(i,j,1,1)-y2(i,j,0,0)-y2(i,j,0,1))/4
@table(nr(), nx())
def be(i: Nat, j: Nat) -> Real:
    return (y2(i,j,0,1)+y2(i,j,1,1)-y2(i,j,0,0)-y2(i,j,1,0))/4
def zt(a: Real, b: Real, x: Real) -> Real:
    return (2*x-a-b)/(b-a)
def w1(i: Nat, j: Nat, a: Real, b: Real, y: Real) -> Real:
    return min(a**2*y-al(i,j)*zt(rr(i),rr(i+1),a), b**2*y-al(i,j)*zt(rr(i),rr(i+1),b))-max(y,0)*(b-a)**2
def w2(i: Nat, j: Nat, a: Real, b: Real) -> Real:
    return min(w1(i,j,a,b,yy(i,j,a,b,xx(j)))+be(i,j), w1(i,j,a,b,yy(i,j,a,b,xx(j+1)))-be(i,j))
def wm(d: Nat, i: Nat, j: Nat, a: Real, b: Real) -> Real:
    return w2(i,j,a,b) if d == 0 else min(wm(d-1,i,j,a,(a+b)/2), wm(d-1,i,j,(a+b)/2,b))
def dep(i: Nat) -> Nat: ...
@table(nr(), nx())
def ww(i: Nat, j: Nat) -> Real:
    return wm(dep(i),i,j,rr(i),rr(i+1))+1e-6-lap(i)/4

# ---- the one-body form: e = 0 is the axially symmetric part, and e = 1 the rest
def nL(e: Nat) -> Nat: ...
def nK(e: Nat) -> Nat: ...
def kr(i: Nat) -> Real: ...
def tr(i: Nat) -> Real: ...
def ta(j: Nat) -> Real: ...
def Vb(e: Nat, l: Nat, j: Nat) -> Real: ...
def Mm(e: Nat, i: Nat, a: Nat, b: Nat) -> Real: ...
def Pp(e: Nat, i: Nat, a: Nat, b: Nat) -> Real: ...
def Fc(i: Nat, k: Nat, l: Nat) -> Real: ...
def Cn(k: Nat) -> Real: ...
def m0(j: Nat) -> Real:
    return 1/(1-xm(j)**2)
def m1(j: Nat) -> Real:
    return xm(j)*(xx(j+1)-xx(j))*m0(j)**2
def we(e: Nat, i: Nat, j: Nat) -> Real:
    return ww(i,j)+e*Bt(i)*m0(j)
def bee(e: Nat, i: Nat, j: Nat) -> Real:
    return be(i,j)+e*Bt(i)*m1(j)
def wr(e: Nat, i: Nat, j: Nat) -> Real:
    return we(e,i,j)-abs(al(i,j))*tr(i)
def loss(h: Real, s: Real, w: Real, b: Real, t: Real) -> Real:
    return h**2/(2*s**2)*max(0,abs(b)+abs(b)/t-w)
def ka(e: Nat, i: Nat, j: Nat) -> Real:
    return Bt(i)-loss(xx(j+1)-xx(j),sqrt(1-xx(j)**2)+sqrt(1-xx(j+1)**2),wr(e,i,j),bee(e,i,j),ta(j) if e == 0 else ta(j)+abs(m1(j))/m0(j))
assert kr(0) == 0 and nK(1) == 0 and all(0 <= kr(i) and 0 < tr(i) for i in range(nr())) and all(0 < ta(j) and abs(m1(j)) < m0(j) and 0 < sqrt(1-xx(j)**2)+sqrt(1-xx(j+1)**2) for j in range(nx())) and all(0 <= ka(e,i,j) and kr(i)+loss(rr(i+1)-rr(i),2,we(e,i,j)-abs(bee(e,i,j)),al(i,j),tr(i)) <= rr(i)**2*Br(i) for e in range(2) for i in range(nr()) for j in range(nx()))
def cp(e: Nat, i: Nat, j: Nat) -> Real:
    return 2*ka(e,i,j)/(xx(j+1)-xx(j))*sqrt(1-xx(j)**2)**2 if j < nx() else 0
def cq(e: Nat, i: Nat, j: Nat) -> Real:
    return 2*ka(e,i,j)/(xx(j+1)-xx(j))*sqrt(1-xx(j+1)**2)**2
@table(nr(), 2, nx()+1)
def cc(i: Nat, e: Nat, j: Nat) -> Real:
    return 0 if j == 0 or j == nx() else cq(e,i,j-1)*cp(e,i,j)/(cq(e,i,j-1)+cp(e,i,j))
def cw(e: Nat, i: Nat, j: Nat) -> Real:
    return (xx(j+1)-xx(j))*(wr(e,i,j)-abs(bee(e,i,j))*(ta(j) if e == 0 else ta(j)+abs(m1(j))/m0(j)))
def lk(e: Nat, a: Nat, p: Nat) -> Real:
    return (real(1) if p == nx()+a else 0)-(Vb(e,a,p-0) if 0 <= p and p < 0+nx() else 0)
@table(2, nx()+64, nx()+64)
def Pen(e: Nat, p: Nat, q: Nat) -> Real:
    return 1e24*sum(lk(e,a,p)*lk(e,a,q) for a in range(nL(e)))
def tri(e: Nat, i: Nat, j: Nat, l: Nat) -> Real:
    return (cw(e,i,j)+cc(i,e,j)+cc(i,e,j+1) if l == j else 0)-(2*cc(i,e,j) if l == j-1 else 0)
assert all(psd(nx()+nL(e), lambda p, q:
    ((tri(e,i,p-0,q-0) if 0 <= q and q < 0+nx() else 0) if 0 <= p and p < 0+nx() else 0)
    -((Mm(e,i,p-nx(),q-nx()) if nx() <= q and q < nx()+nL(e) else 0) if nx() <= p and p < nx()+nL(e) else 0)
    +Pen(e,p,q)) for e in range(2) for i in range(nr()))
assert all(psd(nx(), lambda j, l: (xx(j+1)-xx(j) if l == j else 0)-sum(Vb(e,a,j)*Vb(e,a,l) for a in range(nL(e)))) for e in range(2))
def nN(e: Nat) -> Nat:
    return nL(e)+nK(e)
def dl(a: Nat, b: Nat, p: Nat) -> Real:
    return (real(1) if p == a else 0)-(real(1) if p == b else 0)
@table(2, 128, 128)
def Kin(e: Nat, p: Nat, q: Nat) -> Real:
    return sum(dl(2*nN(e)+a,a,p)*dl(2*nN(e)+a,a,q) for a in range(nL(e)))+sum(dl(nN(e)+a,2*nN(e)+a,p)*dl(nN(e)+a,2*nN(e)+a,q) for a in range(nL(e)))
def con(e: Nat, i: Nat, k: Nat, p: Nat) -> Real:
    return dl(nN(e)+(nL(e)+k),nL(e)+k,p)-(Fc(i,k,p-2*nN(e)) if 2*nN(e) <= p and p < 2*nN(e)+nL(e) else 0)
assert all(psd(2*nN(e)+nL(e), lambda p, q:
    ((Pp(e,i,p-0,q-0) if 0 <= q and q < 0+nN(e) else 0) if 0 <= p and p < 0+nN(e) else 0)
    -((Pp(e,i+1,p-nN(e),q-nN(e)) if nN(e) <= q and q < nN(e)+nN(e) else 0) if nN(e) <= p and p < nN(e)+nN(e) else 0)
    +(rr(i+1)-rr(i))*((Mm(e,i,p-2*nN(e),q-2*nN(e)) if 2*nN(e) <= q and q < 2*nN(e)+nL(e) else 0) if 2*nN(e) <= p and p < 2*nN(e)+nL(e) else 0)
    +2*kr(i)/(rr(i+1)-rr(i))*Kin(e,p,q)+1e18*sum(con(e,i,k,p)*con(e,i,k,q) for k in range(nK(e)))) for e in range(2) for i in range(nr()))
assert all(Pp(e,nr(),p,q) == ((0 if p < nL(e) else -1) if q == p else 0) for e in range(2) for p in range(nN(e)) for q in range(nN(e)))
def Fv(k: Nat, i: Nat, j: Nat) -> Real:
    return sum(Fc(i,k,l)*Vb(0,l,j) for l in range(nL(0)))
assert all(0 < Cn(k) and all(Fc(0,k,l) == 0 for l in range(nL(0))) and sum(0 if i == 0 else Fv(k,i,j)**2/((rr(i+1)-rr(i))*(xx(j+1)-xx(j))*(rr(i)*rr(i+1))) for i in range(nr()) for j in range(nx())) <= Cn(k) for k in range(nK(0)))
SS = sum(sq0(k)*sq0(l)*kk(sa(k)+sa(l),(sz(k)-sz(l))**2) for k in range(ns()) for l in range(ns()))
assert mu()*Eup()+SS/2+10*th()+2*sum(Cn(k) for k in range(nK(0))) < 2.735
```

## Proof

Comments that start with `-->` or `/->` are Lean's own output: what is new in the first goal and its hypotheses before the next tactic, apart from very long entries. In them, … is a subterm that hasn't changed since that goal or hypothesis was last shown.

```lean
noncomputable section
open MeasureTheory Filter Topology Function Real
abbrev Cfg := Fin 10 → Space
abbrev e3 (k : Fin 3) : Space := EuclideanSpace.single k 1
def ev (i : Fin 10) (k : Fin 3) : Cfg := Pi.single i (e3 k)
def DD (ψ : Cfg → ℝ) (i : Fin 10) (k : Fin 3) (x : Cfg) : ℝ := fderiv ℝ ψ x (ev i k)
structure Test {E : Type} [NormedAddCommGroup E] [NormedSpace ℝ E] (ψ : E → ℝ) : Prop where
  sm : ContDiff ℝ (⊤ : ℕ∞) ψ
  cs : HasCompactSupport ψ
def Rn (n : Bool) : Space := !₂[0,0,if n then 1.274 else -1.274]
def vn (y : Space) : ℝ := ∑ n, ‖y - Rn n‖⁻¹
def ve (i : Fin 10) (x : Cfg) : ℝ := ∑ j, ‖x i - x j‖⁻¹
def VV (x : Cfg) : ℝ := ∑ i, (1/2 * ve i x + (-6) * vn (x i))
def Ti (ψ : Cfg → ℝ) (i : Fin 10) (x : Cfg) : ℝ := ∑ k, DD ψ i k x ^ 2
def TT (ψ : Cfg → ℝ) (x : Cfg) : ℝ := ∑ i, Ti ψ i x
abbrev Mol := molecule 10 5 nuclei
def E0 : ℝ := Mol.groundEnergy - nuclearRepulsion nuclei
def en (ψ : Cfg → ℝ) (x : Cfg) : ℝ := 1/2 * TT ψ x + (VV x - E0) * ψ x ^ 2
def QQ (ψ : Cfg → ℝ) : ℝ := ∫ x, en ψ x
def WW (x : Cfg) : ℝ := ∑ i, (ve i x + vn (x i))
def bb (ψ : Cfg → ℝ) (x : Cfg) : ℝ := TT ψ x + (1 + WW x) * ψ x ^ 2
lemma ve0 (i x) : 0 ≤ ve i x := by unfold ve; positivity
lemma vn0 (x) : 0 ≤ vn x := by unfold vn; /-> ⊢ 0 ≤ ∑ n, ‖x - Rn n‖⁻¹ -/ positivity
lemma Ti0 (ψ i x) : 0 ≤ Ti ψ i x := by unfold Ti; /-> ⊢ 0 ≤ ∑ k, DD ψ i k x ^ 2 -/ positivity
lemma TT0 (ψ x) : 0 ≤ TT ψ x := by unfold TT Ti; /-> ⊢ 0 ≤ ∑ i, ∑ k, DD ψ i k x ^ 2 -/ positivity
lemma WW0 (x) : 0 ≤ WW x := by unfold WW ve vn; /-> ⊢ 0 ≤ ∑ i, (∑ j, ‖x i - x j‖⁻¹ + ∑ n, ‖x i - Rn n‖⁻¹) -/ positivity

/-- integrable, with integral at least `c` -/
def IG (f : Cfg → ℝ) (c : ℝ) : Prop := Integrable f ∧ c ≤ ∫ x, f x
lemma IG.add {f g a b} (h : IG f a) (k : IG g b) : IG (fun x => f x + g x) (a+b) :=
  ⟨h.1.add k.1, by rw [integral_add h.1 k.1]; exact add_le_add h.2 k.2⟩
lemma IG.mul {f a} (h : IG f a) (c : ℝ) (hc : 0 ≤ c) : IG (fun x => c * f x) (c*a) :=
  ⟨h.1.const_mul c, by rw [integral_const_mul]; /-> ⊢ c * a ≤ c * ∫ (a : Cfg), f a -/ exact mul_le_mul_of_nonneg_left h.2 hc⟩
lemma IG.sum {ι : Type} (s : Finset ι) {f : ι → Cfg → ℝ} {a : ι → ℝ} (h : ∀ i, IG (f i) (a i)) :
    IG (fun x => ∑ i ∈ s, f i x) (∑ i ∈ s, a i) := …  -- left out, as it's much like another proof
lemma IG.le {f a} (h : IG f a) (k : ∀ x, f x ≤ 0) : a ≤ 0 := h.2.trans (integral_nonpos k)
lemma IG.of {f : Cfg → ℝ} (h : Integrable f) (c : ℝ) : IG (fun x => c * f x) (c * ∫ x, f x) :=
  ⟨h.const_mul c, (integral_const_mul _ _).ge⟩

section
variable {E : Type} [NormedAddCommGroup E] [NormedSpace ℝ E] {f : E → ℝ}
lemma Test.c (h : Test f) : Continuous f := h.sm.continuous
lemma Test.d (h : Test f) : Differentiable ℝ f := h.sm.differentiable (by simp)
lemma Test.der (h : Test f) (v : E) : Test fun x => fderiv ℝ f x v :=
  ⟨(h.sm.fderiv_right (by simp)).clm_apply contDiff_const, h.cs.fderiv_apply ℝ v⟩
end
variable {ψ : Cfg → ℝ}
lemma Test.cD (h : Test ψ) (i k) : Continuous (DD ψ i k) := (h.der _).c
lemma DD_off {x} (h : x ∉ tsupport ψ) (i k) : DD ψ i k x = 0 := by
  simp [DD, fderiv_of_notMem_tsupport ℝ h]
lemma Test.int (h : Test ψ) {f : Cfg → ℝ} (c : Continuous f)
    (z : ∀ x, ψ x = 0 → (∀ i k, DD ψ i k x = 0) → f x = 0) : Integrable f :=
  c.integrable_of_hasCompactSupport (HasCompactSupport.intro h.cs fun x hx =>
    z x (image_eq_zero_of_notMem_tsupport hx) (DD_off hx))
macro "tint " h:term : tactic => `(tactic| (
  have h1 := Test.c $h; have h2 := Test.cD $h
  refine Test.int $h ?_ ?_
  · (try unfold TT); (try unfold Ti); fun_prop
  · intro x a b; simp [TT, Ti, a, b]))
lemma Test.i2 (h : Test ψ) : Integrable fun x => ψ x ^ 2 := by tint h
lemma Test.iTi (h : Test ψ) (i) : Integrable (Ti ψ i) := by tint h
lemma Test.iT (h : Test ψ) : Integrable (TT ψ) := by tint h
lemma Test.ic (h : Test ψ) {f : Cfg → ℝ} (c : Continuous f) : Integrable fun x => f x * ψ x ^ 2 := by tint h
lemma Test.ibp (h : Test ψ) (i k) {f f' : Cfg → ℝ} (c : Continuous f) (c' : Continuous f')
    (d : ∀ x, HasLineDerivAt ℝ f (f' x) x (ev i k)) :
    IG (fun x => -(f' x * ψ x ^ 2 + f x * (2 * ψ x * DD ψ i k x))) 0 := by
  have i1 : Integrable fun x => f x * (2 * ψ x * DD ψ i k x) := by tint h
  refine ⟨((h.ic c').add i1).neg, ?_⟩
  --> ⊢ 0 ≤ ∫ (x : Cfg), (fun x => -(f' x * ψ x ^ 2 + f x * (2 * ψ x * DD ψ i k x))) x
  have := integral_bilinear_hasLineDerivAt_right_eq_neg_left_of_integrable (μ := volume)
    (B := ContinuousLinearMap.mul ℝ ℝ) (f := f) (f' := f') (g := fun x => ψ x ^ 2)
    (g' := fun x => 2 * ψ x * DD ψ i k x) (v := ev i k) (h.ic c') i1 (h.ic c) (fun x _ => d x)
    (fun x _ => by simpa [DD] using ((h.d x).hasFDerivAt.pow 2).hasLineDerivAt (ev i k))
  --> this : ∫ (x : Cfg), ((ContinuousLinearMap.mul ℝ ℝ) (f x)) (2 * ψ x * DD ψ i k x) = -∫ (x : Cfg), ((ContinuousLinearMap.mul ℝ ℝ) (f' x)) (ψ x ^ 2)
  simp only [ContinuousLinearMap.mul_apply'] at this
  --> this : ∫ (x : Cfg), f x * (2 * ψ x * DD ψ i k x) = -∫ (x : Cfg), f' x * ψ x ^ 2
  rw [integral_neg, integral_add (h.ic c') i1]; /-> ⊢ 0 ≤ -((∫ (a : Cfg), f' a * ψ a ^ 2) + ∫ (a : Cfg), f a * (2 * ψ a * DD ψ i k a)) -/ linarith
lemma nsq (y : Space) : ‖y‖^2 = y 0^2 + y 1^2 + y 2^2 := by
  simp [EuclideanSpace.norm_sq_eq, Fin.sum_univ_three]
lemma inn (y z : Space) : inner ℝ y z = y 0*z 0 + y 1*z 1 + y 2*z 2 := by
  simp [PiLp.inner_apply, Fin.sum_univ_three, mul_comm]
lemma Test.hardy0 (h : Test ψ) (i) {L : Cfg → Space} (c : Continuous L)
    (hL : ∀ x k (t : ℝ), L (x + t • ev i k) = L x + t • e3 k) {a : ℝ} (ha : 0 < a) :
    ∫ x, (‖L x‖^2+a)⁻¹ * ψ x ^2 ≤ 4 * ∫ x, Ti ψ i x := by
  have p : ∀ x, ‖L x‖^2+a ≠ 0 := fun x => by positivity
  have cw : Continuous fun x => (‖L x‖^2+a)⁻¹ := by fun_prop (disch := exact p)
  have cl : ∀ k, Continuous fun x => L x k := fun k => by fun_prop
  have := fun k => h.ibp i k (f := fun x => L x k * (‖L x‖^2+a)⁻¹)
    (f' := fun x => (‖L x‖^2+a)⁻¹ - 2 * (L x k * (‖L x‖^2+a)⁻¹)^2) ((cl k).mul cw)
    (cw.sub (continuous_const.mul (((cl k).mul cw).pow 2))) (fun x => by
      --> k : Fin 3;  x : Cfg
      --> ⊢ HasLineDerivAt ℝ (fun x => (L x).ofLp k * (‖L x‖ ^ 2 + a)⁻¹) ((‖L x‖ ^ 2 + a)⁻¹ - 2 * ((L x).ofLp k * (‖L x‖ ^ 2 + a)⁻¹) ^ 2) x (ev i k)
      unfold HasLineDerivAt; simp only [hL]
      --> ⊢ HasDerivAt (fun t => (L x + t • e3 k).ofLp k * (‖L x + t • e3 k‖ ^ 2 + a)⁻¹) … 0
      have d := (((hasDerivAt_id' (0:ℝ)).smul_const (e3 k)).const_add (L x)).norm_sq.add_const a
      --> d : HasDerivAt (fun x_1 => ‖L x + x_1 • e3 k‖ ^ 2 + a) (2 * inner ℝ (L x + 0 • e3 k) (1 • e3 k)) 0
      have d2 := ((hasDerivAt_id' (0:ℝ)).const_add (L x k)).fun_mul (d.fun_inv (by positivity))
      --> d2 : HasDerivAt (fun i => ((L x).ofLp k + i) * (‖L x + i • e3 k‖ ^ 2 + a)⁻¹) (1 * (‖L x + 0 • e3 k‖ ^ 2 + a)⁻¹ + ((L x).ofLp k + 0) * (-(2 * inner ℝ (L x + 0 • e3 k) (1 • e3 k)) / (‖L x + 0 • e3 k‖ ^ 2 + a) ^ 2)) 0
      refine (d2.congr_deriv ?_).congr_of_eventuallyEq (.of_forall fun t => by simp)
      --> ⊢ 1 * (‖L x + 0 • e3 k‖ ^ 2 + a)⁻¹ + ((L x).ofLp k + 0) * (-(2 * inner ℝ (L x + 0 • e3 k) (1 • e3 k)) / (‖L x + 0 • e3 k‖ ^ 2 + a) ^ 2) = (‖L x‖ ^ 2 + a)⁻¹ - …
      simp [EuclideanSpace.inner_single_right]; field_simp; /-> ⊢ ‖L x‖ ^ 2 + a + -((L x).ofLp k ^ 2 * 2) = ‖L x‖ ^ 2 + a - (L x).ofLp k ^ 2 * 2 -/ ring)
  --> this : ∀ (k : Fin 3), IG (fun x => -(((‖L x‖ ^ 2 + a)⁻¹ - 2 * ((L x).ofLp k * (‖L x‖ ^ 2 + a)⁻¹) ^ 2) * ψ x ^ 2 + (L x).ofLp k * (‖L x‖ ^ 2 + a)⁻¹ * (2 * ψ x * DD ψ i k x))) 0
  have := (((IG.sum .univ this).add (IG.of (h.ic cw) (1/2))).add (IG.of (h.iTi i) (-2))).le fun x => by
    --> x : Cfg
    --> ⊢ ∑ i_1, -(((‖L x‖ ^ 2 + a)⁻¹ - 2 * ((L x).ofLp i_1 * (‖L x‖ ^ 2 + a)⁻¹) ^ 2) * ψ x ^ 2 + (L x).ofLp i_1 * (‖L x‖ ^ 2 + a)⁻¹ * (2 * ψ x * DD ψ i i_1 x)) + 1 / 2 * ((‖L x‖ ^ 2 + a)⁻¹ * ψ x ^ 2) + -2 * Ti ψ i x ≤ 0
    have w0 : 0 ≤ (‖L x‖^2+a)⁻¹ := by positivity
    have w1 : (‖L x‖^2+a)⁻¹ * ‖L x‖^2 ≤ 1 := by rw [inv_mul_le_iff₀ (by positivity)]; /-> ⊢ ‖L x‖ ^ 2 ≤ (‖L x‖ ^ 2 + a) * 1 -/ linarith
    simp only [Ti, Fin.sum_univ_three]
    generalize (‖L x‖^2+a)⁻¹ = w at w0 w1
    --> w : ℝ;  w0 : 0 ≤ w;  w1 : w * ‖L x‖ ^ 2 ≤ 1
    --> ⊢ -((w - 2 * ((L x).ofLp 0 * w) ^ 2) * ψ x ^ 2 + (L x).ofLp 0 * w * (2 * ψ x * DD ψ i 0 x)) + -((w - 2 * ((L x).ofLp 1 * w) ^ 2) * ψ x ^ 2 + (L x).ofLp 1 * w * (2 * ψ x * DD ψ i 1 x)) + -((w - 2 * ((L x).ofLp 2 * w) ^ 2) * ψ x ^ 2 + (L x).ofLp 2 * w * (2 * ψ x * DD ψ i 2 x)) + 1 / 2 * (w * ψ x ^ 2) + -2 * (DD ψ i 0 x ^ 2 + DD ψ i 1 x ^ 2 + DD ψ i 2 x ^ 2) ≤ 0
    rw [nsq] at w1
    --> w1 : w * ((L x).ofLp 0 ^ 2 + (L x).ofLp 1 ^ 2 + (L x).ofLp 2 ^ 2) ≤ 1
    have s := fun k => sq_nonneg (2*DD ψ i k x + L x k*w*ψ x)
    --> s : ∀ (k : Fin 3), 0 ≤ (2 * DD ψ i k x + (L x).ofLp k * w * ψ x) ^ 2
    linarith [s 0, s 1, s 2, mul_le_mul_of_nonneg_left w1 (mul_nonneg w0 (sq_nonneg (ψ x)))]
  --> this : (∑ i, 0 + 1 / 2 * ∫ (x : Cfg), (‖L x‖ ^ 2 + a)⁻¹ * ψ x ^ 2) + -2 * ∫ (x : Cfg), Ti ψ i x ≤ 0
  simp only [Finset.sum_const_zero] at this; /-> this : (0 + 1 / 2 * ∫ (x : Cfg), (‖L x‖ ^ 2 + a)⁻¹ * ψ x ^ 2) + -2 * ∫ (x : Cfg), Ti ψ i x ≤ 0 -/ linarith
lemma Test.hardy (h : Test ψ) (i) {L : Cfg → Space} (c : Continuous L)
    (hL : ∀ x k (t : ℝ), L (x + t • ev i k) = L x + t • e3 k) :
    IG (fun x => 4 * Ti ψ i x - ‖L x‖⁻¹^2 * ψ x ^2) 0 := by
  have hc := h.c
  --> hc : Continuous ψ
  let F : ℕ → Cfg → ℝ := fun n x => ‖L x‖^2 / (‖L x‖^2+1/(n+1))^2 * ψ x ^2
  have iF : ∀ n, Integrable (F n) := fun n => h.ic (by fun_prop (disch := intros; /-> n : ℕ;  x✝ : Cfg  ⊢ (‖L x✝‖ ^ 2 + 1 / (↑n + 1)) ^ 2 ≠ 0 -/ positivity))
  have lim : ∀ x, Tendsto (F · x) atTop (𝓝 (‖L x‖⁻¹^2 * ψ x ^2)) := fun x => by
    --> x : Cfg  ⊢ Tendsto (fun x_1 => F x_1 x) atTop (𝓝 (‖L x‖⁻¹ ^ 2 * ψ x ^ 2))
    by_cases z : ‖L x‖ = 0
    --> z : ‖L x‖ = 0
    · simp [F, z]
    --> z : ¬‖L x‖ = 0
    · have := ((tendsto_const_nhds (x := ‖L x‖^2)).div (((tendsto_one_div_add_atTop_nhds_zero_nat (𝕜 := ℝ)).const_add (‖L x‖^2)).pow 2) (by positivity)).mul_const (ψ x^2)
      --> this : Tendsto (fun x_1 => ((fun x_2 => ‖L x‖ ^ 2) / fun x_2 => (‖L x‖ ^ 2 + 1 / (↑x_2 + 1)) ^ 2) x_1 * ψ x ^ 2) atTop (𝓝 (‖L x‖ ^ 2 / (‖L x‖ ^ 2 + 0) ^ 2 * ψ x ^ 2))
      rwa [show ‖L x‖^2/(‖L x‖^2+0)^2 = ‖L x‖⁻¹^2 by rw [add_zero]; field_simp] at this
  have t := lintegral_tendsto_of_tendsto_of_monotone (μ := volume) (f := fun n x => ENNReal.ofReal (F n x))
    (fun n => (iF n).aemeasurable.ennreal_ofReal) (.of_forall fun x n m hnm => by
      --> x : Cfg;  n m : ℕ;  hnm : n ≤ m
      --> ⊢ (fun n => ENNReal.ofReal (F n x)) n ≤ (fun n => ENNReal.ofReal (F n x)) m
      apply ENNReal.ofReal_le_ofReal; simp only [F]; gcongr) (.of_forall fun x => ENNReal.tendsto_ofReal (lim x))
  --> t : Tendsto (fun n => ∫⁻ (x : Cfg), ENNReal.ofReal (F n x)) atTop (𝓝 (∫⁻ (x : Cfg), ENNReal.ofReal (‖L x‖⁻¹ ^ 2 * ψ x ^ 2)))
  have le := le_of_tendsto' t (b := ENNReal.ofReal (4 * ∫ x, Ti ψ i x)) fun n => by
    --> n : ℕ  ⊢ ∫⁻ (x : Cfg), ENNReal.ofReal (F n x) ≤ ENNReal.ofReal (4 * ∫ (x : Cfg), Ti ψ i x)
    rw [← ofReal_integral_eq_lintegral_ofReal (iF n) (.of_forall fun x => by simp only [F, Pi.zero_apply]; /-> x : Cfg  ⊢ 0 ≤ ‖L x‖ ^ 2 / (‖L x‖ ^ 2 + 1 / (↑n + 1)) ^ 2 * ψ x ^ 2 -/ positivity)]
    --> ⊢ ENNReal.ofReal (∫ (x : Cfg), F n x ∂volume) ≤ ENNReal.ofReal (4 * ∫ (x : Cfg), Ti ψ i x)
    apply ENNReal.ofReal_le_ofReal
    --> ⊢ ∫ (x : Cfg), F n x ∂volume ≤ 4 * ∫ (x : Cfg), Ti ψ i x
    refine le_trans (integral_mono (iF n) (h.ic (by fun_prop (disch := intros; positivity))) fun x => ?_) (h.hardy0 i c hL (a := 1/(n+1)) (by positivity))
    --> x : Cfg  ⊢ F n x ≤ (‖L x‖ ^ 2 + 1 / (↑n + 1))⁻¹ * ψ x ^ 2
    refine mul_le_mul_of_nonneg_right ?_ (sq_nonneg _)
    --> ⊢ ‖L x‖ ^ 2 / (‖L x‖ ^ 2 + 1 / (↑n + 1)) ^ 2 ≤ (‖L x‖ ^ 2 + 1 / (↑n + 1))⁻¹
    rw [div_le_iff₀ (by positivity), sq (_ + _), inv_mul_cancel_left₀ (by positivity)]
    --> ⊢ ‖L x‖ ^ 2 ≤ ‖L x‖ ^ 2 + 1 / (↑n + 1)
    exact le_add_of_nonneg_right (by positivity)
  --> le : ∫⁻ (x : Cfg), ENNReal.ofReal (‖L x‖⁻¹ ^ 2 * ψ x ^ 2) ≤ ENNReal.ofReal (4 * ∫ (x : Cfg), Ti ψ i x)
  have nn : 0 ≤ᵐ[volume] fun x => ‖L x‖⁻¹^2 * ψ x ^2 := .of_forall fun x => by simp only [Pi.zero_apply]; /-> x : Cfg  ⊢ 0 ≤ ‖L x‖⁻¹ ^ 2 * ψ x ^ 2 -/ positivity
  have it : Integrable fun x => ‖L x‖⁻¹^2 * ψ x ^2 :=
    ⟨Measurable.aestronglyMeasurable (by fun_prop), (hasFiniteIntegral_iff_ofReal nn).2 (le.trans_lt ENNReal.ofReal_lt_top)⟩
  rw [← ofReal_integral_eq_lintegral_ofReal it nn, ENNReal.ofReal_le_ofReal_iff (mul_nonneg (by norm_num) (integral_nonneg (Ti0 ψ i)))] at le
  --> le : ∫ (x : Cfg), ‖L x‖⁻¹ ^ 2 * ψ x ^ 2 ≤ 4 * ∫ (x : Cfg), Ti ψ i x
  refine ⟨((h.iTi i).const_mul 4).sub it, ?_⟩
  --> ⊢ 0 ≤ ∫ (x : Cfg), (fun x => 4 * Ti ψ i x - ‖L x‖⁻¹ ^ 2 * ψ x ^ 2) x
  rw [integral_sub ((h.iTi i).const_mul 4) it, integral_const_mul]; /-> ⊢ 0 ≤ (4 * ∫ (a : Cfg), Ti ψ i a) - ∫ (a : Cfg), ‖L a‖⁻¹ ^ 2 * ψ a ^ 2 -/ linarith
lemma Test.hardyN (h : Test ψ) (i) (R : Space) : IG (fun x => 4 * Ti ψ i x - ‖x i - R‖⁻¹^2 * ψ x ^2) 0 :=
  h.hardy i (by fun_prop) fun x k t => by simp [ev]; /-> ⊢ x i + t • e3 k - R = x i - R + t • e3 k -/ abel
lemma Test.hardyE (h : Test ψ) (i j) : IG (fun x => 4 * Ti ψ i x - ‖x i - x j‖⁻¹^2 * ψ x ^2) 0 := by
  by_cases e : j = i
  --> e : j = i
  · subst e; /-> ⊢ IG (fun x => 4 * Ti ψ j x - ‖x j - x j‖⁻¹ ^ 2 * ψ x ^ 2) 0 -/ simpa using (IG.mul ⟨h.iTi j, integral_nonneg (Ti0 ψ j)⟩ 4 (by norm_num))
  --> e : ¬j = i
  exact h.hardy i (by fun_prop) fun x k t => by simp [ev, e]; /-> x : Cfg;  k : Fin 3;  t : ℝ  ⊢ x i + t • e3 k - x j = x i - x j + t • e3 k -/ abel
lemma Test.i1 (h : Test ψ) {i} {w : Cfg → ℝ} (k : IG (fun x => 4 * Ti ψ i x - w x^2 * ψ x ^2) 0) (m : Measurable w) :
    Integrable fun x => w x * ψ x^2 := by
  have := h.c
  --> this : Continuous ψ
  refine ((((h.iTi i).const_mul 4).sub k.1).add h.i2).mono' (Measurable.aestronglyMeasurable (by fun_prop)) (.of_forall fun x => ?_)
  --> x : Cfg
  --> ⊢ ‖w x * ψ x ^ 2‖ ≤ (((fun x => 4 * Ti ψ i x) - fun x => 4 * Ti ψ i x - w x ^ 2 * ψ x ^ 2) + fun x => ψ x ^ 2) x
  simp only [Pi.add_apply, Pi.sub_apply, Real.norm_eq_abs, abs_le]
  --> ⊢ -(4 * Ti ψ i x - (4 * Ti ψ i x - w x ^ 2 * ψ x ^ 2) + ψ x ^ 2) ≤ w x * ψ x ^ 2 ∧ w x * ψ x ^ 2 ≤ 4 * Ti ψ i x - (4 * Ti ψ i x - w x ^ 2 * ψ x ^ 2) + ψ x ^ 2
  constructor <;> nlinarith [sq_nonneg ((w x-1/2)*ψ x), sq_nonneg ((w x+1/2)*ψ x), sq_nonneg (ψ x)]
lemma Test.ive (h : Test ψ) (i) : Integrable fun x => ve i x * ψ x^2 := by
  simp only [ve, Finset.sum_mul]; /-> ⊢ Integrable (fun x => ∑ i_1, ‖x i - x i_1‖⁻¹ * ψ x ^ 2) volume -/ exact integrable_finset_sum _ fun j _ => h.i1 (h.hardyE i j) (by fun_prop)
lemma Test.ivn (h : Test ψ) (i) : Integrable fun x => vn (x i) * ψ x^2 := by
  simp only [vn, Finset.sum_mul]; /-> ⊢ Integrable (fun x => ∑ i_1, ‖x i - Rn i_1‖⁻¹ * ψ x ^ 2) volume -/ exact integrable_finset_sum _ fun j _ => h.i1 (h.hardyN i _) (by fun_prop)
lemma Test.iV (h : Test ψ) : Integrable fun x => VV x * ψ x^2 := by
  simp only [VV, Finset.sum_mul, add_mul, mul_assoc]
  --> ⊢ Integrable (fun x => ∑ x_1, (1 / 2 * (ve x_1 x * ψ x ^ 2) + -6 * (vn (x x_1) * ψ x ^ 2))) volume
  exact integrable_finset_sum _ fun i _ => ((h.ive i).const_mul _).add ((h.ivn i).const_mul _)
lemma Test.ien (h : Test ψ) : Integrable (en ψ) := by
  unfold en; simp only [sub_mul]; /-> ⊢ Integrable (fun x => 1 / 2 * TT ψ x + (VV x * ψ x ^ 2 - E0 * ψ x ^ 2)) volume -/ exact (h.iT.const_mul _).add (h.iV.sub (h.i2.const_mul _))
lemma Test.ibb (h : Test ψ) : Integrable (bb ψ) := by
  unfold bb; simp only [WW, Finset.sum_mul, add_mul]
  --> ⊢ Integrable (fun x => TT ψ x + (1 * ψ x ^ 2 + ∑ x_1, (ve x_1 x * ψ x ^ 2 + vn (x x_1) * ψ x ^ 2))) volume
  exact h.iT.add ((h.i2.const_mul _).add (integrable_finset_sum _ fun i _ => (h.ive i).add (h.ivn i)))
lemma Test.coer (h : Test ψ) : ∫ x, bb ψ x ≤ 4 * QQ ψ + (4*E0+1000001) * ∫ x, ψ x^2 := by
  have a := IG.sum .univ fun i => ((IG.sum .univ (h.hardyE i)).add (IG.sum .univ fun n => h.hardyN i (Rn n))).mul (1/48) (by norm_num)
  --> a : IG (fun x => ∑ i, 1 / 48 * (∑ i_1, (4 * Ti ψ i x - ‖x i - x i_1‖⁻¹ ^ 2 * ψ x ^ 2) + ∑ i_1, (4 * Ti ψ i x - ‖x i - Rn i_1‖⁻¹ ^ 2 * ψ x ^ 2))) (∑ i, 1 / 48 * (∑ i, 0 + ∑ i, 0))
  have := (((a.add (IG.of h.ibb 1)).add (IG.of h.ien (-4))).add (IG.of h.i2 (-(4*E0+1000001)))).le fun x => by
    --> x : Cfg
    --> ⊢ ∑ i, 1 / 48 * (∑ i_1, (4 * Ti ψ i x - ‖x i - x i_1‖⁻¹ ^ 2 * ψ x ^ 2) + ∑ i_1, (4 * Ti ψ i x - ‖x i - Rn i_1‖⁻¹ ^ 2 * ψ x ^ 2)) + 1 * bb ψ x + -4 * en ψ x + -(4 * E0 + 1000001) * ψ x ^ 2 ≤ 0
    have k : ∀ T w : ℝ, 4*T - w^2*ψ x^2 ≤ 4*T + 360000*ψ x^2 - 1200*ψ x^2*w := fun T w => by nlinarith [sq_nonneg ((w-600)*ψ x)]
    have : ∀ i ∈ Finset.univ, 1/48*(∑ j, (4*Ti ψ i x - ‖x i - x j‖⁻¹^2*ψ x^2) + ∑ n, (4*Ti ψ i x - ‖x i - Rn n‖⁻¹^2*ψ x^2)) ≤
        Ti ψ i x + 100000*ψ x^2 + 4*ψ x^2*(1/2*ve i x+(-6)*vn (x i)) - ψ x^2*(ve i x+vn (x i)) := fun i _ => by
      --> i : Fin 10;  x✝ : i ∈ Finset.univ
      --> ⊢ 1 / 48 * (∑ j, (4 * Ti ψ i x - ‖x i - x j‖⁻¹ ^ 2 * ψ x ^ 2) + ∑ n, (4 * Ti ψ i x - ‖x i - Rn n‖⁻¹ ^ 2 * ψ x ^ 2)) ≤ Ti ψ i x + 100000 * ψ x ^ 2 + 4 * ψ x ^ 2 * (1 / 2 * ve i x + -6 * vn (x i)) - ψ x ^ 2 * (ve i x + vn (x i))
      have a := Finset.sum_le_sum (s := .univ) fun j _ => k (Ti ψ i x) ‖x i - x j‖⁻¹
      --> a : … ≤ ∑ i_1, (4 * Ti ψ i x + 360000 * ψ x ^ 2 - 1200 * ψ x ^ 2 * ‖x i - x i_1‖⁻¹)
      have b := Finset.sum_le_sum (s := .univ) fun j _ => k (Ti ψ i x) ‖x i - Rn j‖⁻¹
      --> b : ∑ i_1, (4 * Ti ψ i x - ‖x i - Rn i_1‖⁻¹ ^ 2 * ψ x ^ 2) ≤ ∑ i_1, (4 * Ti ψ i x + 360000 * ψ x ^ 2 - 1200 * ψ x ^ 2 * ‖x i - Rn i_1‖⁻¹)
      conv_rhs at a => rw [Finset.sum_sub_distrib, ← Finset.mul_sum, ← ve, Finset.sum_const]
      --> a : … ≤ Finset.univ.card • (4 * Ti ψ i x + 360000 * ψ x ^ 2) - 1200 * ψ x ^ 2 * ve i x
      conv_rhs at b => rw [Finset.sum_sub_distrib, ← Finset.mul_sum, ← vn, Finset.sum_const]
      --> b : … ≤ Finset.univ.card • (4 * Ti ψ i x + 360000 * ψ x ^ 2) - 1200 * ψ x ^ 2 * vn (x i)
      simp only [Finset.card_univ, Fintype.card_fin, Fintype.card_bool, nsmul_eq_mul, Nat.cast_ofNat] at a b
      --> a : … ≤ 10 * (4 * Ti ψ i x + 360000 * ψ x ^ 2) - 1200 * ψ x ^ 2 * ve i x
      --> b : … ≤ 2 * (4 * Ti ψ i x + 360000 * ψ x ^ 2) - 1200 * ψ x ^ 2 * vn (x i)
      linarith [mul_nonneg (sq_nonneg (ψ x)) (ve0 i x), sq_nonneg (ψ x)]
    have := Finset.sum_le_sum this
    --> this : ∑ i, … ≤ ∑ i, (… - ψ x ^ 2 * (ve i x + vn (x i)))
    conv_rhs at this => rw [Finset.sum_sub_distrib, Finset.sum_add_distrib, Finset.sum_add_distrib, Finset.sum_const, ← Finset.mul_sum, ← Finset.mul_sum, ← VV, ← WW, ← TT]
    --> this : … ≤ TT ψ x + Finset.univ.card • (100000 * ψ x ^ 2) + 4 * ψ x ^ 2 * VV x - ψ x ^ 2 * WW x
    simp only [Finset.card_univ, Fintype.card_fin, nsmul_eq_mul, Nat.cast_ofNat] at this
    --> this : … ≤ TT ψ x + 10 * (100000 * ψ x ^ 2) + 4 * ψ x ^ 2 * VV x - ψ x ^ 2 * WW x
    unfold bb en; /-> ⊢ … + 1 * (TT ψ x + (1 + WW x) * ψ x ^ 2) + -4 * (1 / 2 * TT ψ x + (VV x - E0) * ψ x ^ 2) + -(4 * E0 + 1000001) * ψ x ^ 2 ≤ 0 -/ linarith
  --> this : ((∑ i, 1 / 48 * (∑ i, 0 + ∑ i, 0) + 1 * ∫ (x : Cfg), bb ψ x) + -4 * ∫ (x : Cfg), en ψ x) + -(4 * E0 + 1000001) * ∫ (x : Cfg), ψ x ^ 2 ≤ 0
  simp at this; unfold QQ; /-> this : (∫ (x : Cfg), bb ψ x) + -(4 * ∫ (x : Cfg), en ψ x) + (-1000001 + -(4 * E0)) * ∫ (x : Cfg), ψ x ^ 2 ≤ 0  ⊢ ∫ (x : Cfg), bb ψ x ≤ (4 * ∫ (x : Cfg), en ψ x) + (4 * E0 + 1000001) * ∫ (x : Cfg), ψ x ^ 2 -/ linarith
lemma coul_eq (x : Cfg) : coulomb nuclei x = VV x := by
  have a : ∀ i j, ‖x i - x j‖⁻¹ = (if j < i then ‖x i - x j‖⁻¹ else 0) + (if i < j then ‖x j - x i‖⁻¹ else 0) := fun i j => by
    --> i j : Fin 10
    --> ⊢ ‖x i - x j‖⁻¹ = (if j < i then ‖x i - x j‖⁻¹ else 0) + if i < j then ‖x j - x i‖⁻¹ else 0
    rcases lt_trichotomy i j with h|h|h
    --> h : i < j
    · simp [h, h.not_gt, norm_sub_rev]
    --> h : i = j
    · simp [h]
    --> h : j < i
    · simp [h, h.not_gt]
  have b : ∑ i, ve i x = 2 * ∑ i, ∑ j ∈ Finset.Iio i, 1 / ‖x i - x j‖ := by
    unfold ve
    --> ⊢ ∑ i, ∑ j, ‖x i - x j‖⁻¹ = 2 * ∑ i, ∑ j < i, 1 / ‖x i - x j‖
    rw [Finset.sum_congr rfl fun i _ => Finset.sum_congr rfl fun j _ => a i j]
    --> ⊢ ∑ i, ∑ j, ((if j < i then ‖x i - x j‖⁻¹ else 0) + if i < j then ‖x j - x i‖⁻¹ else 0) = 2 * ∑ i, ∑ j < i, 1 / ‖x i - x j‖
    simp only [Finset.sum_add_distrib]
    --> ⊢ ((∑ x_1, ∑ x_2, if x_2 < x_1 then ‖x x_1 - x x_2‖⁻¹ else 0) + ∑ x_1, ∑ x_2, if x_1 < x_2 then ‖x x_2 - x x_1‖⁻¹ else 0) = 2 * ∑ i, ∑ j < i, 1 / ‖x i - x j‖
    rw [Finset.sum_comm (f := fun i j => if i < j then ‖x j - x i‖⁻¹ else 0), ← two_mul]
    --> ⊢ (2 * ∑ x_1, ∑ x_2, if x_2 < x_1 then ‖x x_1 - x x_2‖⁻¹ else 0) = 2 * ∑ i, ∑ j < i, 1 / ‖x i - x j‖
    simp only [← Finset.sum_filter, Finset.filter_gt_eq_Iio, one_div]
  have c : ∀ y, (nuclei.map fun n => n.1 / ‖y - n.2‖).sum = 6 * vn y := fun y => by simp [nuclei, vn, Rn]; /-> y : Space  ⊢ 6 / ‖y - !₂[0, 0, -1.274]‖ + 6 / ‖y - !₂[0, 0, 1.274]‖ = 6 * (‖y - !₂[0, 0, 1.274]‖⁻¹ + ‖y - !₂[0, 0, -1.274]‖⁻¹) -/ ring
  simp only [coulomb, VV, c, Finset.sum_add_distrib, Finset.sum_sub_distrib, ← Finset.mul_sum, b]; /-> ⊢ ∑ x_1, ∑ j < x_1, 1 / ‖x x_1 - x j‖ - 6 * ∑ i, vn (x i) = 1 / 2 * (2 * ∑ x_1, ∑ j < x_1, 1 / ‖x x_1 - x j‖) + -6 * ∑ i, vn (x i) -/ ring
lemma stT (h : Mol.IsState ψ) : Test ψ := ⟨h.1, h.2.1⟩
lemma energy_eq (h : Mol.IsState ψ) : Mol.energy ψ = QQ ψ + Mol.groundEnergy := by
  have : Mol.energy ψ = ∫ x, en ψ x + Mol.groundEnergy * ψ x^2 := by
    refine integral_congr_ae (.of_forall fun x => ?_)
    --> x : Fin 10 → Space
    --> ⊢ (fun x => kinetic Mol.mass ψ x + Mol.potential x * ψ x ^ 2) x = (fun x => en ψ x + Mol.groundEnergy * ψ x ^ 2) x
    change (∑ i, ∑ k, DD ψ i k x^2/(2*1)) + (coulomb nuclei x + nuclearRepulsion nuclei) * _ = _
    --> ⊢ ∑ i, ∑ k, DD ψ i k x ^ 2 / (2 * 1) + (coulomb nuclei x + nuclearRepulsion nuclei) * ψ x ^ 2 = …
    simp only [← Finset.sum_div, coul_eq, en, TT, Ti, E0]; /-> ⊢ (∑ i, ∑ i_1, DD ψ i i_1 x ^ 2) / (2 * 1) + (VV x + nuclearRepulsion nuclei) * ψ x ^ 2 = 1 / 2 * ∑ i, ∑ k, DD ψ i k x ^ 2 + (VV x - (Mol.groundEnergy - nuclearRepulsion nuclei)) * ψ x ^ 2 + Mol.groundEnergy * ψ x ^ 2 -/ ring
  rw [this, integral_add (stT h).ien ((stT h).i2.const_mul _), integral_const_mul, h.2.2.2, mul_one]; /-> ⊢ (∫ (a : Cfg), en ψ a) + Mol.groundEnergy = QQ ψ + Mol.groundEnergy -/ rfl
lemma QQ_st (h : Mol.IsState ψ) : 0 ≤ QQ ψ := by
  have : Mol.groundEnergy ≤ Mol.energy ψ := csInf_le ⟨Mol.groundEnergy - E0 - 1000000, by
    --> ⊢ Mol.groundEnergy - E0 - 1000000 ∈ lowerBounds (Mol.energy '' {ψ | Mol.IsState ψ})
    rintro _ ⟨u, hu, rfl⟩
    --> u : (Fin 10 → Space) → ℝ;  hu : u ∈ {ψ | Mol.IsState ψ}
    --> ⊢ Mol.groundEnergy - E0 - 1000000 ≤ Mol.energy u
    have a := (stT hu).coer
    --> a : ∫ (x : Cfg), bb u x ≤ 4 * QQ u + (4 * E0 + 1000001) * ∫ (x : Cfg), u x ^ 2
    have b : 0 ≤ ∫ x, bb u x := integral_nonneg fun x => by have := TT0 u x; have := WW0 x; simp only [bb, Pi.zero_apply]; /-> x : Cfg;  this✝ : 0 ≤ TT u x;  this : 0 ≤ WW x  ⊢ 0 ≤ TT u x + (1 + WW x) * u x ^ 2 -/ positivity
    rw [hu.2.2.2] at a; rw [energy_eq hu]; linarith⟩ ⟨ψ, h, rfl⟩
  linarith [energy_eq h]
lemma Test.st (h : Test ψ) (p : Pauli 5 ψ) (n : ψ ≠ 0) : ∃ c > (0:ℝ), Mol.IsState fun x => c * ψ x := by
  obtain ⟨x, hx⟩ := ne_iff.1 n
  --> x : Cfg;  hx : ψ x ≠ 0 x
  have : 0 < ∫ x, ψ x^2 := integral_pos_of_integrable_nonneg_nonzero (x := x) (h.c.pow 2) h.i2 (fun x => sq_nonneg _) (pow_ne_zero _ hx)
  refine ⟨(√(∫ x, ψ x^2))⁻¹, by positivity, contDiff_const.mul h.sm, h.cs.mul_left, fun i j a b x => by simp only [p i j a b x, mul_neg], ?_⟩
  --> ⊢ ∫ (x : Fin 10 → Space), (fun x => (√(∫ (x : Cfg), ψ x ^ 2))⁻¹ * ψ x) x ^ 2 = 1
  simp only [mul_pow, integral_const_mul, inv_pow, sq_sqrt this.le]; /-> ⊢ (∫ (x : Cfg), ψ x ^ 2)⁻¹ * ∫ (a : Fin 10 → Space), ψ a ^ 2 = 1 -/ field_simp
lemma Test.pos (h : Test ψ) (p : Pauli 5 ψ) : 0 ≤ QQ ψ := by
  by_cases n : ψ = 0
  --> n : ψ = 0
  · simp [n, QQ, en, TT, Ti, DD]
  --> n : ¬ψ = 0
  obtain ⟨c, hc, s⟩ := h.st p n
  --> c : ℝ;  hc : c > 0;  s : Mol.IsState fun x => c * ψ x
  have a := QQ_st s
  --> a : 0 ≤ QQ fun x => c * ψ x
  have : ∀ x, en (fun x => c * ψ x) x = c^2 * en ψ x := fun x => by
    --> x : Cfg  ⊢ en (fun x => c * ψ x) x = c ^ 2 * en ψ x
    simp only [en, TT, Ti, DD, fderiv_const_mul (h.d x), ContinuousLinearMap.smul_apply, smul_eq_mul, mul_pow, ← Finset.mul_sum]; /-> ⊢ 1 / 2 * (c ^ 2 * ∑ i, ∑ i_1, (fderiv ℝ ψ x) (ev i i_1) ^ 2) + (VV x - E0) * (c ^ 2 * ψ x ^ 2) = c ^ 2 * (1 / 2 * ∑ i, ∑ k, (fderiv ℝ ψ x) (ev i k) ^ 2 + (VV x - E0) * ψ x ^ 2) -/ ring
  simp only [QQ, this, integral_const_mul] at a
  --> a : 0 ≤ c ^ 2 * ∫ (a : Cfg), en ψ a
  exact nonneg_of_mul_nonneg_right a (by positivity)
def NM : Filter (Cfg → ℝ) := comap QQ (𝓝 0) ⊓ 𝓟 {ψ | Mol.IsState ψ}
lemma NM_st : ∀ᶠ ψ in NM, Mol.IsState ψ := mem_inf_of_right (mem_principal_self _)
lemma NM_Q {ε : ℝ} (h : 0 < ε) : ∀ᶠ ψ in NM, QQ ψ < ε := mem_inf_of_left (preimage_mem_comap (Iio_mem_nhds h))
end
noncomputable section
open MeasureTheory Filter Topology Function Real Asymptotics
structure Ix where
  t : ℝ
  x : Cfg
  u : Cfg → ℝ
def lI : Filter Ix := comap Ix.t (𝓝 0)
lemma tI : Tendsto Ix.t lI (𝓝 0) := tendsto_comap
def OO (f b : Ix → ℝ) : Prop := f =O[lI] b
lemma OO.cg {f b f' b'} (h : OO f b) (e : ∀ z, f z = f' z) (e' : ∀ z, b z = b' z) : OO f' b' := IsBigO.congr h e e'
lemma OO.mul {f b g c} (h : OO f b) (k : OO g c) : OO (fun z => f z * g z) (fun z => b z * c z) := IsBigO.mul h k
lemma OO.add {f b g c} (h : OO f b) (k : OO g c) (e : ∀ z, c z = b z := by intro z; ring) : OO (fun z => f z + g z) b := IsBigO.add h (k.cg (fun _ => rfl) e)
lemma OO.of {f b : Ix → ℝ} (C : ℝ) (h : ∀ z, |f z| ≤ C * |b z|) : OO f b := IsBigO.of_bound C (.of_forall h)
lemma OO.le {f b : Ix → ℝ} (h : ∀ z, |f z| ≤ b z) : OO f b := .of 1 fun z => by simpa using (h z).trans (le_abs_self _)
lemma OO.zero {f b : Ix → ℝ} (h : ∀ z, f z = 0) : OO f b := .of 0 (by simp [h])
lemma tO : OO Ix.t fun _ => 1 := tI.isBigO_one ℝ
structure Ex (b f f0 f1 : Ix → ℝ) : Prop where
  a : OO f0 b
  c : OO f1 b
  r : OO (fun z => f z - f0 z - z.t * f1 z) (fun z => z.t^2 * b z)
section
variable {b c f f0 f1 g g0 g1 : Ix → ℝ}
lemma Ex.o (h : Ex b f f0 f1) : OO f b := by
  have : OO (fun z => f z - f0 z - z.t * f1 z) b := IsBigO.trans h.r
    (((tO.mul tO).mul (isBigO_refl b lI)).cg (fun z => by ring) (fun z => by ring))
  exact ((this.add h.a).add (tO.mul h.c)).cg (fun z => by ring) fun _ => rfl
lemma Ex.add (h : Ex b f f0 f1) (k : Ex b g g0 g1) : Ex b (fun z => f z + g z) (fun z => f0 z + g0 z) (fun z => f1 z + g1 z) :=
  ⟨h.a.add k.a, h.c.add k.c, (h.r.add k.r).cg (fun z => by ring) fun _ => rfl⟩
lemma Ex.mul (h : Ex b f f0 f1) (k : Ex c g g0 g1) : Ex (fun z => b z * c z) (fun z => f z * g z) (fun z => f0 z * g0 z) (fun z => f1 z * g0 z + f0 z * g1 z) :=
  ⟨h.a.mul k.a, (h.c.mul k.a).add (h.a.mul k.c),
    (((h.r.mul k.o).add ((h.a.add (tO.mul h.c)).mul k.r)).add (OO.mul (isBigO_refl (fun z : Ix => z.t^2) lI) (h.c.mul k.c))).cg (fun z => by ring) fun z => by ring⟩
lemma Ex.of (h : OO f b) : Ex b f f fun _ => 0 := ⟨h, .zero (by simp), .zero (by simp)⟩
lemma Ex.const (a : ℝ) : Ex (fun _ => 1) (fun _ => a) (fun _ => a) fun _ => 0 := .of (.of |a| (by simp))
lemma Ex.mono (h : Ex b f f0 f1) (k : ∀ z, 0 ≤ b z ∧ b z ≤ c z) : Ex c f f0 f1 := by
  have : OO b c := .le fun z => by rw [abs_of_nonneg (k z).1]; /-> z : Ix  ⊢ b z ≤ c z -/ exact (k z).2
  exact ⟨IsBigO.trans h.a this, IsBigO.trans h.c this, IsBigO.trans h.r ((isBigO_refl _ _).mul this)⟩
lemma Ex.cg (h : Ex b f f0 f1) (e : ∀ z, b z = c z ∧ f z = g z ∧ f0 z = g0 z ∧ f1 z = g1 z) : Ex c g g0 g1 := by
  simp only [forall_and, ← funext_iff] at e
  --> e : b = c ∧ f = g ∧ f0 = g0 ∧ f1 = g1
  obtain ⟨rfl, rfl, rfl, rfl⟩ := e; /-> ⊢ Ex b f f0 f1 -/ exact h
lemma Ex.cm (h : Ex b f f0 f1) (a : ℝ) : Ex b (fun z => a * f z) (fun z => a * f0 z) (fun z => a * f1 z) :=
  ((Ex.const a).mul h).cg (by simp)
lemma Ex.sum {ι : Type} (s : Finset ι) {f f0 f1 : ι → Ix → ℝ} (h : ∀ i, Ex b (f i) (f0 i) (f1 i)) :
    Ex b (fun z => ∑ i ∈ s, f i z) (fun z => ∑ i ∈ s, f0 i z) (fun z => ∑ i ∈ s, f1 i z) := by
  classical
  induction s using Finset.induction with
  --> ⊢ Ex b (fun z => ∑ i ∈ ∅, f i z) (fun z => ∑ i ∈ ∅, f0 i z) fun z => ∑ i ∈ ∅, f1 i z
  | empty => simpa using Ex.of (b := b) (f := fun _ => 0) (.zero (by simp))
  --> a : ι;  n : a ∉ s
  --> ih : Ex b (fun z => ∑ i ∈ s, f i z) (fun z => ∑ i ∈ s, f0 i z) fun z => ∑ i ∈ s, f1 i z
  --> ⊢ Ex b (fun z => ∑ i ∈ insert a s, f i z) (fun z => ∑ i ∈ insert a s, f0 i z) fun z => ∑ i ∈ insert a s, f1 i z
  | insert a s n ih => simpa [Finset.sum_insert n] using (h a).add ih
lemma Ex.near (h : Ex (fun _ => 1) f (fun _ => 1) f1) : ∀ᶠ z in lI, 1/2 < f z := by
  have a := IsBigO.trans_tendsto h.r (by simpa using tI.pow 2)
  --> a : Tendsto (fun z => f z - 1 - z.t * f1 z) lI (𝓝 0)
  have b := IsBigO.trans_tendsto ((isBigO_refl Ix.t lI).mul h.c) (by simpa using tI)
  --> b : Tendsto (fun x => x.t * f1 x) lI (𝓝 0)
  filter_upwards [(a.add b).eventually (lt_mem_nhds (show (-1/2:ℝ) < 0+0 by norm_num))] with z hz
  --> z : Ix;  hz : -1 / 2 < f z - 1 - z.t * f1 z + z.t * f1 z
  linarith
end
lemma inv_exp {A B w e : ℝ} (hB : 0 < B) (hA : B/2 ≤ A) (d : ℝ) (hd : 0 ≤ d) (hd' : d ≤ e*B) (h1 : |A-B| ≤ d)
    (h : A^2 = B^2 - 2*w + d^2) : |A⁻¹ - B⁻¹ - w/B^3| ≤ 3*e^2*B⁻¹ := by
  have A0 : 0 < A := by linarith
  obtain rfl : w = (B^2+d^2-A^2)/2 := by linarith
  --> ⊢ |A⁻¹ - B⁻¹ - (B ^ 2 + d ^ 2 - A ^ 2) / 2 / B ^ 3| ≤ 3 * e ^ 2 * B⁻¹
  rw [show A⁻¹ - B⁻¹ - (B^2+d^2-A^2)/2/B^3 = ((A-B)^2*(1/2+B/A) - d^2/2)/B^3 by field_simp; /-> ⊢ B ^ 2 * (B - A) * 2 - A * (B ^ 2 + d ^ 2 - A ^ 2) = (A - B) ^ 2 * (A + B * 2) - A * d ^ 2 -/ ring,
    abs_div, abs_of_pos (pow_pos hB 3), div_le_iff₀ (by positivity), show 3*e^2*B⁻¹*B^3 = 3*(e*B)^2 by field_simp]
  --> ⊢ |(A - B) ^ 2 * (1 / 2 + B / A) - d ^ 2 / 2| ≤ 3 * (e * B) ^ 2
  have a : (A-B)^2 ≤ d^2 := sq_le_sq' (abs_le.1 h1).1 (abs_le.1 h1).2
  have b : B/A ≤ 2 := by rw [div_le_iff₀ A0]; /-> ⊢ B ≤ 2 * A -/ linarith
  have c : d^2 ≤ (e*B)^2 := by gcongr
  have : 0 ≤ (A-B)^2*(1/2+B/A) := by positivity
  rw [abs_le]; /-> ⊢ -(3 * (e * B) ^ 2) ≤ … ∧ (A - B) ^ 2 * (1 / 2 + B / A) - d ^ 2 / 2 ≤ 3 * (e * B) ^ 2 -/ constructor <;> linarith [sq_nonneg d, mul_le_mul_of_nonneg_left b (sq_nonneg (A-B))]
lemma ex_coul (a b v v' : Ix → Space) (K : ℝ) (hK : 0 ≤ K) (h : ∀ z, b z = a z + z.t • v z)
    (h1 : ∀ z, ‖v z‖ ≤ K * ‖a z‖) (h2 : ∀ z, ‖v' z‖ ≤ K * ‖b z‖)
    (h3 : OO (fun z => ‖v z - v' z‖) fun z => z.t * (‖a z‖+‖b z‖)) :
    Ex (fun z => ‖b z‖⁻¹) (fun z => ‖a z‖⁻¹) (fun z => ‖b z‖⁻¹) (fun z => inner ℝ (b z) (v' z) / ‖b z‖^3) := by
  have bd : ∀ (b v : Space) (C : ℝ), ‖v‖ ≤ C*‖b‖ → |inner ℝ b v / ‖b‖^3| ≤ C * ‖b‖⁻¹ := fun b v C hv => by
    --> h : ∀ (z : Ix), b✝ z = a z + z.t • v✝ z;  h1 : ∀ (z : Ix), ‖v✝ z‖ ≤ K * ‖a z‖
    --> h2 : ∀ (z : Ix), ‖v' z‖ ≤ K * ‖b✝ z‖
    --> h3 : OO (fun z => ‖v✝ z - v' z‖) fun z => z.t * (‖a z‖ + ‖b✝ z‖);  b v : Space;  C : ℝ
    --> hv : ‖v‖ ≤ C * ‖b‖  ⊢ |inner ℝ b v / ‖b‖ ^ 3| ≤ C * ‖b‖⁻¹
    by_cases z : ‖b‖ = 0
    --> z : ‖b‖ = 0
    · simp [z]
    --> z : ¬‖b‖ = 0
    rw [abs_div, abs_pow, abs_norm]
    --> ⊢ |inner ℝ b v| / ‖b‖ ^ 3 ≤ C * ‖b‖⁻¹
    calc _ ≤ ‖b‖*(C*‖b‖)/‖b‖^3 := by gcongr; /-> ⊢ |inner ℝ b v| ≤ ‖b‖ * (C * ‖b‖) -/ exact (abs_real_inner_le_norm _ _).trans (by gcongr)
      _ = _ := by field_simp
  refine ⟨isBigO_refl _ _, .of K fun z => by simpa using bd _ _ _ (h2 z), ?_⟩
  --> ⊢ OO (fun z => ‖a z‖⁻¹ - ‖b z‖⁻¹ - z.t * (inner ℝ (b z) (v' z) / ‖b z‖ ^ 3)) fun z => z.t ^ 2 * ‖b z‖⁻¹
  obtain ⟨C, C0, hC⟩ := IsBigO.exists_pos h3
  --> C : ℝ;  C0 : C > 0;  hC : IsBigOWith C lI (fun z => ‖v z - v' z‖) fun z => z.t * (‖a z‖ + ‖b z‖)
  refine IsBigO.of_bound (12*K^2+3*C) ?_
  --> ⊢ ∀ᶠ (x : Ix) in lI, ‖‖a x‖⁻¹ - ‖b x‖⁻¹ - x.t * (inner ℝ (b x) (v' x) / ‖b x‖ ^ 3)‖ ≤ (12 * K ^ 2 + 3 * C) * ‖x.t ^ 2 * ‖b x‖⁻¹‖
  filter_upwards [hC.bound, (tI.abs.mul_const K).eventually (gt_mem_nhds (show |0| * K < 1/2 by simp))] with z c t
  --> z : Ix;  c : ‖‖v z - v' z‖‖ ≤ C * ‖z.t * (‖a z‖ + ‖b z‖)‖;  t : |z.t| * K < 1 / 2
  --> ⊢ ‖‖a z‖⁻¹ - ‖b z‖⁻¹ - z.t * (inner ℝ (b z) (v' z) / ‖b z‖ ^ 3)‖ ≤ (12 * K ^ 2 + 3 * C) * ‖z.t ^ 2 * ‖b z‖⁻¹‖
  simp only [Real.norm_eq_abs, abs_mul, abs_norm, abs_inv, abs_pow, abs_of_nonneg (add_nonneg (norm_nonneg (a z)) (norm_nonneg (b z)))] at c ⊢
  --> c : ‖v z - v' z‖ ≤ C * (|z.t| * (‖a z‖ + ‖b z‖))
  --> ⊢ |‖a z‖⁻¹ - ‖b z‖⁻¹ - z.t * (inner ℝ (b z) (v' z) / ‖b z‖ ^ 3)| ≤ (12 * K ^ 2 + 3 * C) * (|z.t| ^ 2 * ‖b z‖⁻¹)
  have d1 : ‖z.t • v z‖ ≤ |z.t| * K * ‖a z‖ := by rw [norm_smul, mul_assoc]; /-> ⊢ ‖z.t‖ * ‖v z‖ ≤ |z.t| * (K * ‖a z‖) -/ exact mul_le_mul_of_nonneg_left (h1 z) (abs_nonneg _)
  have d2 : |‖a z‖-‖b z‖| ≤ ‖z.t • v z‖ := by simpa [h z] using abs_norm_sub_norm_le (a z) (b z)
  have d3 := mul_le_mul_of_nonneg_right t.le (norm_nonneg (a z))
  --> d3 : |z.t| * K * ‖a z‖ ≤ 1 / 2 * ‖a z‖
  have d4 := abs_le.1 d2
  --> d4 : -‖z.t • v z‖ ≤ ‖a z‖ - ‖b z‖ ∧ ‖a z‖ - ‖b z‖ ≤ ‖z.t • v z‖
  have ab : ‖a z‖ ≤ 2*‖b z‖ := by linarith
  rcases (norm_nonneg (b z)).eq_or_lt with e|e
  --> e : 0 = ‖b z‖
  · have : ‖a z‖ = 0 := by linarith [norm_nonneg (a z)]
    simp [← e, this]
  --> e : 0 < ‖b z‖
  have m := inv_exp (w := z.t * inner ℝ (b z) (v z)) (e := 2*|z.t| * K) e (A := ‖a z‖) (by linarith) _ (norm_nonneg _)
    (by linarith [mul_le_mul_of_nonneg_left ab (mul_nonneg (abs_nonneg z.t) hK)]) d2
    (by rw [← real_inner_smul_right, ← norm_sub_sq_real, h z]; /-> ⊢ ‖a z‖ ^ 2 = ‖a z + z.t • v z - z.t • v z‖ ^ 2 -/ simp)
  --> m : |‖a z‖⁻¹ - ‖b z‖⁻¹ - z.t * inner ℝ (b z) (v z) / ‖b z‖ ^ 3| ≤ 3 * (2 * |z.t| * K) ^ 2 * ‖b z‖⁻¹
  have n := mul_le_mul_of_nonneg_left (bd (b z) (v z - v' z) (3*C*|z.t|) (by linarith [mul_le_mul_of_nonneg_left ab (mul_nonneg (abs_nonneg z.t) C0.le)])) (abs_nonneg z.t)
  --> n : |z.t| * |inner ℝ (b z) (v z - v' z) / ‖b z‖ ^ 3| ≤ |z.t| * (3 * C * |z.t| * ‖b z‖⁻¹)
  rw [← abs_mul, inner_sub_right] at n
  --> n : |z.t * ((inner ℝ (b z) (v z) - inner ℝ (b z) (v' z)) / ‖b z‖ ^ 3)| ≤ |z.t| * (3 * C * |z.t| * ‖b z‖⁻¹)
  refine le_trans (le_of_eq (congrArg _ ?_)) ((abs_add_le _ _).trans ((add_le_add m n).trans (le_of_eq ?_))) <;> ring
lemma lipOf {G : Type} [NormedAddCommGroup G] [NormedSpace ℝ G] {f : Space → G} (s : ContDiff ℝ (⊤:ℕ∞) f) (c : HasCompactSupport f) :
    ∃ K ≥ (0:ℝ), (∀ x, ‖f x‖ ≤ K) ∧ ∀ x y, ‖f x - f y‖ ≤ K * ‖x-y‖ := by
  obtain ⟨K, hK⟩ := s.lipschitzWith_of_hasCompactSupport c (by simp)
  --> K : NNReal;  hK : LipschitzWith K f
  obtain ⟨M, hM⟩ := s.continuous.bounded_above_of_compact_support c
  --> M : ℝ;  hM : ∀ (x : Space), ‖f x‖ ≤ M
  exact ⟨max K M, by positivity, fun x => (hM x).trans (le_max_right _ _), fun x y => (hK.norm_sub_le x y).trans (by gcongr; /-> x y : Space  ⊢ ↑K ≤ max (↑K) M -/ exact le_max_left _ _)⟩
structure Fld (X : Space → Space) : Prop where
  sm : ContDiff ℝ (⊤:ℕ∞) X
  cs : HasCompactSupport X
  z : ∀ n, X (Rn n) = 0
def Ph (X : Space → Space) (t : ℝ) (x : Cfg) : Cfg := fun i => x i + t • X (x i)
variable {X : Space → Space}
lemma Fld.d (h : Fld X) (y) : HasFDerivAt X (fderiv ℝ X y) y := (h.sm.differentiable (by simp) y).hasFDerivAt
lemma Fld.pair (h : Fld X) (p q : Ix → Space) :
    Ex (fun z => ‖(p z + z.t • X (p z)) - (q z + z.t • X (q z))‖⁻¹) (fun z => ‖p z - q z‖⁻¹)
      (fun z => ‖(p z + z.t • X (p z)) - (q z + z.t • X (q z))‖⁻¹)
      (fun z => inner ℝ ((p z + z.t • X (p z)) - (q z + z.t • X (q z))) (X (p z + z.t • X (p z)) - X (q z + z.t • X (q z))) / ‖(p z + z.t • X (p z)) - (q z + z.t • X (q z))‖^3) := by
  obtain ⟨K, K0, b, l⟩ := lipOf h.sm h.cs
  --> K : ℝ;  K0 : K ≥ 0;  b : ∀ (x : Space), ‖X x‖ ≤ K;  l : ∀ (x y : Space), ‖X x - X y‖ ≤ K * ‖x - y‖
  obtain ⟨M, M0, b', l'⟩ := lipOf (h.sm.fderiv_right (by simp)) (h.cs.fderiv ℝ)
  --> M : ℝ;  M0 : M ≥ 0;  b' : ∀ (x : Space), ‖fderiv ℝ X x‖ ≤ M
  --> l' : ∀ (x y : Space), ‖fderiv ℝ X x - fderiv ℝ X y‖ ≤ M * ‖x - y‖
  refine ex_coul _ _ (fun z => X (p z) - X (q z)) _ K K0 (fun z => by module) (fun z => l _ _) (fun z => l _ _) (.of (M*K+M*M) fun z => ?_)
  --> z : Ix  ⊢ |‖X (p z) - X (q z) - …‖| ≤ (M * K + M * M) * |z.t * (‖p z - q z‖ + …)|
  have := convex_univ.norm_image_sub_le_of_norm_hasFDerivWithin_le (𝕜 := ℝ) (f := fun y => X y - X (y + z.t • X y))
    (f' := fun y => (fderiv ℝ X y - fderiv ℝ X (y+z.t • X y)) - z.t • (fderiv ℝ X (y+z.t • X y)).comp (fderiv ℝ X y))
    (C := M*(|z.t| * K) + |z.t| * (M*M)) (x := q z) (y := p z)
    (fun y _ => (((h.d y).sub ((h.d (y+z.t • X y)).comp y ((hasFDerivAt_id y).add ((h.d y).const_smul z.t)))).congr_fderiv (by ext1 v; simp; abel)).hasFDerivWithinAt)
    (fun y _ => (norm_sub_le _ _).trans (add_le_add ((l' _ _).trans (by simp only [sub_add_cancel_left, norm_neg, norm_smul, Real.norm_eq_abs]; gcongr; /-> y : Space;  x✝ : y ∈ Set.univ  ⊢ ‖X y‖ ≤ K -/ exact b y))
      (by rw [norm_smul, Real.norm_eq_abs]; gcongr; exact (ContinuousLinearMap.opNorm_comp_le _ _).trans (mul_le_mul (b' _) (b' _) (norm_nonneg _) M0)))) trivial trivial
  --> this : ‖X (p z) - X (p z + z.t • X (p z)) - (X (q z) - X (q z + z.t • X (q z)))‖ ≤ (M * (|z.t| * K) + |z.t| * (M * M)) * ‖p z - q z‖
  rw [abs_norm, sub_sub_sub_comm, abs_mul, abs_of_nonneg (add_nonneg (norm_nonneg _) (norm_nonneg _)), ← mul_assoc]
  --> ⊢ ‖X (p z) - X (p z + z.t • X (p z)) - (X (q z) - X (q z + z.t • X (q z)))‖ ≤ (M * K + M * M) * |z.t| * …
  exact this.trans (mul_le_mul (le_of_eq (by ring)) (by simp) (by positivity) (by positivity))
lemma Fld.small (h : Fld X) {f : Space → ℝ} (hf : Test f) (i) :
    Ex (fun _ => 1) (fun z => z.t * f (z.x i)) (fun _ => 0) (fun z => f (Ph X z.t z.x i)) := by
  obtain ⟨K, K0, b, l⟩ := lipOf h.sm h.cs
  --> K : ℝ;  K0 : K ≥ 0;  b : ∀ (x : Space), ‖X x‖ ≤ K;  l : ∀ (x y : Space), ‖X x - X y‖ ≤ K * ‖x - y‖
  obtain ⟨M, M0, b', l'⟩ := lipOf hf.sm hf.cs
  --> M : ℝ;  M0 : M ≥ 0;  b' : ∀ (x : Space), ‖f x‖ ≤ M;  l' : ∀ (x y : Space), ‖f x - f y‖ ≤ M * ‖x - y‖
  refine ⟨.zero (by simp), .of M fun z => by simpa using b' _, ?_⟩
  --> ⊢ OO (fun z => z.t * f (z.x i) - 0 - z.t * f (Ph X z.t z.x i)) fun z => z.t ^ 2 * 1
  have : OO (fun z => f (z.x i) - f (Ph X z.t z.x i)) Ix.t := .of (M*K) fun z => (l' _ _).trans (by
    --> z : Ix  ⊢ M * ‖z.x i - Ph X z.t z.x i‖ ≤ M * K * |z.t|
    simp only [Ph, sub_add_cancel_left, norm_neg, norm_smul, Real.norm_eq_abs]; rw [mul_assoc, mul_comm K]; gcongr; /-> ⊢ ‖X (z.x i)‖ ≤ K -/ exact b _)
  exact (this.mul (isBigO_refl Ix.t lI)).cg (fun z => by ring) fun z => by ring
def JX (X : Space → Space) (l k : Fin 3) (y : Space) : ℝ := fderiv ℝ X y (e3 k) l
lemma Fld.J (h : Fld X) (l k) : Test (JX X l k) :=
  ⟨contDiff_euclidean.1 ((h.sm.fderiv_right (by simp)).clm_apply contDiff_const) l,
   (h.cs.fderiv_apply ℝ (e3 k)).comp_left (g := fun v : Space => v l) rfl⟩
lemma det_exp {ι : Type} [Fintype ι] [DecidableEq ι] (M : Ix → Matrix ι ι ℝ) (h : ∀ a b, OO (fun z => M z a b) fun _ => 1) :
    OO (fun z => (1 + z.t • M z).det - 1 - z.t * (M z).trace) fun z => z.t^2*1 := by
  let P := fun z => (1 + (Polynomial.X : Polynomial ℝ) • (M z).map Polynomial.C).det
  have c : ∀ k, OO (fun z => (P z).coeff k) fun _ => 1 := fun k => by
    --> k : ℕ  ⊢ OO (fun z => (P z).coeff k) fun x => 1
    simp only [P, Matrix.coeff_det_one_add_X_smul_eq_sum_minors]
    --> ⊢ OO (fun z => ∑ s ∈ Finset.powersetCard k Finset.univ, ((M z).submatrix Subtype.val Subtype.val).det) fun x => 1
    simp only [Matrix.det_apply']
    --> ⊢ OO (fun z => ∑ x ∈ Finset.powersetCard k Finset.univ, ∑ σ, ↑↑(Equiv.Perm.sign σ) * ∏ i, (M z).submatrix Subtype.val Subtype.val (σ i) i) fun x => 1
    refine IsBigO.fun_sum fun s _ => IsBigO.fun_sum fun σ _ => IsBigO.const_mul_left ?_ _
    --> s : Finset ι;  x✝¹ : s ∈ Finset.powersetCard k Finset.univ;  σ : Equiv.Perm ↥s;  x✝ : σ ∈ Finset.univ
    --> ⊢ (fun z => ∏ i, (M z).submatrix Subtype.val Subtype.val (σ i) i) =O[lI] fun x => 1
    exact (IsBigO.finsetProd (s := Finset.univ) fun (i : s) _ => h (σ i) i).congr_right (by simp)
  --> c : ∀ (k : ℕ), OO (fun z => (P z).coeff k) fun x => 1
  have d : ∀ z, (P z).divX.divX.natDegree < Fintype.card ι + 1 := fun z => Nat.lt_succ_of_le <|
    Polynomial.natDegree_divX_le.trans <| Polynomial.natDegree_divX_le.trans (by simpa [P, add_comm] using Polynomial.natDegree_det_X_add_C_le (M z) 1)
  have : OO (fun z => (P z).divX.divX.eval z.t) fun _ => 1 := by
    simp only [fun z => Polynomial.eval_eq_sum_range' (d z) z.t, Polynomial.coeff_divX]
    --> ⊢ OO (fun z => ∑ x ∈ Finset.range (Fintype.card ι + 1), (P z).coeff (x + 1 + 1) * z.t ^ x) fun x => 1
    exact IsBigO.fun_sum fun k _ => (IsBigO.mul (c _) (IsBigO.pow tO k)).congr_right (by simp)
  --> this : OO (fun z => Polynomial.eval z.t (P z).divX.divX) fun x => 1
  exact (OO.mul (isBigO_refl (fun z : Ix => z.t^2) lI) this).cg (fun z => by rw [Matrix.det_one_add_smul z.t]; ring) fun _ => rfl
def dPh (X : Space → Space) (t : ℝ) (x : Cfg) : Cfg →L[ℝ] Cfg :=
  .pi fun i => .proj i + t • (fderiv ℝ X (x i)).comp (.proj i)
lemma Fld.dP (h : Fld X) (t x) : HasFDerivAt (Ph X t) (dPh X t x) x :=
  hasFDerivAt_pi.2 fun i => (hasFDerivAt_apply i x).add (((h.d (x i)).comp x (hasFDerivAt_apply i x)).const_smul t)
lemma dPh_ev (t x i k) : dPh X t x (ev i k) = ev i k + ∑ l, (t * JX X l k (x i)) • ev i l := by
  ext j m
  --> j : Fin 10;  m : Fin 3
  --> ⊢ ((dPh X t x) (ev i k) j).ofLp m = ((ev i k + ∑ l, (t * JX X l k (x i)) • ev i l) j).ofLp m
  by_cases e : j = i
  --> e : j = i
  · subst e; /-> ⊢ ((dPh X t x) (ev j k) j).ofLp m = ((ev j k + ∑ l, (t * JX X l k (x j)) • ev j l) j).ofLp m -/ fin_cases m <;> simp [dPh, ev, JX, Fin.sum_univ_three]
  --> e : ¬j = i
  · simp [dPh, ev, e]
def dv (X : Space → Space) (x : Cfg) : ℝ := ∑ i, ∑ k, JX X k k (x i)
lemma Fld.det (h : Fld X) : Ex (fun _ => 1) (fun z => (dPh X z.t z.x).det) (fun _ => 1) (fun z => dv X (Ph X z.t z.x)) := by
  let M : Ix → Matrix (Σ _ : Fin 10, Fin 3) (Σ _ : Fin 10, Fin 3) ℝ := fun z => .of fun a b => if a.1 = b.1 then JX X a.2 b.2 (z.x a.1) else 0
  have a := det_exp M fun a b => by
    --> a b : (_ : Fin 10) × Fin 3  ⊢ OO (fun z => M z a b) fun x => 1
    obtain ⟨K, K0, k, _⟩ := lipOf (h.J a.2 b.2).sm (h.J a.2 b.2).cs
    --> K : ℝ;  K0 : K ≥ 0;  k : ∀ (x : Space), ‖JX X a.snd b.snd x‖ ≤ K
    --> right✝ : ∀ (x y : Space), ‖JX X a.snd b.snd x - JX X a.snd b.snd y‖ ≤ K * ‖x - y‖
    refine .of K fun z => ?_
    --> z : Ix  ⊢ |M z a b| ≤ K * |1|
    simp only [M, Matrix.of_apply]; split_ifs
    --> h✝ : a.fst = b.fst  ⊢ |JX X a.snd b.snd (z.x a.fst)| ≤ K * |1|
    · simpa using k _
    --> h✝ : ¬a.fst = b.fst  ⊢ |0| ≤ K * |1|
    · simpa
  --> a : OO (fun z => (1 + z.t • M z).det - 1 - z.t * (M z).trace) fun z => z.t ^ 2 * 1
  have b := Ex.sum .univ fun i => Ex.sum .univ fun k => h.small (h.J k k) i
  --> b : Ex (fun x => 1) (fun z => ∑ i, ∑ i_1, z.t * JX X i_1 i_1 (z.x i)) (fun z => ∑ i, ∑ i, 0) fun z => ∑ i, ∑ i_1, JX X i_1 i_1 (Ph X z.t z.x i)
  refine ⟨isBigO_refl _ _, b.c, (a.add b.r).cg (fun z => ?_) fun _ => rfl⟩
  --> z : Ix
  --> ⊢ (1 + z.t • M z).det - 1 - z.t * (M z).trace + (∑ i, ∑ i_1, z.t * JX X i_1 i_1 (z.x i) - ∑ i, ∑ i, 0 - z.t * ∑ i, ∑ i_1, JX X i_1 i_1 (Ph X z.t z.x i)) = (dPh X z.t z.x).det - 1 - z.t * dv X (Ph X z.t z.x)
  have c : (dPh X z.t z.x).det = (1 + z.t • M z).det := by
    rw [ContinuousLinearMap.det, ← LinearMap.det_toMatrix (Pi.basis fun _ : Fin 10 => (EuclideanSpace.basisFun (Fin 3) ℝ).toBasis)]
    --> ⊢ ((LinearMap.toMatrix (Pi.basis fun x => (EuclideanSpace.basisFun (Fin 3) ℝ).toBasis) (Pi.basis fun x => (EuclideanSpace.basisFun (Fin 3) ℝ).toBasis)) ↑(dPh X z.t z.x)).det = (1 + z.t • M z).det
    refine congrArg _ ?_
    --> ⊢ … ↑(dPh X z.t z.x) = 1 + z.t • M z
    ext ⟨i,k⟩ ⟨j,l⟩
    --> i : Fin 10;  k : Fin 3;  j : Fin 10;  l : Fin 3
    --> ⊢ … ↑(dPh X z.t z.x) ⟨i, k⟩ ⟨j, l⟩ = (1 + z.t • M z) ⟨i, k⟩ ⟨j, l⟩
    by_cases e : i = j
    --> e : i = j
    · subst e; /-> ⊢ … ↑(dPh X z.t z.x) ⟨i, k⟩ ⟨i, l⟩ = (1 + z.t • M z) ⟨i, k⟩ ⟨i, l⟩ -/ simp [LinearMap.toMatrix_apply, dPh, M, JX, Matrix.one_apply]
    --> e : ¬i = j
    · simp [LinearMap.toMatrix_apply, dPh, M, e]
  rw [c]; /-> ⊢ … = (1 + z.t • M z).det - 1 - z.t * dv X (Ph X z.t z.x) -/ simp [Matrix.trace, Fintype.sum_sigma, M, dv, ← Finset.mul_sum]
lemma Fld.bij (h : Fld X) : ∀ᶠ t in 𝓝 (0:ℝ), ∃ H : Cfg ≃ₜ Cfg, ⇑H = Ph X t := by
  obtain ⟨K, K0, b, l⟩ := lipOf h.sm h.cs
  --> K : ℝ;  K0 : K ≥ 0;  b : ∀ (x : Space), ‖X x‖ ≤ K;  l : ∀ (x y : Space), ‖X x - X y‖ ≤ K * ‖x - y‖
  filter_upwards [((continuous_abs.tendsto (0:ℝ)).mul_const K).eventually (gt_mem_nhds (show |0| * K < 1/2 by simp))] with t ht
  --> t : ℝ;  ht : |t| * K < 1 / 2
  have : ApproximatesLinearOn (Ph X t) ((ContinuousLinearEquiv.refl ℝ Cfg : Cfg ≃L[ℝ] Cfg) : Cfg →L[ℝ] Cfg) Set.univ (1/2) := fun x _ y _ => by
    --> x : Cfg;  x✝¹ : x ∈ Set.univ;  y : Cfg;  x✝ : y ∈ Set.univ
    --> ⊢ ‖Ph X t x - Ph X t y - ↑(ContinuousLinearEquiv.refl ℝ Cfg) (x - y)‖ ≤ ↑(1 / 2) * ‖x - y‖
    refine (pi_norm_le_iff_of_nonneg (by positivity)).2 fun i => ?_
    --> i : Fin 10
    --> ⊢ ‖(Ph X t x - Ph X t y - ↑(ContinuousLinearEquiv.refl ℝ Cfg) (x - y)) i‖ ≤ ↑(1 / 2) * ‖x - y‖
    calc _ = ‖t • (X (x i) - X (y i))‖ := by congr 1; simp [Ph]; /-> ⊢ x i + t • X (x i) - (y i + t • X (y i)) - (x i - y i) = t • (X (x i) - X (y i)) -/ module
      _ ≤ |t| * (K * ‖x-y‖) := by rw [norm_smul, Real.norm_eq_abs]; gcongr; /-> ⊢ ‖X (x i) - X (y i)‖ ≤ K * ‖x - y‖ -/ exact (l _ _).trans (mul_le_mul_of_nonneg_left (norm_le_pi_norm (x-y) i) K0)
      _ ≤ _ := by push_cast; /-> ⊢ |t| * (K * ‖x - y‖) ≤ 1 / 2 * ‖x - y‖ -/ nlinarith [norm_nonneg (x-y)]
  exact ⟨this.toHomeomorph _ (.inr (by simp; norm_num)), rfl⟩
def ck (X : Space → Space) (p q : Space) : ℝ := inner ℝ (p-q) (X p - X q) / ‖p-q‖^3
def V1 (X : Space → Space) (x : Cfg) : ℝ := ∑ i, (1/2 * ∑ j, ck X (x i) (x j) + (-6) * ∑ n, ck X (x i) (Rn n))
lemma leS {ι : Type} [Fintype ι] (f : ι → ℝ) (h : ∀ i, 0 ≤ f i) (i) : f i ≤ ∑ i, f i := Finset.single_le_sum (fun i _ => h i) (Finset.mem_univ i)
lemma Fld.V (h : Fld X) : Ex (fun z => 1 + WW (Ph X z.t z.x)) (fun z => VV z.x) (fun z => VV (Ph X z.t z.x)) (fun z => V1 X (Ph X z.t z.x)) := by
  have w : ∀ x i, ve i x + vn (x i) ≤ WW x := fun x => leS _ fun i => add_nonneg (ve0 _ _) (vn0 _)
  refine Ex.sum .univ fun i => ((Ex.sum .univ fun j => ?_).cm _).add ((Ex.sum .univ fun n => ?_).cm _)
  --> i j : Fin 10
  --> ⊢ Ex (fun z => 1 + WW (Ph X z.t z.x)) (fun z => ‖z.x i - z.x j‖⁻¹) (fun z => ‖Ph X z.t z.x i - Ph X z.t z.x j‖⁻¹) fun z => ck X (Ph X z.t z.x i) (Ph X z.t z.x j)
  · refine (h.pair (·.x i) (·.x j)).mono fun z => ⟨by positivity, le_trans (b := ve i (Ph X z.t z.x)) (leS (fun j => ‖Ph X z.t z.x i - Ph X z.t z.x j‖⁻¹) (fun _ => by positivity) j) ?_⟩
    --> z : Ix  ⊢ ve i (Ph X z.t z.x) ≤ 1 + WW (Ph X z.t z.x)
    linarith [w (Ph X z.t z.x) i, vn0 (Ph X z.t z.x i)]
  --> i : Fin 10;  n : Bool
  --> ⊢ Ex (fun z => 1 + WW (Ph X z.t z.x)) (fun z => ‖z.x i - Rn n‖⁻¹) (fun z => ‖Ph X z.t z.x i - Rn n‖⁻¹) fun z => ck X (Ph X z.t z.x i) (Rn n)
  · have := h.pair (·.x i) (fun _ => Rn n)
    --> this : Ex (fun z => ‖z.x i + z.t • X (z.x i) - (Rn n + z.t • X (Rn n))‖⁻¹) (fun z => ‖z.x i - Rn n‖⁻¹) (fun z => ‖z.x i + z.t • X (z.x i) - (Rn n + z.t • X (Rn n))‖⁻¹) fun z => inner ℝ (z.x i + z.t • X (z.x i) - (Rn n + z.t • X (Rn n))) (X (z.x i + z.t • X (z.x i)) - X (Rn n + z.t • X (Rn n))) / ‖z.x i + z.t • X (z.x i) - (Rn n + z.t • X (Rn n))‖ ^ 3
    simp only [show ∀ t : ℝ, Rn n + t • X (Rn n) = Rn n by simp [h.z]] at this
    --> this : Ex (fun z => ‖z.x i + z.t • X (z.x i) - Rn n‖⁻¹) (fun z => ‖z.x i - Rn n‖⁻¹) (fun z => ‖z.x i + z.t • X (z.x i) - Rn n‖⁻¹) fun z => inner ℝ (z.x i + z.t • X (z.x i) - Rn n) (X (z.x i + z.t • X (z.x i)) - X (Rn n)) / ‖z.x i + z.t • X (z.x i) - Rn n‖ ^ 3
    refine this.mono fun z => ⟨by positivity, le_trans (b := vn (Ph X z.t z.x i)) (leS (fun j => ‖Ph X z.t z.x i - Rn j‖⁻¹) (fun _ => by positivity) n) ?_⟩
    --> z : Ix  ⊢ vn (Ph X z.t z.x i) ≤ 1 + WW (Ph X z.t z.x)
    linarith [w (Ph X z.t z.x) i, ve0 i (Ph X z.t z.x)]
def df (X : Space → Space) (f : Space → ℝ) (t : ℝ) (ψ : Cfg → ℝ) (x : Cfg) : ℝ := (1 + ∑ i, t * f (x i)) * ψ (Ph X t x)
def vk (X : Space → Space) (f : Space → ℝ) (ψ : Cfg → ℝ) (i : Fin 10) (x : Cfg) : ℝ :=
  ∑ k, DD ψ i k x * (fderiv ℝ f (x i) (e3 k) * ψ x + ∑ l, JX X l k (x i) * DD ψ i l x)
def vir (X : Space → Space) (f : Space → ℝ) (ψ : Cfg → ℝ) (x : Cfg) : ℝ :=
  (2 * ∑ i, f (x i) - dv X x) * en ψ x + ∑ i, vk X f ψ i x + V1 X x * ψ x^2
variable {f : Space → ℝ}
lemma Fld.exp (h : Fld X) (hf : Test f) : ∃ e : Ix → ℝ, (∀ z, Test z.u → e z = en (df X f z.t z.u) z.x) ∧
    Ex (fun z => bb z.u (Ph X z.t z.x)) e (fun z => en z.u (Ph X z.t z.x))
      (fun z => vir X f z.u (Ph X z.t z.x) + dv X (Ph X z.t z.x) * en z.u (Ph X z.t z.x)) := by
  let B : Ix → ℝ := fun z => √(bb z.u (Ph X z.t z.x))
  have b1 : ∀ u x, TT u x + u x^2 ≤ bb u x := fun u x => by unfold bb; /-> u : Cfg → ℝ;  x : Cfg  ⊢ TT u x + u x ^ 2 ≤ TT u x + (1 + WW x) * u x ^ 2 -/ nlinarith [mul_nonneg (WW0 x) (sq_nonneg (u x))]
  have p : Ex B _ _ _ := .of (f := fun z => z.u (Ph X z.t z.x)) (.le fun z => abs_le_sqrt (le_trans (by simpa using TT0 _ _) (b1 _ _)))
  --> p : Ex B (fun z => z.u (Ph X z.t z.x)) (fun z => z.u (Ph X z.t z.x)) fun x => 0
  have p' : Ex (fun z => z.u (Ph X z.t z.x)^2) _ _ _ := .of (isBigO_refl _ _)
  --> p' : Ex (fun z => z.u (Ph X z.t z.x) ^ 2) (fun z => z.u (Ph X z.t z.x) ^ 2) (fun z => z.u (Ph X z.t z.x) ^ 2) fun x => 0
  have d := fun i k => Ex.of (b := B) (f := fun z => DD z.u i k (Ph X z.t z.x)) (.le fun z => abs_le_sqrt (le_trans
    (le_add_of_le_of_nonneg ((leS (fun k => DD z.u i k (Ph X z.t z.x)^2) (fun _ => sq_nonneg _) k).trans (leS (fun i => Ti z.u i (Ph X z.t z.x)) (fun _ => Ti0 _ _ _) i)) (sq_nonneg _)) (b1 _ _)))
  --> d : ∀ (i : Fin 10) (k : Fin 3), Ex B (fun z => DD z.u i k (Ph X z.t z.x)) (fun z => DD z.u i k (Ph X z.t z.x)) fun x => 0
  have F := (Ex.const 1).add (Ex.sum .univ (h.small hf))
  --> F : Ex (fun x => 1) (fun z => 1 + ∑ i, z.t * f (z.x i)) (fun z => 1 + ∑ i, 0) fun z => 0 + ∑ i, f (Ph X z.t z.x i)
  have D := fun i k => (F.mul ((d i k).add (Ex.sum .univ fun l => ((h.small (h.J l k) i).mul (d i l)).mono (c := B) (by simp [B])))).add ((h.small (hf.der (e3 k)) i).mul p)
  have T := (Ex.sum .univ fun i => Ex.sum .univ fun k => (D i k).mul (D i k)).mono (c := fun z => bb z.u (Ph X z.t z.x)) fun z =>
    ⟨mul_self_nonneg _, by simp only [one_mul, B]; /-> z : Ix  ⊢ √(bb z.u (Ph X z.t z.x)) * √(bb z.u (Ph X z.t z.x)) ≤ bb z.u (Ph X z.t z.x) -/ exact (mul_self_sqrt ((add_nonneg (TT0 _ _) (sq_nonneg _)).trans (b1 _ _))).le⟩
  have V := ((h.V.add ((Ex.const (-E0)).mono fun z => by simp [WW0])).mul ((F.mul F).mul p')).mono (c := fun z => bb z.u (Ph X z.t z.x)) fun z =>
    ⟨by have := WW0 (Ph X z.t z.x); positivity, by simp [bb, TT0]⟩
  refine ⟨_, ?aa, ((T.cm (1/2)).add V).cg fun z => ⟨rfl, rfl, ?ab, ?ac⟩⟩
  case aa =>
    intro z hz
    --> z : Ix;  hz : Test z.u  ⊢ (long)
    have e : HasFDerivAt (df X f z.t z.u) _ z.x := ((HasFDerivAt.fun_sum (u := .univ) fun i _ => ((hf.d (z.x i)).hasFDerivAt.comp z.x (hasFDerivAt_apply i z.x)).const_mul z.t).const_add 1).mul ((hz.d _).hasFDerivAt.comp z.x (h.dP z.t z.x))
    --> e : HasFDerivAt (df X f z.t z.u) ((1 + ∑ i, z.t * f (z.x i)) • fderiv ℝ z.u (Ph X z.t z.x) ∘SL dPh X z.t z.x + z.u (Ph X z.t z.x) • ∑ i, z.t • fderiv ℝ f (z.x i) ∘SL ContinuousLinearMap.proj i) z.x
    --> ⊢ (long)
    unfold en TT Ti
    refine congrArg₂ _ (congrArg _ (Finset.sum_congr rfl fun i _ => Finset.sum_congr rfl fun k _ => ?_)) (by unfold df; /-> ⊢ (VV z.x + -E0) * ((1 + ∑ i, z.t * f (z.x i)) * (1 + ∑ i, z.t * f (z.x i)) * z.u (Ph X z.t z.x) ^ 2) = (VV z.x - E0) * ((1 + ∑ i, z.t * f (z.x i)) * z.u (Ph X z.t z.x)) ^ 2 -/ ring)
    --> i : Fin 10;  x✝¹ : i ∈ Finset.univ;  k : Fin 3;  x✝ : k ∈ Finset.univ
    --> ⊢ ((1 + ∑ i, z.t * f (z.x i)) * (DD z.u i k (Ph X z.t z.x) + ∑ i_1, z.t * JX X i_1 k (z.x i) * DD z.u i i_1 (Ph X z.t z.x)) + z.t * (fderiv ℝ f (z.x i)) (e3 k) * z.u (Ph X z.t z.x)) * ((1 + ∑ i, z.t * f (z.x i)) * (DD z.u i k (Ph X z.t z.x) + ∑ i_1, z.t * JX X i_1 k (z.x i) * DD z.u i i_1 (Ph X z.t z.x)) + z.t * (fderiv ℝ f (z.x i)) (e3 k) * z.u (Ph X z.t z.x)) = DD (df X f z.t z.u) i k z.x ^ 2
    have s : ∑ j, z.t * fderiv ℝ f (z.x j) (ev i k j) = z.t * fderiv ℝ f (z.x i) (e3 k) := by
      rw [Finset.sum_eq_single i] <;> simp +contextual [ev]
    simp [DD, e.fderiv, dPh_ev, s]; ring
  --> z : Ix
  --> ⊢ 1 / 2 * ∑ i, ∑ i_1, ((1 + ∑ i, 0) * (DD z.u i i_1 (Ph X z.t z.x) + ∑ i_2, 0 * DD z.u i i_2 (Ph X z.t z.x)) + 0 * z.u (Ph X z.t z.x)) * ((1 + ∑ i, 0) * (DD z.u i i_1 (Ph X z.t z.x) + ∑ i_2, 0 * DD z.u i i_2 (Ph X z.t z.x)) + 0 * z.u (Ph X z.t z.x)) + (VV (Ph X z.t z.x) + -E0) * ((1 + ∑ i, 0) * (1 + ∑ i, 0) * z.u (Ph X z.t z.x) ^ 2) = en z.u (Ph X z.t z.x)
  case ab => simp [en, TT, Ti, sq, sub_eq_add_neg]
  --> z : Ix  ⊢ (long)
  case ac =>
    rw [Finset.sum_congr rfl (g := fun i => 2*((∑ j, f (Ph X z.t z.x j)) * Ti z.u i (Ph X z.t z.x) + vk X f z.u i (Ph X z.t z.x)))]
    --> ⊢ 1 / 2 * ∑ i, 2 * ((∑ j, f (Ph X z.t z.x j)) * Ti z.u i (Ph X z.t z.x) + vk X f z.u i (Ph X z.t z.x)) + ((V1 X (Ph X z.t z.x) + 0) * ((1 + ∑ i, 0) * (1 + ∑ i, 0) * z.u (Ph X z.t z.x) ^ 2) + (VV (Ph X z.t z.x) + -E0) * (((0 + ∑ i, f (Ph X z.t z.x i)) * (1 + ∑ i, 0) + (1 + ∑ i, 0) * (0 + ∑ i, f (Ph X z.t z.x i))) * z.u (Ph X z.t z.x) ^ 2 + (1 + ∑ i, 0) * (1 + ∑ i, 0) * 0)) = …
    · simp only [← Finset.mul_sum, Finset.sum_add_distrib, Finset.sum_const_zero, vir, en, TT]; ring
    · intro i _; simp only [Finset.sum_const_zero, Ti, vk, Fin.sum_univ_three]; /-> i : Fin 10;  a✝ : i ∈ Finset.univ  ⊢ (long) -/ ring
lemma lI_ev {P : Ix → Prop} (h : ∀ᶠ z in lI, P z) : ∀ᶠ t in 𝓝 (0:ℝ), ∀ x u, P ⟨t,x,u⟩ :=
  (eventually_comap.1 h).mono fun _ k _ _ => k _ rfl
lemma bb0 (u x) : 0 ≤ bb u x := by have := TT0 u x; have := WW0 x; unfold bb; /-> this✝ : 0 ≤ TT u x;  this : 0 ≤ WW x  ⊢ 0 ≤ TT u x + (1 + WW x) * u x ^ 2 -/ positivity
lemma Fld.virial (h : Fld X) (hf : Test f) {η : ℝ} (hη : 0 < η) : ∀ᶠ ψ in NM, IG (fun x => -vir X f ψ x) (-η) := by
  obtain ⟨e, he, E⟩ := h.exp hf
  --> e : Ix → ℝ;  he : ∀ (z : Ix), Test z.u → e z = en (df X f z.t z.u) z.x
  --> E : Ex (fun z => bb z.u (Ph X z.t z.x)) e (fun z => en z.u (Ph X z.t z.x)) fun z => vir X f z.u (Ph X z.t z.x) + dv X (Ph X z.t z.x) * en z.u (Ph X z.t z.x)
  have v : OO (fun z => vir X f z.u (Ph X z.t z.x)) fun z => bb z.u (Ph X z.t z.x) :=
    (E.c.add ((h.det.cm (-1)).c.mul E.a)).cg (fun z => by ring) fun _ => rfl
  have iv : ∀ ψ, Test ψ → Integrable (vir X f ψ) := fun ψ hψ => by
    --> ψ : Cfg → ℝ;  hψ : Test ψ  ⊢ Integrable (vir X f ψ) volume
    obtain ⟨C, hC⟩ := IsBigO.bound v
    --> C : ℝ;  hC : ∀ᶠ (x : Ix) in lI, ‖vir X f x.u (Ph X x.t x.x)‖ ≤ C * ‖bb x.u (Ph X x.t x.x)‖
    refine (hψ.ibb.norm.const_mul C).mono' (Measurable.aestronglyMeasurable ?_) (.of_forall fun x => ?_)
    --> ⊢ Measurable (vir X f ψ)
    · have := hψ.c.measurable; have := fun i k => (hψ.cD i k).measurable; have := hf.c.measurable
      --> this✝¹ : Measurable ψ;  this✝ : ∀ (i : Fin 10) (k : Fin 3), Measurable (DD ψ i k)
      --> this : Measurable f
      have := h.sm.continuous.measurable; have := fun l k => (h.J l k).c.measurable
      --> this✝ : Measurable X;  this : ∀ (l k : Fin 3), Measurable (JX X l k)
      unfold vir dv en TT Ti VV ve vn vk V1 ck; fun_prop
    --> x : Cfg  ⊢ ‖vir X f ψ x‖ ≤ C * ‖bb ψ x‖
    · have := (lI_ev hC).self_of_nhds x ψ
      --> this : ‖vir X f { t := 0, x := x, u := ψ }.u (Ph X { t := 0, x := x, u := ψ }.t { t := 0, x := x, u := ψ }.x)‖ ≤ C * ‖bb { t := 0, x := x, u := ψ }.u (Ph X { t := 0, x := x, u := ψ }.t { t := 0, x := x, u := ψ }.x)‖
      simpa only [show Ph X 0 x = x by funext i; simp [Ph]] using this
  have G : Ex (fun z => bb z.u (Ph X z.t z.x)) (fun z => en z.u (Ph X z.t z.x) + z.t * vir X f z.u (Ph X z.t z.x)) _ _ := ⟨E.a, v, .zero (by simp)⟩
  --> G : Ex (fun z => bb z.u (Ph X z.t z.x)) (fun z => en z.u (Ph X z.t z.x) + z.t * vir X f z.u (Ph X z.t z.x)) (fun z => en z.u (Ph X z.t z.x)) fun z => vir X f z.u (Ph X z.t z.x)
  have R : OO (fun z => e z - (dPh X z.t z.x).det * (en z.u (Ph X z.t z.x) + z.t * vir X f z.u (Ph X z.t z.x))) fun z => z.t^2 * bb z.u (Ph X z.t z.x) :=
    (E.r.add ((h.det.mul G).cm (-1)).r).cg (fun z => by ring) fun _ => rfl
  obtain ⟨C, C0, hC⟩ := IsBigO.exists_pos R
  --> C : ℝ;  C0 : C > 0
  --> hC : IsBigOWith C lI (fun z => e z - (dPh X z.t z.x).det * (en z.u (Ph X z.t z.x) + z.t * vir X f z.u (Ph X z.t z.x))) fun z => z.t ^ 2 * bb z.u (Ph X z.t z.x)
  have key : ∀ᶠ t in 𝓝 (0:ℝ), ∀ ψ, Mol.IsState ψ → 0 ≤ QQ ψ + t * (∫ x, vir X f ψ x) + 2*C*t^2 * ∫ x, bb ψ x := by
    filter_upwards [lI_ev hC.bound, lI_ev h.det.near, h.bij] with t a b ⟨H, hH⟩ ψ st
    --> t : ℝ
    --> a : ∀ (x : Cfg) (u : Cfg → ℝ), ‖e { t := t, x := x, u := u } - (dPh X t x).det * (en u (Ph X t x) + t * vir X f u (Ph X t x))‖ ≤ C * ‖t ^ 2 * bb u (Ph X t x)‖
    --> b : ∀ (x : Cfg) (u : Cfg → ℝ), 1 / 2 < (dPh X t x).det;  H : Cfg ≃ₜ Cfg;  hH : ⇑H = Ph X t
    --> ψ : (Fin 10 → Space) → ℝ;  st : Mol.IsState ψ
    have hψ := stT st
    --> hψ : Test ψ
    have tu : Test (df X f t ψ) := ⟨by
      --> ⊢ ContDiff ℝ (↑⊤) (df X f t ψ)
      have := hψ.sm; have := hf.sm; have := h.sm; unfold df Ph; fun_prop, by
      --> ⊢ HasCompactSupport (df X f t ψ)
      have := hψ.cs.comp_homeomorph H; rw [hH] at this; /-> this : HasCompactSupport (ψ ∘ Ph X t) -/ exact this.mul_left⟩
    have pu := tu.pos fun i j n s x => by
      --> i j : Fin 10;  n : i ≠ j;  s : ↑i < 5 ↔ ↑j < 5;  x : Fin 10 → Space
      --> ⊢ df X f t ψ (x ∘ ⇑(Equiv.swap i j)) = -df X f t ψ x
      have : ψ (Ph X t (x ∘ Equiv.swap i j)) = _ := st.2.2.1 i j n s (Ph X t x)
      --> this : ψ (Ph X t (x ∘ ⇑(Equiv.swap i j))) = -ψ (Ph X t x)
      simp only [df, this, comp_apply, Equiv.sum_comp (Equiv.swap i j) (fun i => t * f (x i)), mul_neg]
    --> pu : 0 ≤ QQ (df X f t ψ)
    let g := fun x => en ψ x + t * vir X f ψ x + 2*C*t^2 * bb ψ x
    have i1 : Integrable fun x => en ψ x + t * vir X f ψ x := hψ.ien.add ((iv ψ hψ).const_mul _)
    have ig : Integrable g := i1.add (hψ.ibb.const_mul _)
    have inj : Set.InjOn (Ph X t) .univ := hH ▸ H.injective.injOn
    have im : Ph X t '' .univ = .univ := hH ▸ Set.image_univ_of_surjective H.surjective
    have c1 := integral_image_eq_integral_abs_det_fderiv_smul volume .univ (fun x _ => (h.dP t x).hasFDerivWithinAt) inj g
    --> c1 : ∫ (x : Cfg) in Ph X t '' Set.univ, g x = ∫ (x : Cfg) in Set.univ, |(dPh X t x).det| • g (Ph X t x)
    have c2 := integrableOn_image_iff_integrableOn_abs_det_fderiv_smul volume .univ (fun x _ => (h.dP t x).hasFDerivWithinAt) inj g
    --> c2 : IntegrableOn g (Ph X t '' Set.univ) volume ↔ IntegrableOn (fun x => |(dPh X t x).det| • g (Ph X t x)) Set.univ volume
    simp only [im, Measure.restrict_univ, integrableOn_univ] at c1 c2
    --> c1 : ∫ (x : Cfg), g x = ∫ (x : Cfg), |(dPh X t x).det| • g (Ph X t x)
    --> c2 : Integrable g volume ↔ Integrable (fun x => |(dPh X t x).det| • g (Ph X t x)) volume
    have := pu.trans (integral_mono tu.ien (c2.1 ig) fun x => by
      --> x : Cfg  ⊢ en (df X f t ψ) x ≤ |(dPh X t x).det| • g (Ph X t x)
      have a := (le_abs_self _).trans (a x ψ); have b := b x ψ
      --> a : e { t := t, x := x, u := ψ } - (dPh X t x).det * (en ψ (Ph X t x) + t * vir X f ψ (Ph X t x)) ≤ C * ‖t ^ 2 * bb ψ (Ph X t x)‖
      --> b : 1 / 2 < (dPh X t x).det
      have n := mul_nonneg (sq_nonneg t) (bb0 ψ (Ph X t x))
      --> n : 0 ≤ t ^ 2 * bb ψ (Ph X t x)
      rw [he _ hψ, Real.norm_of_nonneg n] at a
      --> a : en (df X f { t := t, x := x, u := ψ }.t { t := t, x := x, u := ψ }.u) { t := t, x := x, u := ψ }.x - … ≤ C * (t ^ 2 * bb ψ (Ph X t x))
      simp only [g, smul_eq_mul] at a b ⊢; rw [abs_of_pos (by linarith)]
      --> a : en (df X f t ψ) x - … ≤ C * (t ^ 2 * bb ψ (Ph X t x))
      --> ⊢ en (df X f t ψ) x ≤ (dPh X t x).det * (en ψ (Ph X t x) + t * vir X f ψ (Ph X t x) + 2 * C * t ^ 2 * bb ψ (Ph X t x))
      linarith [mul_le_mul_of_nonneg_left b.le (mul_nonneg C0.le n)])
    --> this : 0 ≤ ∫ (x : Cfg), |(dPh X t x).det| • g (Ph X t x)
    rwa [← c1, integral_add i1 (hψ.ibb.const_mul _), integral_add hψ.ien ((iv ψ hψ).const_mul _), integral_const_mul, integral_const_mul] at this
  obtain ⟨t, t0, k, sm⟩ := (key.and (((tendsto_id (x := 𝓝 (0:ℝ))).mul_const (-2*C*(4+(4*E0+1000001)))).eventually (gt_mem_nhds (a := η/2) (by simpa)))).exists_lt
  --> t : ℝ;  t0 : t < 0
  --> k : ∀ (ψ : (Fin 10 → Space) → ℝ), Mol.IsState ψ → 0 ≤ (QQ ψ + t * ∫ (x : Cfg), vir X f ψ x) + 2 * C * t ^ 2 * ∫ (x : Cfg), bb ψ x
  --> sm : id t * (-2 * C * (4 + (4 * E0 + 1000001))) < η / 2
  filter_upwards [NM_st, NM_Q one_pos, NM_Q (ε := -t*η/2) (by nlinarith)] with ψ st q1 q2
  --> ψ : Cfg → ℝ;  st : Mol.IsState ψ;  q1 : QQ ψ < 1;  q2 : QQ ψ < -t * η / 2
  refine ⟨(iv ψ (stT st)).neg, ?_⟩
  --> ⊢ -η ≤ ∫ (x : Cfg), (fun x => -vir X f ψ x) x
  have c := (stT st).coer; rw [st.2.2.2] at c
  --> c : ∫ (x : Cfg), bb ψ x ≤ 4 * QQ ψ + (4 * E0 + 1000001) * 1
  have c' := mul_le_mul_of_nonneg_left (show ∫ x, bb ψ x ≤ 4+(4*E0+1000001) by linarith) (show 0 ≤ 2*C*t^2 by positivity)
  --> c' : 2 * C * t ^ 2 * ∫ (x : Cfg), bb ψ x ≤ 2 * C * t ^ 2 * (4 + (4 * E0 + 1000001))
  rw [integral_neg]
  --> ⊢ -η ≤ -∫ (a : Cfg), vir X f ψ a
  refine le_of_mul_le_mul_left ?_ (neg_pos.2 t0)
  --> ⊢ -t * -η ≤ -t * -∫ (a : Cfg), vir X f ψ a
  simp only [id] at sm
  --> sm : t * (-2 * C * (4 + (4 * E0 + 1000001))) < η / 2
  linarith [k ψ st, mul_lt_mul_of_pos_left sm (neg_pos.2 t0)]
end
noncomputable section
open MeasureTheory Filter Topology Function Real
def Vo (i : Fin 10) (x : Cfg) : ℝ := VV x - ve i x + 6 * vn (x i)
def eo (ψ : Cfg → ℝ) (i : Fin 10) (x : Cfg) : ℝ := en ψ x - 1/2 * Ti ψ i x - ve i x * ψ x^2 + 6 * (vn (x i) * ψ x^2)
lemma eo_eq (ψ i x) : eo ψ i x = 1/2 * ∑ j ∈ Finset.univ.erase i, Ti ψ j x + (Vo i x - E0) * ψ x^2 := by
  simp [eo, en, TT, Vo]; /-> ⊢ 2⁻¹ * ∑ i, Ti ψ i x + (VV x - E0) * ψ x ^ 2 - 2⁻¹ * Ti ψ i x - ve i x * ψ x ^ 2 + 6 * (vn (x i) * ψ x ^ 2) = 2⁻¹ * (∑ i, Ti ψ i x - Ti ψ i x) + (VV x - ve i x + 6 * vn (x i) - E0) * ψ x ^ 2 -/ ring
lemma Vo_eq (i x) : Vo i x = ∑ j ∈ Finset.univ.erase i, (1/2 * ∑ k ∈ Finset.univ.erase i, ‖x j - x k‖⁻¹ - 6 * vn (x j)) := by
  simp [Vo, VV, ve, Finset.sum_add_distrib, ← Finset.mul_sum, norm_sub_rev (x i)]; /-> ⊢ 2⁻¹ * ∑ i, ∑ j, ‖x i - x j‖⁻¹ + -(6 * ∑ i, vn (x i)) - ∑ x_1, ‖x x_1 - x i‖⁻¹ + 6 * vn (x i) = 2⁻¹ * (∑ x_1, ∑ k, ‖x x_1 - x k‖⁻¹ - ∑ x_1, ‖x x_1 - x i‖⁻¹ - ∑ x_1, ‖x x_1 - x i‖⁻¹) - 6 * (∑ i, vn (x i) - vn (x i)) -/ ring
def PO (i : Fin 10) (ψ : Cfg → ℝ) : Prop := ∀ a b : Fin 10, a ≠ i → b ≠ i → a ≠ b → (a.val < 5 ↔ b.val < 5) → ∀ x, ψ (x ∘ Equiv.swap a b) = -ψ x
def swL (i j : Fin 10) : Cfg ≃L[ℝ] Cfg := (LinearEquiv.funCongrLeft ℝ Space (Equiv.swap i j)).toContinuousLinearEquiv
lemma swL_ap (i j x) : swL i j x = x ∘ Equiv.swap i j := rfl
lemma lin_int (L : Cfg ≃L[ℝ] Cfg) {g : Cfg → ℝ} (h : Integrable g) : Integrable (fun x => g (L x)) ∧ (0 ≤ ∫ x, g (L x) → 0 ≤ ∫ x, g x) := by
  have c1 := integral_image_eq_integral_abs_det_fderiv_smul volume .univ (fun x _ => L.hasFDerivWithinAt) L.injective.injOn g
  --> c1 : ∫ (x : Cfg) in ⇑L '' Set.univ, g x = ∫ (x : Cfg) in Set.univ, |(↑L).det| • g (L x)
  have c2 := integrableOn_image_iff_integrableOn_abs_det_fderiv_smul volume .univ (fun x _ => L.hasFDerivWithinAt) L.injective.injOn g
  --> c2 : IntegrableOn g (⇑L '' Set.univ) volume ↔ IntegrableOn (fun x => |(↑L).det| • g (L x)) Set.univ volume
  simp only [Set.image_univ_of_surjective L.surjective, Measure.restrict_univ, integrableOn_univ, smul_eq_mul, integral_const_mul] at c1 c2
  --> c1 : ∫ (x : Cfg), g x = |(↑L).det| * ∫ (a : Cfg), g (L a)
  --> c2 : Integrable g volume ↔ Integrable (fun x => |(↑L).det| * g (L x)) volume
  exact ⟨(integrable_const_mul_iff (abs_ne_zero.2 L.toLinearEquiv.isUnit_det'.ne_zero).isUnit _).1 (c2.1 h), fun k => c1 ▸ mul_nonneg (abs_nonneg _) k⟩
variable {ψ : Cfg → ℝ}
lemma far_pos (h : Test ψ) (i) (p : PO i ψ) (s : ∀ x ∈ tsupport ψ, ∀ j ≠ i, ‖x j‖ < ‖x i‖) : 0 ≤ QQ ψ := by
  let c : Fin 10 → ℝ := fun j => if j = i then 1 else if (j.val < 5 ↔ i.val < 5) then -1 else 0
  let U : Cfg → ℝ := fun x => ∑ j, c j * ψ (swL i j x)
  have tU : Test U := ⟨ContDiff.sum fun j _ => contDiff_const.mul (h.sm.comp (swL i j).contDiff), by
    --> ⊢ HasCompactSupport U
    have := Finset.sum_induction (s := .univ) (fun j x => c j * ψ (swL i j x)) HasCompactSupport (fun _ _ => .add) .zero fun j _ => (h.cs.comp_homeomorph (swL i j).toHomeomorph).mul_left
    --> this : HasCompactSupport (∑ x, fun x_1 => c x * ψ ((swL i x) x_1))
    rwa [Finset.sum_fn] at this⟩
  have k1 : ∀ b ≠ i, (i.val < 5 ↔ b.val < 5) → ∀ x, U (x ∘ Equiv.swap i b) = -U x := fun b n sp x => by
    --> b : Fin 10;  n : b ≠ i;  sp : ↑i < 5 ↔ ↑b < 5;  x : Fin 10 → Space
    --> ⊢ U (x ∘ ⇑(Equiv.swap i b)) = -U x
    simp only [U, ← Finset.sum_neg_distrib, swL_ap]
    --> ⊢ ∑ j, c j * ψ ((x ∘ ⇑(Equiv.swap i b)) ∘ ⇑(Equiv.swap i j)) = ∑ x_1, -(c x_1 * ψ (x ∘ ⇑(Equiv.swap i x_1)))
    refine Fintype.sum_equiv (Equiv.swap i b) _ _ fun j => ?_
    --> j : Fin 10  ⊢ … = -(c ((Equiv.swap i b) j) * ψ (x ∘ ⇑(Equiv.swap i ((Equiv.swap i b) j))))
    by_cases e : j = i
    --> e : j = i
    · simp [e, c, n, sp]
    --> e : ¬j = i
    by_cases e' : j = b
    --> e' : j = b
    · simp [e', c, n, sp, comp_def]
    --> e' : ¬j = b
    rw [Equiv.swap_apply_of_ne_of_ne e e']
    --> ⊢ c j * ψ ((x ∘ ⇑(Equiv.swap i b)) ∘ ⇑(Equiv.swap i j)) = -(c j * ψ (x ∘ ⇑(Equiv.swap i j)))
    by_cases q : (j.val < 5 ↔ i.val < 5)
    --> q : ↑j < 5 ↔ ↑i < 5
    · rw [show (x ∘ Equiv.swap i b) ∘ Equiv.swap i j = (x ∘ Equiv.swap i j) ∘ Equiv.swap j b from funext fun l => congrArg x (by
        --> l : Fin 10  ⊢ (Equiv.swap i b) ((Equiv.swap i j) l) = (Equiv.swap i j) ((Equiv.swap j b) l)
        clear * - e e' n; simp only [Equiv.swap_apply_def]; grind), p j b e n e' (q.trans sp)]; /-> ⊢ c j * -ψ (x ∘ ⇑(Equiv.swap i j)) = -(c j * ψ (x ∘ ⇑(Equiv.swap i j))) -/ ring
    --> q : ¬(↑j < 5 ↔ ↑i < 5)
    · simp [c, e, q]
  have pU := tU.pos fun a b n sp x => by
    --> a b : Fin 10;  n : a ≠ b;  sp : ↑a < 5 ↔ ↑b < 5;  x : Fin 10 → Space
    --> ⊢ U (x ∘ ⇑(Equiv.swap a b)) = -U x
    by_cases e : a = i
    --> e : a = i
    · subst e; /-> p : PO a ψ;  s : ∀ x ∈ tsupport ψ, ∀ (j : Fin 10), j ≠ a → ‖x j‖ < ‖x a‖;  k1 : ∀ (b : Fin 10), b ≠ a → (↑a < 5 ↔ ↑b < 5) → ∀ (x : Fin 10 → Space), U (x ∘ ⇑(Equiv.swap a b)) = -U x -/ exact k1 b n.symm sp x
    --> e : ¬a = i
    by_cases e' : b = i
    --> e' : b = i
    · subst e'; rw [Equiv.swap_comm]; /-> p : PO b ψ;  s : ∀ x ∈ tsupport ψ, ∀ (j : Fin 10), j ≠ b → ‖x j‖ < ‖x b‖;  k1 : ∀ (b_1 : Fin 10), b_1 ≠ b → (↑b < 5 ↔ ↑b_1 < 5) → ∀ (x : Fin 10 → Space), U (x ∘ ⇑(Equiv.swap b b_1)) = -U x;  e : ¬a = b  ⊢ U (x ∘ ⇑(Equiv.swap b a)) = -U x -/ exact k1 a n sp.symm x
    --> e' : ¬b = i
    simp only [U, ← Finset.sum_neg_distrib, swL_ap]
    --> ⊢ ∑ j, c j * ψ ((x ∘ ⇑(Equiv.swap a b)) ∘ ⇑(Equiv.swap i j)) = ∑ x_1, -(c x_1 * ψ (x ∘ ⇑(Equiv.swap i x_1)))
    refine Fintype.sum_equiv (Equiv.swap a b) _ _ fun j => ?_
    --> j : Fin 10  ⊢ … = -(c ((Equiv.swap a b) j) * ψ (x ∘ ⇑(Equiv.swap i ((Equiv.swap a b) j))))
    have : c (Equiv.swap a b j) = c j := Equiv.apply_swap_eq_self (by simp [c, e, e', sp]) j
    rw [show (x ∘ Equiv.swap a b) ∘ Equiv.swap i j = (x ∘ Equiv.swap i (Equiv.swap a b j)) ∘ Equiv.swap a b from funext fun l => congrArg x (by
        --> l : Fin 10
        --> ⊢ (Equiv.swap a b) ((Equiv.swap i j) l) = (Equiv.swap i ((Equiv.swap a b) j)) ((Equiv.swap a b) l)
        rw [(Equiv.swap a b).injective.map_swap i j l, Equiv.swap_apply_of_ne_of_ne (Ne.symm e) (Ne.symm e')]), p a b e e' n sp, this]; /-> ⊢ c j * -ψ (x ∘ ⇑(Equiv.swap i ((Equiv.swap a b) j))) = -(c j * ψ (x ∘ ⇑(Equiv.swap i ((Equiv.swap a b) j)))) -/ ring
  --> pU : 0 ≤ QQ U
  have pt : ∀ x, en U x = ∑ j, c j^2 * en ψ (swL i j x) := fun x => by
    --> x : Cfg  ⊢ en U x = ∑ j, c j ^ 2 * en ψ ((swL i j) x)
    obtain ⟨m, hm⟩ := Finite.exists_max fun j => ‖x j‖
    --> m : Fin 10;  hm : ∀ (x_1 : Fin 10), ‖x x_1‖ ≤ ‖x m‖
    have o : ∀ j ≠ m, swL i j x ∉ tsupport ψ := fun j n t => (hm j).not_gt (by
      --> j : Fin 10;  n : j ≠ m;  t : (swL i j) x ∈ tsupport ψ  ⊢ ‖x m‖ < ‖x j‖
      simpa [swL_ap] using s _ t (Equiv.swap i j m) (by simpa [Equiv.swap_apply_eq_iff] using n.symm))
    have u : U x = c m * ψ (swL i m x) := Fintype.sum_eq_single m fun j n => by simp [image_eq_zero_of_notMem_tsupport (o j n)]
    have d : HasFDerivAt U _ x := HasFDerivAt.fun_sum (u := .univ) fun j _ => ((h.d _).hasFDerivAt.comp x (swL i j).hasFDerivAt).const_mul (c j)
    --> d : HasFDerivAt U (∑ i_1, c i_1 • fderiv ℝ ψ ((swL i i_1) x) ∘SL ↑(swL i i_1)) x
    have d' : ∀ l k, DD U l k x = c m * DD ψ (Equiv.swap i m l) k (swL i m x) := fun l k => by
      --> l : Fin 10;  k : Fin 3  ⊢ DD U l k x = c m * DD ψ ((Equiv.swap i m) l) k ((swL i m) x)
      have : swL i m (ev l k) = ev (Equiv.swap i m l) k := by funext a; /-> a : Fin 10  ⊢ (swL i m) (ev l k) a = ev ((Equiv.swap i m) l) k a -/ simp [swL_ap, ev, Pi.single_apply, Equiv.swap_apply_eq_iff]
      rw [DD, d.fderiv, Fintype.sum_eq_single m fun j n => by simp [fderiv_of_notMem_tsupport ℝ (o j n)]]
      --> ⊢ (c m • fderiv ℝ ψ ((swL i m) x) ∘SL ↑(swL i m)) (ev l k) = c m * DD ψ ((Equiv.swap i m) l) k ((swL i m) x)
      simp [this, DD]
    have v : VV (swL i m x) = VV x := Fintype.sum_equiv (Equiv.swap i m) _ _ fun j => by
      --> j : Fin 10
      --> ⊢ 1 / 2 * ve j ((swL i m) x) + -6 * vn ((swL i m) x j) = 1 / 2 * ve ((Equiv.swap i m) j) x + -6 * vn (x ((Equiv.swap i m) j))
      simp only [ve, swL_ap, comp_apply, Equiv.sum_comp (Equiv.swap i m) (fun l => ‖x (Equiv.swap i m j) - x l‖⁻¹)]
    rw [Fintype.sum_eq_single m fun j n => by simp [en, TT, Ti, DD_off (o j n), image_eq_zero_of_notMem_tsupport (o j n)]]
    --> ⊢ en U x = c m ^ 2 * en ψ ((swL i m) x)
    simp only [en, TT, Ti, d', u, v, mul_pow, ← Finset.mul_sum, Equiv.sum_comp (Equiv.swap i m) (fun l => ∑ k, DD ψ l k (swL i m x)^2)]; /-> ⊢ 1 / 2 * (c m ^ 2 * ∑ i_1, ∑ k, DD ψ i_1 k ((swL i m) x) ^ 2) + (VV x - E0) * (c m ^ 2 * ψ ((swL i m) x) ^ 2) = c m ^ 2 * (1 / 2 * ∑ i_1, ∑ k, DD ψ i_1 k ((swL i m) x) ^ 2 + (VV x - E0) * ψ ((swL i m) x) ^ 2) -/ ring
  by_contra n
  --> n : ¬0 ≤ QQ ψ  ⊢ False
  have ng := fun j => not_le.1 (mt (lin_int (swL i j) h.ien).2 n)
  --> ng : ∀ (j : Fin 10), ∫ (x : Cfg), en ψ ((swL i j) x) < 0
  simp only [QQ, pt] at pU
  --> pU : 0 ≤ ∫ (x : Cfg), ∑ j, c j ^ 2 * en ψ ((swL i j) x)
  rw [integral_finset_sum _ fun j _ => (lin_int (swL i j) h.ien).1.const_mul _] at pU
  --> pU : 0 ≤ ∑ i_1, ∫ (a : Cfg), c i_1 ^ 2 * en ψ ((swL i i_1) a)
  simp only [integral_const_mul] at pU
  --> pU : 0 ≤ ∑ x, c x ^ 2 * ∫ (a : Cfg), en ψ ((swL i x) a)
  exact pU.not_gt (Finset.sum_neg' (fun j _ => mul_nonpos_of_nonneg_of_nonpos (sq_nonneg _) (ng j).le) ⟨i, by simp, by simpa [c] using ng i⟩)
lemma ion_pos (h : Test ψ) (i) (p : PO i ψ) : IG (eo ψ i) 0 := by
  have io : Integrable (eo ψ i) := ((h.ien.sub ((h.iTi i).const_mul _)).sub (h.ive i)).add ((h.ivn i).const_mul _)
  have ir : Integrable fun x => Ti ψ i x + 10 * ψ x^2 := by tint h
  refine ⟨io, ?_⟩
  --> ⊢ 0 ≤ ∫ (x : Cfg), eo ψ i x
  obtain ⟨R, R1, hR⟩ := h.cs.isCompact.isBounded.subset_closedBall_lt 1 0
  --> R : ℝ;  R1 : 1 < R;  hR : tsupport ψ ⊆ Metric.closedBall 0 R
  obtain ⟨c, hc⟩ := exists_norm_eq Space (show 0 ≤ 4*R by linarith)
  --> c : Space;  hc : ‖c‖ = 4 * R
  refine ge_of_tendsto (x := 𝓝[>] (0:ℝ)) (f := fun t => (∫ x, eo ψ i x) + t * ∫ x, Ti ψ i x + 10 * ψ x^2)
    (tendsto_nhdsWithin_of_tendsto_nhds (Continuous.tendsto' (by fun_prop) _ _ (by simp))) ?_
  --> ⊢ ∀ᶠ (c : ℝ) in 𝓝[>] 0, 0 ≤ (∫ (x : Cfg), eo ψ i x) + c * ∫ (x : Cfg), Ti ψ i x + 10 * ψ x ^ 2
  filter_upwards [Ioo_mem_nhdsGT one_pos] with t ⟨t0, t1⟩
  --> t : ℝ;  t0 : 0 < t;  t1 : t < 1
  --> ⊢ 0 ≤ (∫ (x : Cfg), eo ψ i x) + t * ∫ (x : Cfg), Ti ψ i x + 10 * ψ x ^ 2
  let L : Cfg ≃L[ℝ] Cfg := (LinearEquiv.piCongrRight fun j => LinearEquiv.smulOfNeZero ℝ Space (if j = i then t else 1) (by split_ifs <;> positivity)).toContinuousLinearEquiv
  have hL : ∀ x j, L x j = (if j = i then t else 1) • x j := fun _ _ => rfl
  clear_value L
  let A : Cfg ≃ₜ Cfg := L.toHomeomorph.trans (Homeomorph.addRight (Pi.single i c))
  have hA : ∀ x, A x = L x + Pi.single i c := fun _ => rfl
  have Aj : ∀ x, ∀ j ≠ i, A x j = x j := fun x j n => by simp [hA, hL, n]
  have Ai : ∀ x, A x i = t • x i + c := fun x => by simp [hA, hL]
  have tu : Test (ψ ∘ A) := ⟨h.sm.comp (L.contDiff.add contDiff_const), h.cs.comp_homeomorph A⟩
  have far : ∀ x, A x ∈ tsupport ψ → ∀ j ≠ i, 1 < t * (‖x i‖ - ‖x j‖) := fun x m j n => by
    --> x : Cfg;  m : A x ∈ tsupport ψ;  j : Fin 10;  n : j ≠ i  ⊢ 1 < t * (‖x i‖ - ‖x j‖)
    have b := fun j => (norm_le_pi_norm (A x) j).trans (mem_closedBall_zero_iff.1 (hR m))
    --> b : ∀ (j : Fin 10), ‖A x j‖ ≤ R
    have b1 := b i; have b2 := b j; rw [Ai] at b1; rw [Aj _ _ n] at b2
    --> b1 : ‖t • x i + c‖ ≤ R;  b2 : ‖x j‖ ≤ R
    have := norm_sub_le (t • x i + c) (t • x i)
    --> this : ‖t • x i + c - t • x i‖ ≤ ‖t • x i + c‖ + ‖t • x i‖
    rw [add_sub_cancel_left, norm_smul, Real.norm_of_nonneg t0.le] at this
    --> this : ‖c‖ ≤ ‖t • x i + c‖ + t * ‖x i‖
    nlinarith [norm_nonneg (x j)]
  have q := far_pos tu i (fun a b e e' n s x => by
    --> a b : Fin 10;  e : a ≠ i;  e' : b ≠ i;  n : a ≠ b;  s : ↑a < 5 ↔ ↑b < 5;  x : Fin 10 → Space
    --> ⊢ (ψ ∘ ⇑A) (x ∘ ⇑(Equiv.swap a b)) = -(ψ ∘ ⇑A) x
    refine Eq.trans (congrArg ψ (funext fun j => ?_)) (p a b e e' n s (A x))
    --> j : Fin 10  ⊢ A (x ∘ ⇑(Equiv.swap a b)) j = (A x ∘ ⇑(Equiv.swap a b)) j
    have w := Equiv.swap_apply_of_ne_of_ne e.symm e'.symm
    --> w : (Equiv.swap a b) i = i
    by_cases z : j = i
    --> z : j = i
    · simp [z, w, Ai]
    --> z : ¬j = i
    · rw [Aj _ _ z]; exact (Aj _ _ (by rwa [Ne, Equiv.swap_apply_eq_iff, w])).symm) (fun x m j n => by
    --> x : Cfg;  m : x ∈ tsupport (ψ ∘ ⇑A);  j : Fin 10;  n : j ≠ i  ⊢ ‖x j‖ < ‖x i‖
    have := far x (A.continuous.closure_preimage_subset (support ψ) m) j n; /-> this : 1 < t * (‖x i‖ - ‖x j‖) -/ nlinarith)
  --> q : 0 ≤ QQ (ψ ∘ ⇑A)
  have li := lin_int L ((io.add (ir.const_mul t)).comp_add_right (Pi.single i c))
  --> li : Integrable (fun x => (eo ψ i + fun x => t * (Ti ψ i x + 10 * ψ x ^ 2)) (L x + Pi.single i c)) volume ∧ (0 ≤ ∫ (x : Cfg), (eo ψ i + fun x => t * (Ti ψ i x + 10 * ψ x ^ 2)) (L x + Pi.single i c) → 0 ≤ ∫ (x : Cfg), (eo ψ i + fun x => t * (Ti ψ i x + 10 * ψ x ^ 2)) (x + Pi.single i c))
  rw [← integral_const_mul, ← integral_add io (ir.const_mul t), ← integral_add_right_eq_self _ (Pi.single i c)]
  --> ⊢ 0 ≤ ∫ (x : Fin 10 → Space), eo ψ i (x + Pi.single i c) + t * (Ti ψ i (x + Pi.single i c) + 10 * ψ (x + Pi.single i c) ^ 2)
  refine li.2 (q.trans (integral_mono tu.ien li.1 fun x => ?_))
  --> x : Cfg  ⊢ en (ψ ∘ ⇑A) x ≤ (eo ψ i + fun x => t * (Ti ψ i x + 10 * ψ x ^ 2)) (L x + Pi.single i c)
  change _ ≤ eo ψ i (A x) + t * (Ti ψ i (A x) + 10 * ψ (A x)^2)
  --> ⊢ en (ψ ∘ ⇑A) x ≤ eo ψ i (A x) + t * (Ti ψ i (A x) + 10 * ψ (A x) ^ 2)
  have d : HasFDerivAt (ψ ∘ A) _ x := (h.d (A x)).hasFDerivAt.comp x (show HasFDerivAt A (L : Cfg →L[ℝ] Cfg) x from (L.hasFDerivAt (x := x)).add_const (Pi.single i c : Cfg))
  --> d : HasFDerivAt (ψ ∘ ⇑A) (fderiv ℝ ψ (A x) ∘SL ↑L) x
  have d' : ∀ j, Ti (ψ ∘ A) j x = (if j = i then t else 1)^2 * Ti ψ j (A x) := fun j => by
    --> j : Fin 10  ⊢ Ti (ψ ∘ ⇑A) j x = (if j = i then t else 1) ^ 2 * Ti ψ j (A x)
    have : ∀ k, L (ev j k) = (if j = i then t else 1) • ev j k := fun k => by
      --> k : Fin 3  ⊢ L (ev j k) = (if j = i then t else 1) • ev j k
      funext l; rw [hL, Pi.smul_apply]; /-> l : Fin 10  ⊢ (if l = i then t else 1) • ev j k l = (if j = i then t else 1) • ev j k l -/ by_cases z : l = j <;> simp [ev, z]
    simp only [Ti, DD, d.fderiv, ContinuousLinearMap.comp_apply, ContinuousLinearEquiv.coe_coe, this, map_smul, smul_eq_mul, mul_pow, Finset.mul_sum]
  have e : eo (ψ ∘ A) i x = eo ψ i (A x) := by
    have : Vo i (A x) = Vo i x := by
      rw [Vo_eq, Vo_eq]; refine Finset.sum_congr rfl fun j m => ?_
      --> j : Fin 10;  m : j ∈ Finset.univ.erase i
      --> ⊢ 1 / 2 * ∑ k ∈ Finset.univ.erase i, ‖A x j - A x k‖⁻¹ - 6 * vn (A x j) = 1 / 2 * ∑ k ∈ Finset.univ.erase i, ‖x j - x k‖⁻¹ - 6 * vn (x j)
      rw [Aj _ _ (Finset.ne_of_mem_erase m), Finset.sum_congr rfl fun k m => by rw [Aj _ _ (Finset.ne_of_mem_erase m)]]
    rw [eo_eq, eo_eq, this, Finset.sum_congr rfl (g := fun j => Ti ψ j (A x)) fun j m => by simp [d', Finset.ne_of_mem_erase m]]; /-> ⊢ 1 / 2 * ∑ j ∈ Finset.univ.erase i, Ti ψ j (A x) + (Vo i x - E0) * (ψ ∘ ⇑A) x ^ 2 = 1 / 2 * ∑ j ∈ Finset.univ.erase i, Ti ψ j (A x) + (Vo i x - E0) * ψ (A x) ^ 2 -/ rfl
  have v : ve i x * ψ (A x)^2 ≤ 10*t*ψ (A x)^2 := by
    by_cases z : ψ (A x) = 0
    --> z : ψ (A x) = 0
    · simp [z]
    --> z : ¬ψ (A x) = 0
    gcongr
    --> ⊢ ve i x ≤ 10 * t
    refine (Finset.sum_le_sum (g := fun _ => t) fun j _ => ?_).trans (by simp)
    --> j : Fin 10;  x✝ : j ∈ Finset.univ  ⊢ ‖x i - x j‖⁻¹ ≤ t
    by_cases n : j = i
    --> n : j = i
    · simp [n, t0.le]
    --> n : ¬j = i
    have := far x (subset_tsupport _ z) j n
    --> this : 1 < t * (‖x i‖ - ‖x j‖)
    refine inv_le_of_inv_le₀ t0 ((inv_le_iff_one_le_mul₀ t0).2 ?_); /-> ⊢ 1 ≤ ‖x i - x j‖ * t -/ nlinarith [norm_sub_norm_le (x i) (x j)]
  rw [← e, eo, d', if_pos rfl, comp_apply]
  --> ⊢ en (ψ ∘ ⇑A) x ≤ en (ψ ∘ ⇑A) x - 1 / 2 * (t ^ 2 * Ti ψ i (A x)) - ve i x * ψ (A x) ^ 2 + 6 * (vn (x i) * ψ (A x) ^ 2) + …
  linarith [mul_nonneg (vn0 (x i)) (sq_nonneg (ψ (A x))), mul_nonneg (Ti0 ψ i (A x)) (show 0 ≤ t - t^2/2 by nlinarith)]
lemma ion_g (h : Test ψ) (p : Pauli 5 ψ) {g : Space → ℝ} (hg : Test g) (i) : IG (fun x => g (x i)^2 * eo ψ i x) 0 := by
  have := ion_pos (ψ := fun x => g (x i) * ψ x) ⟨by have := h.sm; have := hg.sm; fun_prop, h.cs.mul_left⟩ i fun a b e e' n s x => by
    --> a b : Fin 10;  e : a ≠ i;  e' : b ≠ i;  n : a ≠ b;  s : ↑a < 5 ↔ ↑b < 5;  x : Fin 10 → Space
    --> ⊢ (fun x => g (x i) * ψ x) (x ∘ ⇑(Equiv.swap a b)) = -(fun x => g (x i) * ψ x) x
    simp [p a b n s, Equiv.swap_apply_of_ne_of_ne e.symm e'.symm]
  --> this : IG (eo (fun x => g (x i) * ψ x) i) 0
  convert this using 1; funext x
  --> x : Cfg  ⊢ g (x i) ^ 2 * eo ψ i x = eo (fun x => g (x i) * ψ x) i x
  have d : HasFDerivAt (fun x : Cfg => g (x i) * ψ x) _ x := ((hg.d (x i)).hasFDerivAt.comp x (hasFDerivAt_apply i x)).mul (h.d x).hasFDerivAt
  --> d : HasFDerivAt (fun x => g (x i) * ψ x) (g (x i) • fderiv ℝ ψ x + ψ x • fderiv ℝ g (x i) ∘SL ContinuousLinearMap.proj i) x
  symm
  --> ⊢ eo (fun x => g (x i) * ψ x) i x = g (x i) ^ 2 * eo ψ i x
  rw [eo_eq, eo_eq, Finset.sum_congr rfl (g := fun j => g (x i)^2 * Ti ψ j x) fun j m => by
    --> j : Fin 10;  m : j ∈ Finset.univ.erase i  ⊢ Ti (fun x => g (x i) * ψ x) j x = g (x i) ^ 2 * Ti ψ j x
    simp [Ti, DD, d.fderiv, ev, (Finset.ne_of_mem_erase m).symm, mul_pow, Finset.mul_sum], ← Finset.mul_sum]; /-> ⊢ 1 / 2 * (g (x i) ^ 2 * ∑ i ∈ Finset.univ.erase i, Ti ψ i x) + (Vo i x - E0) * (g (x i) * ψ x) ^ 2 = g (x i) ^ 2 * (1 / 2 * ∑ j ∈ Finset.univ.erase i, Ti ψ j x + (Vo i x - E0) * ψ x ^ 2) -/ ring
end
noncomputable section
open MeasureTheory Filter Topology Function Real
def ins (i : Fin 10) : Space × (Fin 9 → Space) ≃ᵐ Cfg := (MeasurableEquiv.piFinSuccAbove (fun _ => Space) i).symm
lemma ins_mp (i) : MeasurePreserving (ins i) (volume.prod volume) volume := (volume_preserving_piFinSuccAbove (fun _ => Space) i).symm
lemma ins_up (i y Y) : update (ins i (0,Y)) i y = ins i (y,Y) := Fin.update_insertNth (α := fun _ => Space) i 0 y Y
lemma ins_int (i) {H : Cfg → ℝ} : Integrable (fun p => H (ins i p)) (volume.prod volume) ↔ Integrable H :=
  (ins_mp i).integrable_comp_emb (ins i).measurableEmbedding
lemma ins_eq (i) {H : Cfg → ℝ} (h : Integrable H) : ∫ x, H x = ∫ Y, ∫ y, H (update (ins i (0,Y)) i y) := by
  simp only [ins_up]; /-> ⊢ ∫ (x : Cfg), H x = ∫ (Y : Fin 9 → Space) (y : Space), H ((ins i) (y, Y)) -/ rw [← (ins_mp i).integral_comp', integral_prod_symm _ ((ins_int i).2 h)]
lemma slice_eq (i) {H G : Cfg → ℝ} (h : Integrable H) (g : Integrable G) (e : ∀ x, ∫ y, H (update x i y) = ∫ y, G (update x i y)) : ∫ x, H x = ∫ x, G x := by
  simp only [ins_eq i h, ins_eq i g, e]
lemma slice_pos (i) {H : Cfg → ℝ} (h : Integrable H) (e : ∀ x, 0 ≤ ∫ y, H (update x i y)) : IG H 0 :=
  ⟨h, by rw [ins_eq i h]; /-> ⊢ 0 ≤ ∫ (Y : Fin 9 → Space) (y : Space), H (update ((ins i) (0, Y)) i y) -/ exact integral_nonneg fun _ => e _⟩
lemma slice_int (i) {H G : Cfg → ℝ} (m : Measurable H) (g : Integrable G) (s : ∀ x, Integrable fun y => H (update x i y))
    (e : ∀ x, ∫ y, ‖H (update x i y)‖ = ∫ y, G (update x i y)) : Integrable H := by
  refine (ins_int i).1 ((integrable_prod_iff' (m.comp (ins i).measurable).aestronglyMeasurable).2 ⟨.of_forall fun Y => ?_, ?_⟩)
  --> Y : Fin 9 → Space  ⊢ Integrable (fun x => (H ∘ ⇑(ins i)) (x, Y)) volume
  · simpa only [ins_up, comp_apply] using s (ins i (0,Y))
  --> ⊢ Integrable (fun y => ∫ (x : Space), ‖(H ∘ ⇑(ins i)) (x, y)‖ ∂volume) volume
  · refine ((ins_int i).2 g).integral_prod_right.congr (.of_forall fun Y => ?_)
    --> Y : Fin 9 → Space
    --> ⊢ (fun y => ∫ (x : Space), G ((ins i) (x, y))) Y = (fun y => ∫ (x : Space), ‖(H ∘ ⇑(ins i)) (x, y)‖ ∂volume) Y
    simpa only [ins_up, comp_apply] using (e (ins i (0,Y))).symm
structure BC {E : Type} [NormedAddCommGroup E] [MeasurableSpace E] (f : E → ℝ) : Prop where
  m : Measurable f
  b : ∃ C, ∀ x, ‖f x‖ ≤ C
  s : ∃ R, ∀ x, R < ‖x‖ → f x = 0
lemma BC.int {E : Type} [NormedAddCommGroup E] [MeasureSpace E] [BorelSpace E] [ProperSpace E] [IsFiniteMeasureOnCompacts (volume : Measure E)] {f : E → ℝ} (h : BC f) : Integrable f := by
  obtain ⟨m, ⟨C, b⟩, R, s⟩ := h
  --> m : Measurable f;  C : ℝ;  b : ∀ (x : E), ‖f x‖ ≤ C;  R : ℝ;  s : ∀ (x : E), R < ‖x‖ → f x = 0
  exact (Measure.integrableOn_of_bounded (isCompact_closedBall (0:E) R).measure_lt_top.ne m.aestronglyMeasurable (.of_forall b)).integrable_of_forall_notMem_eq_zero fun x hx => s x (by simpa using hx)
lemma BC.im {E : Type} [NormedAddCommGroup E] [MeasureSpace E] {f g : E → ℝ} (h : BC f) (k : Integrable g) : Integrable fun x => f x * g x := by
  obtain ⟨C, b⟩ := h.b
  exact k.bdd_mul h.m.aestronglyMeasurable (.of_forall b)
lemma Test.bc {E : Type} [NormedAddCommGroup E] [NormedSpace ℝ E] [MeasurableSpace E] [BorelSpace E] {f : E → ℝ} (h : Test f) : BC f := by
  obtain ⟨R, _, k⟩ := h.cs.exists_pos_le_norm
  --> R : ℝ;  left✝ : 0 < R;  k : ∀ (x : E), R ≤ ‖x‖ → f x = 0
  exact ⟨h.c.measurable, h.c.bounded_above_of_compact_support h.cs, R, fun x a => k x a.le⟩
def an (F : Space → ℝ) (ψ : Cfg → ℝ) (i : Fin 10) (x : Cfg) : ℝ := ∫ y, F y * ψ (update x i y)
def Pr (F : Space → ℝ) (ψ : Cfg → ℝ) (i : Fin 10) (x : Cfg) : ℝ := an F ψ i x * F (x i)
variable {F : Space → ℝ} {ψ : Cfg → ℝ}
lemma Pr_bc (f : BC F) (h : BC ψ) (i) : BC (Pr F ψ i) := by
  have fi := f.int
  --> fi : Integrable F volume
  obtain ⟨m, ⟨C, b⟩, R, s⟩ := h
  --> m : Measurable ψ;  C : ℝ;  b : ∀ (x : Cfg), ‖ψ x‖ ≤ C;  R : ℝ;  s : ∀ (x : Cfg), R < ‖x‖ → ψ x = 0
  obtain ⟨m', ⟨C', b'⟩, R', s'⟩ := f
  --> m' : Measurable F;  C' : ℝ;  b' : ∀ (x : Space), ‖F x‖ ≤ C';  R' : ℝ
  --> s' : ∀ (x : Space), R' < ‖x‖ → F x = 0
  refine ⟨Measurable.mul ?_ (by fun_prop), ⟨(∫ y, ‖F y‖*C)*C', fun x => ?_⟩, max |R| R', fun x hx => ?_⟩
  --> ⊢ Measurable (an F ψ i)
  · exact (StronglyMeasurable.integral_prod_right' (f := fun p : Cfg × Space => F p.2 * ψ (update p.1 i p.2)) (Measurable.stronglyMeasurable (by fun_prop))).measurable
  --> x : Cfg  ⊢ ‖Pr F ψ i x‖ ≤ (∫ (y : Space), ‖F y‖ * C) * C'
  · exact norm_mul_le_of_le (norm_integral_le_of_norm_le (fi.norm.mul_const C) (.of_forall fun y => norm_mul_le_of_le le_rfl (b _))) (b' _)
  --> x : Cfg;  hx : max |R| R' < ‖x‖  ⊢ Pr F ψ i x = 0
  · obtain ⟨j, hj⟩ := not_forall.1 (mt (pi_norm_le_iff_of_nonneg (by positivity)).2 hx.not_ge)
    --> j : Fin 10;  hj : ¬‖x j‖ ≤ max |R| R'
    rw [not_le, max_lt_iff] at hj
    --> hj : |R| < ‖x j‖ ∧ R' < ‖x j‖
    by_cases e : j = i
    --> e : j = i
    · subst e; /-> ⊢ Pr F ψ j x = 0 -/ simp [Pr, s' _ hj.2]
    --> e : ¬j = i
    have : ∀ y, ψ (update x i y) = 0 := fun y => s _ (lt_of_lt_of_le (by simpa [e] using (le_abs_self R).trans_lt hj.1) (norm_le_pi_norm _ j))
    simp [Pr, an, this]
lemma Pr_sl (u : Cfg → ℝ) (i x) : ∫ y, Pr F ψ i (update x i y) * u (update x i y) = an F ψ i x * an F u i x := by
  simp [Pr, an, mul_assoc, integral_const_mul]
lemma Pr_orth (f : BC F) (h : BC ψ) {i j} (n : i ≠ j) (p : ∀ x, ψ (x ∘ Equiv.swap i j) = -ψ x) (x) : an F (Pr F ψ j) i x = 0 := by
  obtain ⟨C, b⟩ := h.b
  --> C : ℝ;  b : ∀ (x : Cfg), ‖ψ x‖ ≤ C
  have m := h.m
  --> m : Measurable ψ
  have it := (f.int.mul_prod f.int).mul_bdd (g := fun p : Space × Space => ψ (update (update x i p.1) j p.2)) (Measurable.aestronglyMeasurable (by fun_prop)) (.of_forall fun _ => b _)
  --> it : Integrable (fun x_1 => F x_1.1 * F x_1.2 * ψ (update (update x i x_1.1) j x_1.2)) (volume.prod volume)
  have sw := integral_integral_swap (f := fun y z => F y * F z * ψ (update (update x i y) j z)) it
  --> sw : ∫ (x_1 : Space), ∫ (y : Space), F x_1 * F y * ψ (update (update x i x_1) j y) ∂volume ∂volume = ∫ (y : Space), ∫ (x_1 : Space), F x_1 * F y * ψ (update (update x i x_1) j y) ∂volume ∂volume
  have e : ∀ y z, F y * F z * ψ (update (update x i y) j z) = -(F z * F y * ψ (update (update x i z) j y)) := fun y z => by
    --> y z : Space
    --> ⊢ F y * F z * ψ (update (update x i y) j z) = -(F z * F y * ψ (update (update x i z) j y))
    rw [← mul_neg, ← p, mul_comm (F y)]; congr 2; funext l
    --> l : Fin 10  ⊢ update (update x i y) j z l = (update (update x i z) j y ∘ ⇑(Equiv.swap i j)) l
    clear * - n; simp only [comp_apply, update_apply, Equiv.swap_apply_def]; /-> ⊢ (if l = j then z else if l = i then y else x l) = if (if l = i then j else if l = j then i else l) = j then y else if (if l = i then j else if l = j then i else l) = i then z else x (if l = i then j else if l = j then i else l) -/ grind
  conv_rhs at sw => enter [2, z, 2, y]; rw [e]
  --> sw : … = ∫ (z : Space), ∫ (y : Space), -(F z * F y * ψ (update (update x i z) j y)) ∂volume ∂volume
  simp only [integral_neg, mul_assoc, integral_const_mul, self_eq_neg] at sw
  --> sw : ∫ (x_1 : Space), F x_1 * ∫ (a : Space), F a * ψ (update (update x i x_1) j a) ∂volume ∂volume = 0
  simp only [an, Pr, update_of_ne n.symm, ← mul_assoc, integral_mul_const, sw, zero_mul]
lemma pauli (f : BC F) (st : Mol.IsState ψ) {C : ℝ} (C0 : 0 < C) (hC : ∫ y, F y * F y ≤ C) : IG (fun x => -∑ i, Pr F ψ i x * ψ x) (-(2*C)) := by
  have h := (stT st).bc
  --> h : BC ψ
  have P := Pr_bc f h
  --> P : ∀ (i : Fin 10), BC (Pr F ψ i)
  have i1 := fun i => (P i).im h.int
  --> i1 : ∀ (i : Fin 10), Integrable (fun x => Pr F ψ i x * ψ x) volume
  have i2 := fun i j => (P i).im (P j).int
  --> i2 : ∀ (i j : Fin 10), Integrable (fun x => Pr F ψ i x * Pr F ψ j x) volume
  have key : ∀ s : Finset (Fin 10), (∀ i ∈ s, ∀ j ∈ s, (i.val < 5 ↔ j.val < 5)) → ∑ i ∈ s, ∫ x, Pr F ψ i x * ψ x ≤ C := fun s hs => by
    --> s : Finset (Fin 10);  hs : ∀ i ∈ s, ∀ j ∈ s, ↑i < 5 ↔ ↑j < 5
    --> ⊢ ∑ i ∈ s, ∫ (x : Cfg), Pr F ψ i x * ψ x ≤ C
    have a := (((IG.sum s fun i => IG.sum s fun j => IG.of (i2 i j) (-1)).add (IG.sum s fun i => IG.of (i1 i) (2*C))).add (IG.of (stT st).i2 (-C^2))).le fun x => by
      --> x : Cfg
      --> ⊢ ∑ i ∈ s, ∑ i_1 ∈ s, -1 * (Pr F ψ i x * Pr F ψ i_1 x) + ∑ i ∈ s, 2 * C * (Pr F ψ i x * ψ x) + -C ^ 2 * ψ x ^ 2 ≤ 0
      simp only [← Finset.mul_sum, ← Finset.sum_mul]; /-> ⊢ -1 * ((∑ i ∈ s, Pr F ψ i x) * ∑ i ∈ s, Pr F ψ i x) + 2 * C * ((∑ i ∈ s, Pr F ψ i x) * ψ x) + -C ^ 2 * ψ x ^ 2 ≤ 0 -/ linarith [sq_nonneg (∑ i ∈ s, Pr F ψ i x - C*ψ x)]
    --> a : ((∑ i ∈ s, ∑ i_1 ∈ s, -1 * ∫ (x : Cfg), Pr F ψ i x * Pr F ψ i_1 x) + ∑ i ∈ s, 2 * C * ∫ (x : Cfg), Pr F ψ i x * ψ x) + -C ^ 2 * ∫ (x : Cfg), ψ x ^ 2 ≤ 0
    have b : ∀ i ∈ s, ∑ j ∈ s, ∫ x, Pr F ψ i x * Pr F ψ j x ≤ C * ∫ x, Pr F ψ i x * ψ x := fun i hi => by
      --> i : Fin 10;  hi : i ∈ s
      --> ⊢ ∑ j ∈ s, ∫ (x : Cfg), Pr F ψ i x * Pr F ψ j x ≤ C * ∫ (x : Cfg), Pr F ψ i x * ψ x
      rw [Finset.sum_eq_single_of_mem i hi fun j hj n => by
        --> j : Fin 10;  hj : j ∈ s;  n : j ≠ i  ⊢ ∫ (x : Cfg), Pr F ψ i x * Pr F ψ j x = 0
        simp only [ins_eq i (i2 i j), Pr_sl, Pr_orth f h n.symm (st.2.2.1 i j n.symm (hs i hi j hj)), mul_zero, integral_zero]]
      --> ⊢ ∫ (x : Cfg), Pr F ψ i x * Pr F ψ i x ≤ C * ∫ (x : Cfg), Pr F ψ i x * ψ x
      have : ∀ x, an F (Pr F ψ i) i x = an F ψ i x * ∫ y, F y * F y := fun x => by
        --> x : Cfg  ⊢ an F (Pr F ψ i) i x = an F ψ i x * ∫ (y : Space), F y * F y
        rw [← integral_const_mul]; /-> ⊢ an F (Pr F ψ i) i x = ∫ (a : Space), an F ψ i x * (F a * F a) -/ simp [an, Pr, mul_left_comm]
      simp only [ins_eq i (i2 i i), ins_eq i (i1 i), Pr_sl, this, ← mul_assoc, integral_mul_const]
      --> ⊢ (∫ (a : Fin 9 → Space), an F ψ i ((ins i) (0, a)) * an F ψ i ((ins i) (0, a))) * ∫ (y : Space), F y * F y ≤ C * ∫ (Y : Fin 9 → Space), an F ψ i ((ins i) (0, Y)) * an F ψ i ((ins i) (0, Y))
      rw [mul_comm]; /-> ⊢ (∫ (y : Space), F y * F y) * ∫ (a : Fin 9 → Space), … ≤ … -/ exact mul_le_mul_of_nonneg_right hC (integral_nonneg fun _ => mul_self_nonneg _)
    have b := Finset.sum_le_sum b
    --> b : ∑ i ∈ s, ∑ j ∈ s, ∫ (x : Cfg), Pr F ψ i x * Pr F ψ j x ≤ ∑ i ∈ s, C * ∫ (x : Cfg), Pr F ψ i x * ψ x
    simp only [← Finset.mul_sum, st.2.2.2] at a b
    --> a : ((-1 * ∑ i ∈ s, ∑ i_1 ∈ s, …) + 2 * C * ∑ i ∈ s, ∫ (x : Cfg), Pr F ψ i x * ψ x) + -C ^ 2 * 1 ≤ 0
    --> b : ∑ i ∈ s, ∑ j ∈ s, ∫ (x : Cfg), Pr F ψ i x * Pr F ψ j x ≤ C * ∑ i ∈ s, ∫ (x : Cfg), Pr F ψ i x * ψ x
    exact le_of_mul_le_mul_left (by linarith) C0
  refine ⟨(integrable_finset_sum _ fun i _ => i1 i).neg, ?_⟩
  --> ⊢ -(2 * C) ≤ ∫ (x : Cfg), (fun x => -∑ i, Pr F ψ i x * ψ x) x
  rw [integral_neg, integral_finset_sum _ fun i _ => i1 i, ← Finset.sum_filter_add_sum_filter_not _ (fun i : Fin 10 => i.val < 5), two_mul]
  --> ⊢ -(C + C) ≤ -((∑ x with ↑x < 5, ∫ (a : Cfg), Pr F ψ x a * ψ a) + ∑ x with ¬↑x < 5, ∫ (a : Cfg), Pr F ψ x a * ψ a)
  exact neg_le_neg (add_le_add (key _ (by decide)) (key _ (by decide)))
end
noncomputable section
open MeasureTheory Filter Topology Function Real
def HI {E : Type} [MeasureSpace E] (f : E → ℝ) (c : ℝ) : Prop := Integrable f ∧ ∫ x, f x = c
section
variable {E : Type} [MeasureSpace E] {f g : E → ℝ} {a b : ℝ}
lemma HI.add (h : HI f a) (k : HI g b) : HI (fun x => f x + g x) (a+b) := ⟨h.1.add k.1, by rw [integral_add h.1 k.1, h.2, k.2]⟩
lemma HI.mul (h : HI f a) (c : ℝ) : HI (fun x => c * f x) (c*a) := ⟨h.1.const_mul c, by rw [integral_const_mul, h.2]⟩
lemma HI.cg (h : HI f a) (e : ∀ x, f x = g x) (k : a = b) : HI g b := by rwa [← k, ← funext e]
lemma HI.sum {ι : Type} [Fintype ι] {f : ι → E → ℝ} {a : ι → ℝ} (h : ∀ i, HI (f i) (a i)) : HI (fun x => ∑ i, f i x) (∑ i, a i) := …  -- left out, as it's much like another proof
end
lemma HI.prod {ι E : Type} [Fintype ι] [MeasureSpace E] [SigmaFinite (volume : Measure E)] {f : ι → E → ℝ} {a : ι → ℝ} (h : ∀ i, HI (f i) (a i)) :
    HI (fun x : ι → E => ∏ i, f i (x i)) (∏ i, a i) := …  -- left out, as it's much like another proof
lemma HI.sp {f : Fin 3 → ℝ → ℝ} {a : Fin 3 → ℝ} (h : ∀ i, HI (f i) (a i)) (P : Space) : HI (fun y : Space => ∏ i, f i ((y-P) i)) (∏ i, a i) := by
  have m := EuclideanSpace.volume_preserving_symm_measurableEquiv_toLp (Fin 3)
  --> m : MeasurePreserving (⇑(MeasurableEquiv.toLp 2 (Fin 3 → ℝ)).symm) volume volume
  have k : HI (fun y : Space => ∏ i, f i (y i)) (∏ i, a i) :=
    ⟨(m.integrable_comp_emb (MeasurableEquiv.measurableEmbedding _)).2 (HI.prod h).1, (m.integral_comp' _).trans (HI.prod h).2⟩
  exact ⟨k.1.comp_sub_right P, (integral_sub_right_eq_self _ P).trans k.2⟩
def NN (s D : ℝ) : ℝ := exp (-D/s) / √(π*s)^3
def KK (s D : ℝ) : ℝ := 2/√(π*s) * ∫ t in (0:ℝ)..1, exp (-(D/s)*t^2)
def N1 (s x : ℝ) : ℝ := (√(π*s))⁻¹ * exp (-s⁻¹*x^2)
lemma NN0 (s D) : 0 ≤ NN s D := by unfold NN; positivity
lemma N1_prod (s) (y : Space) : ∏ i, N1 s (y i) = NN s (‖y‖^2) := by
  simp only [N1, Finset.prod_mul_distrib, ← exp_sum, NN, nsq, Fin.sum_univ_three]; simp only [Fin.prod_univ_three]; /-> ⊢ (√(π * s))⁻¹ * (√(π * s))⁻¹ * (√(π * s))⁻¹ * rexp (-s⁻¹ * y.ofLp 0 ^ 2 + -s⁻¹ * y.ofLp 1 ^ 2 + -s⁻¹ * y.ofLp 2 ^ 2) = rexp (-(y.ofLp 0 ^ 2 + y.ofLp 1 ^ 2 + y.ofLp 2 ^ 2) / s) / √(π * s) ^ 3 -/ ring_nf
variable {s a b : ℝ}
lemma N1_int (h : 0 < s) : HI (N1 s) 1 :=
  (HI.mul ⟨integrable_exp_neg_mul_sq (inv_pos.2 h), integral_gaussian _⟩ (√(π*s))⁻¹).cg (fun _ => rfl) (by rw [div_inv_eq_mul]; /-> ⊢ (√(π * s))⁻¹ * √(π * s) = 1 -/ field_simp)
lemma N1_mom (h : 0 < s) (a b : ℝ) : HI (fun x => (x+a)*(x+b) * N1 s x) (s/2+a*b) := by
  have i : ∀ n : ℕ, Integrable fun x : ℝ => x^n * exp (-s⁻¹*x^2) := fun n => by
    --> n : ℕ  ⊢ Integrable (fun x => x ^ n * rexp (-s⁻¹ * x ^ 2)) volume
    simpa using integrable_rpow_mul_exp_neg_mul_sq (inv_pos.2 h) (s := n) (by linarith [n.cast_nonneg (α := ℝ)])
  have j : ∀ p q r : ℝ, Integrable fun x : ℝ => (p+q*x+r*x^2) * exp (-s⁻¹*x^2) := fun p q r =>
    ((((i 0).const_mul p).add ((i 1).const_mul q)).add ((i 2).const_mul r)).congr (.of_forall fun x => by simp only [Pi.add_apply]; /-> p q r x : ℝ  ⊢ p * (x ^ 0 * rexp (-s⁻¹ * x ^ 2)) + q * (x ^ 1 * rexp (-s⁻¹ * x ^ 2)) + r * (x ^ 2 * rexp (-s⁻¹ * x ^ 2)) = (p + q * x + r * x ^ 2) * rexp (-s⁻¹ * x ^ 2) -/ ring)
  have z := integral_eq_zero_of_hasDerivAt_of_integrable (fun x => by
    --> x : ℝ
    --> ⊢ HasDerivAt (fun x => (a + b + 1 * x + 0 * x ^ 2) * rexp (-s⁻¹ * x ^ 2)) ((1 + -2 * (a + b) / s * x + -2 / s * x ^ 2) * rexp (-s⁻¹ * x ^ 2)) x
    simp only [zero_mul, add_zero, one_mul]
    --> ⊢ HasDerivAt (fun x => (a + b + x) * rexp (-s⁻¹ * x ^ 2)) … x
    exact (((hasDerivAt_id' x).const_add (a+b)).mul ((hasDerivAt_pow 2 x).const_mul (-s⁻¹)).exp).congr_deriv (by simp; ring)) (j 1 (-2*(a+b)/s) (-2/s)) (j (a+b) 1 0)
  --> z : ∫ (x : ℝ), (1 + -2 * (a + b) / s * x + -2 / s * x ^ 2) * rexp (-s⁻¹ * x ^ 2) = 0
  exact ((HI.mul ⟨j _ _ _, z⟩ (-s/2/√(π*s))).add ((N1_int h).mul (s/2+a*b))).cg (fun x => by unfold N1; field_simp; ring) (by ring)
lemma NN_int (h : 0 < s) (P : Space) : HI (fun y : Space => NN s (‖y-P‖^2)) 1 :=
  (HI.sp (fun _ => N1_int h) P).cg (fun y => N1_prod _ _) (by simp)
lemma NN_mom (h : 0 < s) (P : Space) (k) (a b : ℝ) : HI (fun y : Space => (y k-a)*(y k-b) * NN s (‖y-P‖^2)) (s/2+(P k-a)*(P k-b)) :=
  (HI.sp (f := fun i x => (if i = k then (x+(P k-a))*(x+(P k-b)) else 1) * N1 s x) (a := fun i => if i = k then s/2+(P k-a)*(P k-b) else 1)
    (fun i => by split_ifs; exact N1_mom h _ _; simpa using N1_int h) P).cg (fun y => by rw [Finset.prod_mul_distrib, N1_prod]; simp) (by simp)
def mid (a b : ℝ) (A B : Space) : Space := (a+b)⁻¹ • (b • A + a • B)
lemma NN_mul (ha : 0 < a) (hb : 0 < b) (A B y : Space) : NN a (‖y-A‖^2) * NN b (‖y-B‖^2) = NN (a+b) (‖A-B‖^2) * NN (a*b/(a+b)) (‖y-mid a b A B‖^2) := by
  simp only [NN, div_mul_div_comm, ← exp_add, ← mul_pow]
  --> ⊢ rexp (-‖y - A‖ ^ 2 / a + -‖y - B‖ ^ 2 / b) / (√(π * a) * √(π * b)) ^ 3 = rexp (-‖A - B‖ ^ 2 / (a + b) + -‖y - mid a b A B‖ ^ 2 / (a * b / (a + b))) / (√(π * (a + b)) * √(π * (a * b / (a + b)))) ^ 3
  congr 2
  --> ⊢ -‖y - A‖ ^ 2 / a + -‖y - B‖ ^ 2 / b = -‖A - B‖ ^ 2 / (a + b) + -‖y - mid a b A B‖ ^ 2 / (a * b / (a + b))
  · simp [nsq, mid]; field_simp; ring
  --> ⊢ √(π * a) * √(π * b) = √(π * (a + b)) * √(π * (a * b / (a + b)))
  · rw [← sqrt_mul (by positivity), ← sqrt_mul (by positivity)]; congr 1; /-> ⊢ π * a * (π * b) = π * (a + b) * (π * (a * b / (a + b))) -/ field_simp
lemma NN_conv (ha : 0 < a) (hb : 0 < b) (A B : Space) : HI (fun y => NN a (‖y-A‖^2) * NN b (‖y-B‖^2)) (NN (a+b) (‖A-B‖^2)) :=
  ((NN_int (by positivity) _).mul _).cg (fun y => (NN_mul ha hb A B y).symm) (mul_one _)
def HP (f : ℝ → ℝ) (c : ℝ) : Prop := IntegrableOn f (.Ioi 0) ∧ ∫ u in .Ioi 0, f u = c
lemma NN_sub (h : 0 < s) (c D : ℝ) {S : Set ℝ} (m : MeasurableSet S) (p : ∀ t ∈ S, 0 < t) (im : (fun t => s/t^2-c) '' S = .Ioi 0)
    (it : IntegrableOn (fun t => exp (-(D/s)*t^2)) S) : HP (fun u => π * NN (c+u) D) (2/√(π*s) * ∫ t in S, exp (-(D/s)*t^2)) := by
  have d : ∀ t ∈ S, HasDerivWithinAt (fun t => s/t^2-c) (-(2*s/t^3)) S t := fun t ht => by
    --> t : ℝ;  ht : t ∈ S  ⊢ HasDerivWithinAt (fun t => s / t ^ 2 - c) (-(2 * s / t ^ 3)) S t
    have := p t ht
    --> this : 0 < t
    exact ((((hasDerivAt_const t s).div (hasDerivAt_pow 2 t) (by positivity)).sub_const c).congr_deriv (by simp; field_simp)).hasDerivWithinAt
  have inj : S.InjOn fun t => s/t^2-c := StrictAntiOn.injOn fun x hx y hy l => by have := p x hx; /-> x : ℝ;  hx : x ∈ S;  y : ℝ;  hy : y ∈ S;  l : x < y;  this : 0 < x  ⊢ s / y ^ 2 - c < s / x ^ 2 - c -/ gcongr
  have e : S.EqOn (fun t => |-(2*s/t^3)| • (π * NN (c+(s/t^2-c)) D)) fun t => 2/√(π*s) * exp (-(D/s)*t^2) := fun t ht => by
    --> t : ℝ;  ht : t ∈ S
    --> ⊢ (fun t => |(-(2 * s / t ^ 3))| • (π * NN (c + (s / t ^ 2 - c)) D)) t = (fun t => 2 / √(π * s) * rexp (-(D / s) * t ^ 2)) t
    have := p t ht
    --> this : 0 < t
    simp only [add_sub_cancel, abs_neg, smul_eq_mul, NN]
    --> ⊢ |2 * s / t ^ 3| * (π * (rexp (-D / (s / t ^ 2)) / √(π * (s / t ^ 2)) ^ 3)) = …
    rw [abs_of_pos (by positivity), pow_succ (√_), sq_sqrt (by positivity), ← mul_div_assoc π s, sqrt_div (by positivity), sqrt_sq this.le]; /-> ⊢ 2 * s / t ^ 3 * (π * (rexp (-D / (s / t ^ 2)) / (π * s / t ^ 2 * (√(π * s) / t)))) = … -/ field_simp
  rw [HP, ← im, integrableOn_image_iff_integrableOn_abs_deriv_smul m d inj, integral_image_eq_integral_abs_deriv_smul m d inj, integrableOn_congr_fun e m, setIntegral_congr_fun m e]
  --> ⊢ IntegrableOn (fun t => 2 / √(π * s) * rexp (-(D / s) * t ^ 2)) S volume ∧ ∫ (x : ℝ) in S, 2 / √(π * s) * rexp (-(D / s) * x ^ 2) ∂volume = 2 / √(π * s) * …
  exact ⟨it.const_mul _, integral_const_mul _ _⟩
lemma KK_rep (h : 0 < s) (D) : HP (fun u => π * NN (s+u) D) (KK s D) := by
  rw [KK, intervalIntegral.integral_of_le zero_le_one, integral_Ioc_eq_integral_Ioo]
  --> ⊢ HP (fun u => π * NN (s + u) D) (2 / √(π * s) * ∫ (t : ℝ) in Set.Ioo 0 1, rexp (-(D / s) * t ^ 2) ∂volume)
  refine NN_sub h s D measurableSet_Ioo (fun t h => h.1) (Set.ext fun u => ⟨?_, fun (hu : 0 < u) => ?_⟩) ((Continuous.integrableOn_Icc (by fun_prop)).mono_set Set.Ioo_subset_Icc_self)
  --> u : ℝ  ⊢ u ∈ (fun t => s / t ^ 2 - s) '' Set.Ioo 0 1 → u ∈ Set.Ioi 0
  · rintro ⟨t, ⟨a, b⟩, rfl⟩; /-> t : ℝ;  a : 0 < t;  b : t < 1  ⊢ (fun t => s / t ^ 2 - s) t ∈ Set.Ioi 0 -/ exact sub_pos.2 ((lt_div_iff₀ (by positivity)).2 (mul_lt_of_lt_one_right h (by nlinarith)))
  --> u : ℝ;  hu : 0 < u  ⊢ u ∈ (fun t => s / t ^ 2 - s) '' Set.Ioo 0 1
  · refine ⟨√(s/(s+u)), ⟨by positivity, (sqrt_lt' one_pos).2 (by rw [div_lt_iff₀ (by positivity)]; linarith)⟩, ?_⟩
    --> ⊢ (fun t => s / t ^ 2 - s) √(s / (s + u)) = u
    simp only; rw [sq_sqrt (by positivity)]; field_simp; /-> ⊢ s + u - s = u -/ ring
lemma inv_rep {r : ℝ} (h : 0 < r) : HP (fun u => π * NN (0+u) (r^2)) r⁻¹ := by
  have := NN_sub one_pos 0 (r^2) (S := .Ioi 0) measurableSet_Ioi (fun t h => h) (Set.ext fun u => ⟨by
    --> u : ℝ  ⊢ u ∈ (fun t => 1 / t ^ 2 - 0) '' Set.Ioi 0 → u ∈ Set.Ioi 0
    rintro ⟨t, (a : 0 < t), rfl⟩; simp; positivity, fun (hu : 0 < u) => ⟨(√u)⁻¹, by simpa, by simp [hu.le]⟩⟩) (integrable_exp_neg_mul_sq (by positivity)).integrableOn
  --> this : HP (fun u => π * NN (0 + u) (r ^ 2)) (2 / √(π * 1) * ∫ (t : ℝ) in Set.Ioi 0, rexp (-(r ^ 2 / 1) * t ^ 2))
  convert this using 1
  --> ⊢ r⁻¹ = 2 / √(π * 1) * ∫ (t : ℝ) in Set.Ioi 0, rexp (-(r ^ 2 / 1) * t ^ 2)
  rw [integral_gaussian_Ioi, div_one, mul_one, sqrt_div pi_pos.le, sqrt_sq h.le]; /-> ⊢ r⁻¹ = 2 / √π * (√π / r / 2) -/ field_simp
lemma KK0 (s D) : 0 ≤ KK s D := mul_nonneg (by positivity) (intervalIntegral.integral_nonneg zero_le_one fun _ _ => (exp_pos _).le)
lemma conv_gen (ha : 0 < a) (hs : 0 ≤ s) (A B : Space) {w : Space → ℝ} (h : ∀ᵐ y, HP (fun u => π * NN (s+u) (‖y-B‖^2)) (w y)) :
    HI (fun y => NN a (‖y-A‖^2) * w y) (KK (a+s) (‖A-B‖^2)) := by
  let f := fun (u : ℝ) (y : Space) => NN a (‖y-A‖^2) * (π * NN (s+u) (‖y-B‖^2))
  have k : ∀ᵐ u ∂volume.restrict (.Ioi 0), HI (f u) (π * NN (a+s+u) (‖A-B‖^2)) := ae_restrict_of_forall_mem measurableSet_Ioi fun u (hu : 0 < u) =>
    ((NN_conv ha (b := s+u) (by positivity) A B).mul π).cg (fun y => by simp only [f]; ring) (by rw [add_assoc])
  have r := KK_rep (s := a+s) (by positivity) (‖A-B‖^2)
  --> r : HP (fun u => π * NN (a + s + u) (‖A - B‖ ^ 2)) (KK (a + s) (‖A - B‖ ^ 2))
  have n : ∀ u y, ‖f u y‖ = f u y := fun u y => norm_of_nonneg (mul_nonneg (NN0 _ _) (mul_nonneg pi_pos.le (NN0 _ _)))
  have i : Integrable (uncurry f) ((volume.restrict (.Ioi 0)).prod volume) :=
    (integrable_prod_iff (Measurable.aestronglyMeasurable (by simp only [f, uncurry_def, NN]; fun_prop))).2
      ⟨k.mono fun _ h => h.1, Integrable.congr r.1 (k.mono fun u h => by simp only [uncurry, n, h.2])⟩
  have e : (fun y => ∫ u in .Ioi 0, f u y) =ᵐ[volume] fun y => NN a (‖y-A‖^2) * w y := h.mono fun y h => by simp only [f]; /-> y : Space;  h : HP (fun u => π * NN (s + u) (‖y - B‖ ^ 2)) (w y)  ⊢ ∫ (u : ℝ) in Set.Ioi 0, NN a (‖y - A‖ ^ 2) * (π * NN (s + u) (‖y - B‖ ^ 2)) = NN a (‖y - A‖ ^ 2) * w y -/ rw [integral_const_mul, h.2]
  refine ⟨i.integral_prod_right.congr e, ?_⟩
  --> ⊢ ∫ (x : Space), (fun y => NN a (‖y - A‖ ^ 2) * w y) x = KK (a + s) (‖A - B‖ ^ 2)
  rw [← integral_congr_ae e, ← integral_integral_swap i, ← r.2]; /-> ⊢ ∫ (x : ℝ) in Set.Ioi 0, ∫ (y : Space), f x y = ∫ (u : ℝ) in Set.Ioi 0, (fun u => π * NN (a + s + u) (‖A - B‖ ^ 2)) u -/ exact integral_congr_ae (k.mono fun _ h => h.2)
lemma conv_K (ha : 0 < a) (hs : 0 < s) (A B : Space) : HI (fun y => NN a (‖y-A‖^2) * KK s (‖y-B‖^2)) (KK (a+s) (‖A-B‖^2)) :=
  conv_gen ha hs.le A B (.of_forall fun _ => KK_rep hs _)
lemma conv_inv (ha : 0 < a) (A B : Space) : HI (fun y => NN a (‖y-A‖^2) * ‖y-B‖⁻¹) (KK a (‖A-B‖^2)) := by
  simpa using conv_gen ha le_rfl A B (w := fun y => ‖y-B‖⁻¹) ((Measure.ae_ne volume B).mono fun y h => inv_rep (norm_pos_iff.2 (sub_ne_zero.2 h)))
lemma KK_psd {ι : Type} [Fintype ι] (q a : ι → ℝ) (P : ι → Space) (h : ∀ i, 0 < a i) : 0 ≤ ∑ i, ∑ j, q i * q j * KK (a i+a j) (‖P i-P j‖^2) := by
  have r := fun i j => KK_rep (add_pos (h i) (h j)) (‖P i-P j‖^2)
  --> r : ∀ (i j : ι), HP (fun u => π * NN (a i + a j + u) (‖P i - P j‖ ^ 2)) (KK (a i + a j) (‖P i - P j‖ ^ 2))
  have : 0 ≤ ∫ u in .Ioi 0, ∑ i, ∑ j, q i * q j * (π * NN (a i+a j+u) (‖P i-P j‖^2)) := setIntegral_nonneg measurableSet_Ioi fun u hu => by
    --> u : ℝ;  hu : u ∈ Set.Ioi 0  ⊢ 0 ≤ ∑ i, ∑ j, q i * q j * (π * NN (a i + a j + u) (‖P i - P j‖ ^ 2))
    have p := fun i => add_pos (h i) (half_pos hu)
    --> p : ∀ (i : ι), 0 < a i + u / 2
    have k := HI.sum fun i => HI.sum fun j => ((NN_conv (p i) (p j) (P i) (P j)).mul π).mul (q i*q j)
    --> k : HI (fun x => ∑ i, ∑ i_1, q i * q i_1 * (π * (NN (a i + u / 2) (‖x - P i‖ ^ 2) * NN (a i_1 + u / 2) (‖x - P i_1‖ ^ 2)))) (∑ i, ∑ i_1, q i * q i_1 * (π * NN (a i + u / 2 + (a i_1 + u / 2)) (‖P i - P i_1‖ ^ 2)))
    simp only [add_add_add_comm _ (u/2) _ (u/2), add_halves] at k
    --> k : HI … (∑ x, ∑ x_1, q x * q x_1 * (π * NN (a x + a x_1 + u) (‖P x - P x_1‖ ^ 2)))
    rw [← k.2]; refine integral_nonneg fun y => (mul_nonneg pi_pos.le (mul_self_nonneg (∑ i, q i * NN (a i+u/2) (‖y-P i‖^2)))).trans_eq ?_
    --> y : Space
    --> ⊢ π * ((∑ i, q i * NN (a i + u / 2) (‖y - P i‖ ^ 2)) * ∑ i, q i * NN (a i + u / 2) (‖y - P i‖ ^ 2)) = ∑ i, ∑ i_1, q i * q i_1 * (π * (NN (a i + u / 2) (‖y - P i‖ ^ 2) * NN (a i_1 + u / 2) (‖y - P i_1‖ ^ 2)))
    rw [Finset.sum_mul_sum]; simp only [Finset.mul_sum]; /-> ⊢ ∑ x, ∑ i, π * (q x * NN (a x + u / 2) (‖y - P x‖ ^ 2) * (q i * NN (a i + u / 2) (‖y - P i‖ ^ 2))) = … -/ exact Finset.sum_congr rfl fun i _ => Finset.sum_congr rfl fun j _ => by ring
  rw [integral_finset_sum _ fun i _ => integrable_finset_sum _ fun j _ => (r i j).1.const_mul _] at this
  --> this : 0 ≤ ∑ i, ∫ (a_1 : ℝ) in Set.Ioi 0, ∑ i_1, q i * q i_1 * (π * NN (a i + a i_1 + a_1) (‖P i - P i_1‖ ^ 2))
  refine this.trans_eq (Finset.sum_congr rfl fun i _ => ?_)
  --> i : ι;  x✝ : i ∈ Finset.univ
  --> ⊢ ∫ (a_1 : ℝ) in Set.Ioi 0, ∑ i_1, q i * q i_1 * (π * NN (a i + a i_1 + a_1) (‖P i - P i_1‖ ^ 2)) = …
  rw [integral_finset_sum _ fun j _ => (r i j).1.const_mul _]
  --> ⊢ ∑ i_1, ∫ (a_1 : ℝ) in Set.Ioi 0, … = …
  exact Finset.sum_congr rfl fun j _ => by rw [integral_const_mul, (r i j).2]
def KD (s D : ℝ) : ℝ := 2/√(π*s) / s * ∫ t in (0:ℝ)..1, t^2 * exp (-(D/s)*t^2)
lemma KK_tan (s D0 D : ℝ) : KK s D0 - KD s D0 * (D-D0) ≤ KK s D := by
  have := intervalIntegral.integral_mono (μ := volume) zero_le_one (f := fun t => exp (-(D0/s)*t^2) - (D-D0)/s*(t^2*exp (-(D0/s)*t^2))) (g := fun t => exp (-(D/s)*t^2))
    (Continuous.intervalIntegrable (by fun_prop) _ _) (Continuous.intervalIntegrable (by fun_prop) _ _) fun t => by
      --> t : ℝ
      --> ⊢ (fun t => rexp (-(D0 / s) * t ^ 2) - (D - D0) / s * (t ^ 2 * rexp (-(D0 / s) * t ^ 2))) t ≤ (fun t => rexp (-(D / s) * t ^ 2)) t
      have := mul_le_mul_of_nonneg_left (add_one_le_exp (-(D/s)*t^2 - -(D0/s)*t^2)) (exp_pos (-(D0/s)*t^2)).le
      --> this : rexp (-(D0 / s) * t ^ 2) * (-(D / s) * t ^ 2 - -(D0 / s) * t ^ 2 + 1) ≤ rexp (-(D0 / s) * t ^ 2) * rexp (-(D / s) * t ^ 2 - -(D0 / s) * t ^ 2)
      rw [← exp_add, add_sub_cancel] at this; /-> this : rexp (-(D0 / s) * t ^ 2) * (-(D / s) * t ^ 2 - -(D0 / s) * t ^ 2 + 1) ≤ rexp (-(D / s) * t ^ 2) -/ exact le_trans (le_of_eq (by ring)) this
  --> this : ∫ (u : ℝ) in 0..1, rexp (-(D0 / s) * u ^ 2) - (D - D0) / s * (u ^ 2 * rexp (-(D0 / s) * u ^ 2)) ≤ ∫ (u : ℝ) in 0..1, rexp (-(D / s) * u ^ 2)
  rw [intervalIntegral.integral_sub (Continuous.intervalIntegrable (by fun_prop) _ _) (Continuous.intervalIntegrable (by fun_prop) _ _), intervalIntegral.integral_const_mul] at this
  --> this : (∫ (x : ℝ) in 0..1, rexp (-(D0 / s) * x ^ 2)) - (D - D0) / s * ∫ (x : ℝ) in 0..1, x ^ 2 * rexp (-(D0 / s) * x ^ 2) ≤ …
  exact le_trans (le_of_eq (by unfold KK KD; ring)) (mul_le_mul_of_nonneg_left this (show 0 ≤ 2/√(π*s) by positivity))
lemma KK_anti (h : 0 < s) (l : a ≤ b) : KK s b ≤ KK s a := by
  have : 0 ≤ KD s b := mul_nonneg (by positivity) (intervalIntegral.integral_nonneg zero_le_one fun _ _ => by positivity)
  nlinarith [KK_tan s b a]
end
noncomputable section
open MeasureTheory Filter Topology Function Real
lemma HI.rest (i : Fin 10) {f : Fin 10 → Space → ℝ} {m : Fin 10 → ℝ} (h : ∀ k ≠ i, HI (f k) (m k)) {g : Space → ℝ} {c} (hg : HI g c) :
    HI (fun x : Cfg => g (x i) * ∏ k ∈ Finset.univ.erase i, f k (x k)) (c * ∏ k ∈ Finset.univ.erase i, m k) := by
  refine (HI.prod (f := fun k y => if k = i then g y else f k y) (a := fun k => if k = i then c else m k) fun k => by
    --> k : Fin 10  ⊢ HI (fun y => if k = i then g y else f k y) (if k = i then c else m k)
    split_ifs with e; exacts [hg, h k e]).cg (fun x => ?_) ?_ <;> simp [Finset.prod_ite, Finset.filter_eq', Finset.filter_ne']
lemma HI.two {i j : Fin 10} (n : j ≠ i) {f : Fin 10 → Space → ℝ} {m : Fin 10 → ℝ} (h : ∀ k, HI (f k) (m k)) (ms : ∀ k, Measurable (f k))
    {s c : ℝ} (hs : 0 < s) (P : Space) (hc : HI (fun y => KK s (‖P-y‖^2) * f j y) c) :
    HI (fun x : Cfg => NN s (‖x i-P‖^2) * ‖x i-x j‖⁻¹ * ∏ k ∈ Finset.univ.erase i, f k (x k)) (c * ∏ k ∈ (Finset.univ.erase i).erase j, m k) := by
  have g : HI (fun x : Cfg => NN s (‖x i-P‖^2) * KK s (‖P-x j‖^2) * ∏ k ∈ Finset.univ.erase i, f k (x k)) (c * ∏ k ∈ (Finset.univ.erase i).erase j, m k) :=
    (HI.rest i (f := fun k y => (if k = j then KK s (‖P-y‖^2) else 1) * f k y) (m := fun k => if k = j then c else m k)
      (fun k _ => by split_ifs with e; exact e ▸ hc; simpa using h k) (NN_int hs P)).cg
      (fun x => by rw [Finset.prod_mul_distrib]; simp [n, mul_assoc]) (by simp [Finset.prod_ite, Finset.filter_eq', Finset.filter_ne', n])
  have u : ∀ (x : Cfg) y, ∏ k ∈ Finset.univ.erase i, f k (update x i y k) = ∏ k ∈ Finset.univ.erase i, f k (x k) := fun x y =>
    Finset.prod_congr rfl fun k m => by rw [update_of_ne (Finset.ne_of_mem_erase m)]
  have it : Integrable fun x : Cfg => NN s (‖x i-P‖^2) * ‖x i-x j‖⁻¹ * ∏ k ∈ Finset.univ.erase i, f k (x k) := by
    refine slice_int i (by unfold NN; fun_prop) g.1.norm (fun x => ?_) fun x => ?_ <;> simp only [u, update_self, update_of_ne n]
    --> x : Fin 10 → Space
    --> ⊢ Integrable (fun y => NN s (‖y - P‖ ^ 2) * ‖y - x j‖⁻¹ * ∏ k ∈ Finset.univ.erase i, f k (x k)) volume
    · exact (conv_inv hs _ _).1.mul_const _
    --> x : Fin 10 → Space
    --> ⊢ ∫ (y : Space), ‖NN s (‖y - P‖ ^ 2) * ‖y - x j‖⁻¹ * …‖ = ∫ (y : Space), ‖NN s (‖y - P‖ ^ 2) * KK s (‖P - x j‖ ^ 2) * ∏ k ∈ Finset.univ.erase i, f k (x k)‖
    · simp only [norm_mul, norm_inv, norm_norm, norm_of_nonneg (NN0 _ _), norm_of_nonneg (KK0 _ _), integral_mul_const, (conv_inv hs _ _).2, (NN_int hs _).2, one_mul]
  refine ⟨it, (slice_eq i it g.1 fun x => ?_).trans g.2⟩
  --> x : Fin 10 → Space
  --> ⊢ ∫ (y : Space), NN s (‖update x i y i - P‖ ^ 2) * ‖update x i y i - update x i y j‖⁻¹ * ∏ k ∈ Finset.univ.erase i, f k (update x i y k) = ∫ (y : Space), NN s (‖update x i y i - P‖ ^ 2) * KK s (‖P - update x i y j‖ ^ 2) * ∏ k ∈ Finset.univ.erase i, f k (update x i y k)
  simp only [u, update_self, update_of_ne n, integral_mul_const, (conv_inv hs _ _).2, (NN_int hs _).2, one_mul]
abbrev Pm := Equiv.Perm (Fin 10)
@[irreducible] def pmF : Fintype Pm := Fintype.ofFinite _
attribute [local instance 10000] pmF
def spn (i : Fin 10) : Bool := decide (i.val < 5)
def sg (σ : Pm) : ℝ := if ∀ i, spn (σ i) = spn i then ((Equiv.Perm.sign σ : ℤ) : ℝ) else 0
lemma sg_sw (σ : Pm) {i j} (n : i ≠ j) (s : spn i = spn j) : sg (σ * Equiv.swap i j) = -sg σ := by
  have : (∀ k, spn ((σ * Equiv.swap i j) k) = spn k) ↔ ∀ k, spn (σ k) = spn k :=
    (Equiv.swap i j).forall_congr (by intro k; rw [Equiv.apply_swap_eq_self s]; /-> k : Fin 10  ⊢ spn ((σ * Equiv.swap i j) k) = spn k ↔ spn (σ ((Equiv.swap i j) k)) = spn k -/ rfl)
  unfold sg; rw [if_congr this rfl rfl]; /-> ⊢ (if ∀ (k : Fin 10), spn (σ k) = spn k then ↑↑(Equiv.Perm.sign (σ * Equiv.swap i j)) else 0) = -if ∀ (i : Fin 10), spn (σ i) = spn i then ↑↑(Equiv.Perm.sign σ) else 0 -/ split_ifs <;> simp [n]
lemma sg_sp {σ : Pm} (h : sg σ ≠ 0) (i) : spn (σ i) = spn i := (ite_ne_right_iff.1 h).1 i
def Sl (u : Fin 10 → Fin 10 → ℝ) : ℝ := ∑ σ : Pm, sg σ * ∏ i, u i (σ i)
def ZZ : ℝ := ∑ σ : Pm, sg σ^2
lemma ZZ0 : 0 < ZZ := Finset.sum_pos' (fun _ _ => sq_nonneg _) ⟨1, Finset.mem_univ _, by simp [sg]⟩
lemma pm1 {σ τ : Pm} (i) (h : ∀ k ≠ i, σ k = τ k) : σ = τ := Equiv.ext fun k => by
  --> ⊢ σ k = τ k
  obtain ⟨l, hl⟩ := σ.surjective (τ i)
  --> l : Fin 10;  hl : σ l = τ i
  have := τ.injective (a₁ := l) (a₂ := i); /-> this : τ l = τ i → l = i -/ grind
lemma pm2 {σ τ : Pm} (i j) (h : ∀ k ≠ j, k ≠ i → σ k = τ k) : τ = σ ∨ τ = σ * Equiv.swap i j := by
  obtain ⟨l, hl⟩ := σ.surjective (τ i)
  --> l : Fin 10;  hl : σ l = τ i
  have := τ.injective (a₁ := l) (a₂ := i)
  --> this : τ l = τ i → l = i
  by_cases e : l = i
  --> e : l = i
  · left; refine pm1 j fun k _ => ?_; /-> k : Fin 10;  x✝ : k ≠ j  ⊢ τ k = σ k -/ grind
  --> e : ¬l = i
  · right; refine pm1 j fun k _ => ?_; simp only [Equiv.Perm.mul_apply, Equiv.swap_apply_def]; /-> k : Fin 10;  x✝ : k ≠ j  ⊢ τ k = σ (if k = i then j else if k = j then i else k) -/ grind
def Sli (φ : Fin 10 → Space → ℝ) (u : Fin 10 → Space → ℝ) (i : Fin 10) (x : Cfg) : ℝ := ∑ σ : Pm, sg σ * (u (σ i) (x i) * ∏ k ∈ Finset.univ.erase i, φ (σ k) (x k))
def SD (φ : Fin 10 → Space → ℝ) (x : Cfg) : ℝ := ∑ σ : Pm, sg σ * ∏ k, φ (σ k) (x k)
variable {φ : Fin 10 → Space → ℝ}
lemma SD_i (i x) : SD φ x = Sli φ φ i x := Finset.sum_congr rfl fun σ _ => by rw [Finset.mul_prod_erase _ (fun k => φ (σ k) (x k)) (Finset.mem_univ i)]
lemma HI.sgn (σ τ : Pm) {f : Cfg → ℝ} {c : ℝ} (h : (∀ k, spn (σ k) = spn (τ k)) → HI f c) : HI (fun x => sg σ * sg τ * f x) (sg σ * sg τ * c) := by
  by_cases z : sg σ * sg τ = 0
  --> z : sg σ * sg τ = 0
  · rw [z]; /-> ⊢ HI (fun x => 0 * f x) (0 * c) -/ simp [HI]
  --> z : ¬sg σ * sg τ = 0
  exact (h fun k => by rw [sg_sp (left_ne_zero_of_mul z), sg_sp (right_ne_zero_of_mul z)]).mul _
def ON (φ : Fin 10 → Space → ℝ) : Prop := ∀ a b, spn a = spn b → HI (fun y => φ a y * φ b y) (if a = b then 1 else 0)
lemma ON.one (o : ON φ) (u : Fin 10 → Space → ℝ) (w : Space → ℝ) {m : Fin 10 → Fin 10 → ℝ} (h : ∀ a b, HI (fun y => u a y * u b y * w y) (m a b)) (i) :
    HI (fun x => Sli φ u i x^2 * w (x i)) (∑ σ : Pm, sg σ^2 * m (σ i) (σ i)) := by
  refine (HI.sum fun σ : Pm => HI.sum fun τ : Pm => HI.sgn σ τ fun sp => (HI.rest i (fun k _ => o (σ k) (τ k) (sp k)) (h (σ i) (τ i)))).cg (fun x => ?_) (Finset.sum_congr rfl fun σ _ => ?_)
  --> x : Cfg
  --> ⊢ ∑ i_1, ∑ i_2, sg i_1 * sg i_2 * (u (i_1 i) (x i) * u (i_2 i) (x i) * w (x i) * ∏ k ∈ Finset.univ.erase i, φ (i_1 k) (x k) * φ (i_2 k) (x k)) = Sli φ u i x ^ 2 * w (x i)
  · rw [sq, Sli, Finset.sum_mul_sum]; simp only [Finset.sum_mul, Finset.prod_mul_distrib]
    --> ⊢ ∑ x_1, ∑ x_2, sg x_1 * sg x_2 * (u (x_1 i) (x i) * u (x_2 i) (x i) * w (x i) * ((∏ x_3 ∈ Finset.univ.erase i, φ (x_1 x_3) (x x_3)) * ∏ x_3 ∈ Finset.univ.erase i, φ (x_2 x_3) (x x_3))) = ∑ x_1, ∑ i_1, sg x_1 * (u (x_1 i) (x i) * ∏ k ∈ Finset.univ.erase i, φ (x_1 k) (x k)) * (sg i_1 * (u (i_1 i) (x i) * ∏ k ∈ Finset.univ.erase i, φ (i_1 k) (x k))) * w (x i)
    exact Finset.sum_congr rfl fun _ _ => Finset.sum_congr rfl fun _ _ => by ring
  --> σ : Pm;  x✝ : σ ∈ Finset.univ
  --> ⊢ ∑ i_1, sg σ * sg i_1 * (m (σ i) (i_1 i) * ∏ k ∈ Finset.univ.erase i, if σ k = i_1 k then 1 else 0) = sg σ ^ 2 * m (σ i) (σ i)
  · rw [Fintype.sum_eq_single σ fun τ n => by
      --> τ : Pm;  n : τ ≠ σ
      --> ⊢ sg σ * sg τ * (m (σ i) (τ i) * ∏ k ∈ Finset.univ.erase i, if σ k = τ k then 1 else 0) = 0
      rw [Finset.prod_boole, if_neg fun k => n (pm1 i (by simpa using k)).symm]; /-> ⊢ sg σ * sg τ * (m (σ i) (τ i) * 0) = 0 -/ simp]
    --> ⊢ sg σ * sg σ * (m (σ i) (σ i) * ∏ k ∈ Finset.univ.erase i, if σ k = σ k then 1 else 0) = sg σ ^ 2 * m (σ i) (σ i)
    simp [sq]
lemma ON.two (o : ON φ) (ms : ∀ a, Measurable (φ a)) {ι : Type} [Fintype ι] (w : Fin 10 → Fin 10 → ι → ℝ) (s : ι → ℝ) (P : ι → Space) (hs : ∀ m, 0 < s m)
    (e : ∀ a b y, φ a y * φ b y = ∑ m, w a b m * NN (s m) (‖y-P m‖^2)) (J : Fin 10 → Fin 10 → Fin 10 → Fin 10 → ℝ)
    (hJ : ∀ a b c d, J a b c d = ∑ m, w a b m * ∑ l, w c d l * KK (s l+s m) (‖P l-P m‖^2)) (i j) :
    HI (fun x => SD φ x^2 * ‖x i-x j‖⁻¹) (∑ σ : Pm, sg σ^2 * (J (σ i) (σ i) (σ j) (σ j) - if spn (σ i) = spn (σ j) then J (σ i) (σ j) (σ j) (σ i) else 0)) := by
  by_cases n : j = i
  --> n : j = i
  · simp [n, HI]
  --> n : ¬j = i
  have k : ∀ σ τ : Pm, (∀ k, spn (σ k) = spn (τ k)) → HI (fun x : Cfg => (∏ k, φ (σ k) (x k) * φ (τ k) (x k)) * ‖x i-x j‖⁻¹) (J (σ i) (τ i) (σ j) (τ j) * ∏ k ∈ (Finset.univ.erase i).erase j, if σ k = τ k then 1 else 0) := fun σ τ sp => by
    --> σ τ : Pm;  sp : ∀ (k : Fin 10), spn (σ k) = spn (τ k)
    --> ⊢ HI (fun x => (∏ k, φ (σ k) (x k) * φ (τ k) (x k)) * ‖x i - x j‖⁻¹) (J (σ i) (τ i) (σ j) (τ j) * ∏ k ∈ (Finset.univ.erase i).erase j, if σ k = τ k then 1 else 0)
    refine (HI.sum fun m => (HI.two n (fun k => o (σ k) (τ k) (sp k)) (fun k => (ms _).mul (ms _)) (hs m) (P m)
      ((HI.sum fun l => (conv_K (hs l) (hs m) (P l) (P m)).mul (w (σ j) (τ j) l)).cg (fun y => by
        --> m : ι;  y : Space
        --> ⊢ ∑ i, w (σ j) (τ j) i * (NN (s i) (‖y - P i‖ ^ 2) * KK (s m) (‖y - P m‖ ^ 2)) = KK (s m) (‖P m - y‖ ^ 2) * (φ (σ j) y * φ (τ j) y)
        rw [e, Finset.mul_sum, norm_sub_rev (P m)]; exact Finset.sum_congr rfl fun _ _ => by ring) rfl)).mul (w (σ i) (τ i) m)).cg (fun x => ?_) ?_
    --> x : Cfg
    --> ⊢ ∑ i_1, w (σ i) (τ i) i_1 * (NN (s i_1) (‖x i - P i_1‖ ^ 2) * ‖x i - x j‖⁻¹ * ∏ k ∈ Finset.univ.erase i, φ (σ k) (x k) * φ (τ k) (x k)) = …
    · rw [← Finset.mul_prod_erase _ _ (Finset.mem_univ i), e]; simp only [Finset.sum_mul]; /-> ⊢ … = ∑ i_1, (w (σ i) (τ i) i_1 * NN (s i_1) (‖x i - P i_1‖ ^ 2) * ∏ k ∈ Finset.univ.erase i, φ (σ k) (x k) * φ (τ k) (x k)) * ‖x i - x j‖⁻¹ -/ exact Finset.sum_congr rfl fun _ _ => by ring
    --> ⊢ ∑ i_1, w (σ i) (τ i) i_1 * ((∑ i, w (σ j) (τ j) i * KK (s i + s i_1) (‖P i - P i_1‖ ^ 2)) * …) = J (σ i) (τ i) (σ j) (τ j) * ∏ k ∈ (Finset.univ.erase i).erase j, if σ k = τ k then 1 else 0
    · rw [hJ, Finset.sum_mul]; /-> ⊢ … = ∑ i_1, (w (σ i) (τ i) i_1 * ∑ l, w (σ j) (τ j) l * KK (s l + s i_1) (‖P l - P i_1‖ ^ 2)) * … -/ simp only [mul_assoc]
  refine (HI.sum fun σ : Pm => HI.sum fun τ : Pm => HI.sgn σ τ (k σ τ)).cg (fun x => ?_) (Finset.sum_congr rfl fun σ _ => ?_)
  --> x : Cfg
  --> ⊢ ∑ i_1, ∑ i_2, sg i_1 * sg i_2 * ((∏ k, φ (i_1 k) (x k) * φ (i_2 k) (x k)) * ‖x i - x j‖⁻¹) = SD φ x ^ 2 * ‖x i - x j‖⁻¹
  · rw [sq, SD, Finset.sum_mul_sum]; simp only [Finset.sum_mul, Finset.prod_mul_distrib]
    --> ⊢ ∑ x_1, ∑ x_2, sg x_1 * sg x_2 * (((∏ x_3, φ (x_1 x_3) (x x_3)) * ∏ x_3, φ (x_2 x_3) (x x_3)) * ‖x i - x j‖⁻¹) = ∑ x_1, ∑ i_1, (sg x_1 * ∏ k, φ (x_1 k) (x k)) * (sg i_1 * ∏ k, φ (i_1 k) (x k)) * ‖x i - x j‖⁻¹
    exact Finset.sum_congr rfl fun _ _ => Finset.sum_congr rfl fun _ _ => by ring
  --> σ : Pm;  x✝ : σ ∈ Finset.univ
  --> ⊢ ∑ i_1, sg σ * sg i_1 * (J (σ i) (i_1 i) (σ j) (i_1 j) * ∏ k ∈ (Finset.univ.erase i).erase j, if σ k = i_1 k then 1 else 0) = …
  by_cases z : sg σ = 0
  --> z : sg σ = 0
  · simp [z]
  --> z : ¬sg σ = 0
  rw [Fintype.sum_eq_add σ (σ * Equiv.swap i j) (by simp [Ne.symm n]) fun τ n => by
      --> τ : Pm;  n : τ ≠ σ ∧ τ ≠ σ * Equiv.swap i j
      --> ⊢ sg σ * sg τ * (J (σ i) (τ i) (σ j) (τ j) * ∏ k ∈ (Finset.univ.erase i).erase j, if σ k = τ k then 1 else 0) = 0
      rw [Finset.prod_boole, if_neg fun k => not_or.2 n (pm2 i j (by simpa using k))]; /-> ⊢ sg σ * sg τ * (J (σ i) (τ i) (σ j) (τ j) * 0) = 0 -/ simp]
  --> ⊢ sg σ * sg σ * (J (σ i) (σ i) (σ j) (σ j) * ∏ k ∈ (Finset.univ.erase i).erase j, if σ k = σ k then 1 else 0) + sg σ * sg (σ * Equiv.swap i j) * (J (σ i) ((σ * Equiv.swap i j) i) (σ j) ((σ * Equiv.swap i j) j) * ∏ k ∈ (Finset.univ.erase i).erase j, if σ k = (σ * Equiv.swap i j) k then 1 else 0) = …
  rw [Finset.prod_eq_one (by simp), Finset.prod_eq_one (by simp +contextual [Equiv.swap_apply_def]), sg_sp z, sg_sp z]
  --> ⊢ sg σ * sg σ * (J (σ i) (σ i) (σ j) (σ j) * 1) + sg σ * sg (σ * Equiv.swap i j) * (… * 1) = sg σ ^ 2 * (J (σ i) (σ i) (σ j) (σ j) - if spn i = spn j then J (σ i) (σ j) (σ j) (σ i) else 0)
  split_ifs with q
  --> q : spn i = spn j  ⊢ … = sg σ ^ 2 * (J (σ i) (σ i) (σ j) (σ j) - J (σ i) (σ j) (σ j) (σ i))
  · simp [sg_sw σ (Ne.symm n) q]; /-> ⊢ sg σ * sg σ * J (σ i) (σ i) (σ j) (σ j) + -(sg σ * sg σ * J (σ i) (σ j) (σ j) (σ i)) = … -/ ring
  --> q : ¬spn i = spn j  ⊢ … = sg σ ^ 2 * (J (σ i) (σ i) (σ j) (σ j) - 0)
  · have : sg (σ * Equiv.swap i j) = 0 := by by_contra y; /-> y : ¬sg (σ * Equiv.swap i j) = 0  ⊢ False -/ exact q (by simpa [sg_sp z] using sg_sp y j)
    rw [this]; /-> ⊢ … + sg σ * 0 * … = … -/ ring
lemma psum1 (f : Fin 10 → ℝ) : ∑ i, ∑ σ : Pm, sg σ^2 * f (σ i) = ZZ * ∑ a, f a := by
  rw [Finset.sum_comm, ZZ, Finset.sum_mul]; /-> ⊢ ∑ y, ∑ x, sg y ^ 2 * f (y x) = ∑ i, sg i ^ 2 * ∑ a, f a -/ exact Finset.sum_congr rfl fun σ _ => by rw [← Finset.mul_sum, Equiv.sum_comp]
lemma psum2 (f : Fin 10 → Fin 10 → ℝ) : ∑ i, ∑ j, ∑ σ : Pm, sg σ^2 * f (σ i) (σ j) = ZZ * ∑ a, ∑ b, f a b := by
  rw [← psum1]; refine Finset.sum_congr rfl fun i _ => ?_
  --> i : Fin 10;  x✝ : i ∈ Finset.univ
  --> ⊢ ∑ j, ∑ σ, sg σ ^ 2 * f (σ i) (σ j) = ∑ σ, sg σ ^ 2 * ∑ b, f (σ i) b
  rw [Finset.sum_comm]; /-> ⊢ ∑ y, ∑ x, sg y ^ 2 * f (y i) (y x) = ∑ σ, sg σ ^ 2 * ∑ b, f (σ i) b -/ exact Finset.sum_congr rfl fun σ _ => by rw [← Finset.mul_sum, Equiv.sum_comp]
lemma SD_pauli : Pauli 5 (SD φ) := fun i j n s x => by
  --> ⊢ SD φ (x ∘ ⇑(Equiv.swap i j)) = -SD φ x
  simp only [SD, ← Finset.sum_neg_distrib]
  --> ⊢ ∑ σ, sg σ * ∏ k, φ (σ k) ((x ∘ ⇑(Equiv.swap i j)) k) = ∑ x_1, -(sg x_1 * ∏ k, φ (x_1 k) (x k))
  refine Fintype.sum_equiv (Equiv.mulRight (Equiv.swap i j)) _ _ fun σ => ?_
  --> σ : Equiv.Perm (Fin 10)
  --> ⊢ … = -(sg ((Equiv.mulRight (Equiv.swap i j)) σ) * ∏ k, φ (((Equiv.mulRight (Equiv.swap i j)) σ) k) (x k))
  rw [Equiv.coe_mulRight]; simp only
  --> ⊢ … = -(sg (σ * Equiv.swap i j) * ∏ x_1, φ ((σ * Equiv.swap i j) x_1) (x x_1))
  rw [sg_sw σ n (by simp only [spn, s]), neg_mul, neg_neg]
  --> ⊢ sg σ * ∏ k, φ (σ k) ((x ∘ ⇑(Equiv.swap i j)) k) = sg σ * ∏ x_1, φ ((σ * Equiv.swap i j) x_1) (x x_1)
  exact congrArg _ (Fintype.prod_equiv (Equiv.swap i j) _ _ (by simp))
lemma SD_d (d : ∀ a, Differentiable ℝ (φ a)) (i k x) : DD (SD φ) i k x = Sli φ (fun a y => fderiv ℝ (φ a) y (e3 k)) i x := by
  have e : HasFDerivAt (SD φ) _ x := HasFDerivAt.fun_sum (u := .univ) fun (σ : Pm) _ => (HasFDerivAt.finset_prod (u := .univ) fun j _ => (d (σ j) (x j)).hasFDerivAt.comp x (hasFDerivAt_apply j x)).const_mul (sg σ)
  --> e : HasFDerivAt (SD φ) (∑ i, sg i • ∑ i_1, (∏ j ∈ Finset.univ.erase i_1, φ (i j) (x j)) • fderiv ℝ (φ (i i_1)) (x i_1) ∘SL ContinuousLinearMap.proj i_1) x
  rw [DD, e.fderiv, ContinuousLinearMap.sum_apply]; refine Finset.sum_congr rfl fun σ _ => ?_
  --> σ : Pm;  x✝ : σ ∈ Finset.univ
  --> ⊢ (sg σ • ∑ i, (∏ j ∈ Finset.univ.erase i, φ (σ j) (x j)) • fderiv ℝ (φ (σ i)) (x i) ∘SL ContinuousLinearMap.proj i) (ev i k) = sg σ * (… (σ i) (x i) * ∏ k ∈ Finset.univ.erase i, φ (σ k) (x k))
  rw [ContinuousLinearMap.smul_apply, ContinuousLinearMap.sum_apply, Fintype.sum_eq_single i (by simp +contextual [ev])]
  --> ⊢ sg σ • (… • …) (ev i k) = …
  simp [ev, mul_comm]
lemma cutoff {ψ : Cfg → ℝ} (sm : ContDiff ℝ (⊤:ℕ∞) ψ) (p : Pauli 5 ψ) {n T V : ℝ} (n0 : 0 < n) (hn : HI (fun x => ψ x^2) n) (hT : HI (TT ψ) T)
    (hV : HI (fun x => VV x * ψ x^2) V) : NM.NeBot ∧ E0 * n ≤ T/2+V := by
  let b : ContDiffBump (0:Space) := ⟨1, 2, one_pos, one_lt_two⟩
  let B : Cfg → ℝ := fun x => ∏ i, b (x i)
  have tB : Test B := ⟨contDiff_prod fun i _ => b.contDiff.comp (contDiff_apply ℝ Space i), .intro (isCompact_closedBall 0 2) fun x h => by
    --> x : Cfg;  h : x ∉ Metric.closedBall 0 2  ⊢ B x = 0
    rw [mem_closedBall_zero_iff, pi_norm_le_iff_of_nonneg two_pos.le] at h
    --> h : ¬∀ (i : Fin 10), ‖x i‖ ≤ 2
    obtain ⟨i, h⟩ := not_forall.1 h
    --> i : Fin 10;  h : ¬‖x i‖ ≤ 2
    exact Finset.prod_eq_zero (Finset.mem_univ i) (b.zero_of_le_dist (by simpa [b] using (not_le.1 h).le))⟩
  have B0 : B 0 = 1 := Finset.prod_eq_one fun i _ => b.one_of_mem_closedBall (by simp [b])
  have B1 : ∀ x, B x^2 ≤ 1 := fun x => pow_le_one₀ (Finset.prod_nonneg fun _ _ => b.nonneg) (Finset.prod_le_one (fun _ _ => b.nonneg) fun _ _ => b.le_one)
  have tu : ∀ t > (0:ℝ), Test fun x => B (t • x) * ψ x := fun t h => ⟨(tB.sm.comp (contDiff_const_smul t)).mul sm, (tB.cs.comp_smul h.ne').mul_right⟩
  have pu : ∀ t : ℝ, Pauli 5 fun x => B (t • x) * ψ x := fun t i j n s x => by
    --> n0 : 0 < n✝;  hn : HI (fun x => ψ x ^ 2) n✝;  t : ℝ;  i j : Fin 10;  n : i ≠ j;  s : ↑i < 5 ↔ ↑j < 5
    --> x : Fin 10 → Space
    --> ⊢ (fun x => B (t • x) * ψ x) (x ∘ ⇑(Equiv.swap i j)) = -(fun x => B (t • x) * ψ x) x
    simp only [p i j n s, B, Pi.smul_apply, comp_apply, Equiv.prod_comp (Equiv.swap i j) (fun i => b (t • x i)), mul_neg]
  clear_value B
  have cB := tB.c
  --> cB : Continuous B
  constructor
  --> ⊢ NM.NeBot
  · obtain ⟨x, hx⟩ : ∃ x, ψ x ≠ 0 := by by_contra! h; /-> h : ∀ (x : Cfg), ψ x = 0  ⊢ False -/ exact n0.ne (by simpa [h] using hn.2)
    obtain ⟨t, t0, ht⟩ := (ContinuousAt.eventually_ne (g := fun t : ℝ => B (t • x) * ψ x) (x := 0) (y := 0) (by fun_prop) (by simpa [B0])).exists_gt
    --> t : ℝ;  t0 : 0 < t;  ht : B (t • x) * ψ x ≠ 0
    obtain ⟨c, _, s⟩ := (tu t t0).st (pu t) (ne_iff.2 ⟨x, ht⟩)
    --> c : ℝ;  left✝ : c > 0;  s : Mol.IsState fun x => c * (B (t • x) * ψ x)
    refine ((Metric.nhds_basis_ball.comap QQ).inf_principal _).neBot_iff.2 fun {ε} e => ?_
    --> ε : ℝ;  e : 0 < ε  ⊢ (QQ ⁻¹' Metric.ball 0 ε ∩ {ψ | Mol.IsState ψ}).Nonempty
    obtain ⟨_, ⟨u, hu, rfl⟩, l⟩ := Real.lt_sInf_add_pos (s := Mol.energy '' {ψ | Mol.IsState ψ}) ⟨_, _, s, rfl⟩ e
    --> u : (Fin 10 → Space) → ℝ;  hu : u ∈ {ψ | Mol.IsState ψ}
    --> l : Mol.energy u < sInf (Mol.energy '' {ψ | Mol.IsState ψ}) + ε
    change _ < Mol.groundEnergy + ε at l
    --> l : Mol.energy u < Mol.groundEnergy + ε
    exact ⟨u, by simp [abs_of_nonneg (QQ_st hu)]; linarith [energy_eq hu], hu⟩
  --> ⊢ E0 * n ≤ T / 2 + V
  have he : HI (en ψ) (T/2+V-E0*n) := (((hT.mul (1/2)).add hV).add (hn.mul (-E0))).cg (fun x => by unfold en; ring) (by ring)
  choose C hC using fun i k => (tB.der (ev i k)).bc.b
  --> C : Fin 10 → Fin 3 → ℝ;  hC : ∀ (i : Fin 10) (k : Fin 3) (x : Cfg), ‖(fderiv ℝ B x) (ev i k)‖ ≤ C i k
  let M := ∑ i, ∑ k, C i k^2
  have it : ∀ t : ℝ, Integrable fun x => B (t • x)^2 * en ψ x := fun t => he.1.bdd_mul (c := 1) (Continuous.aestronglyMeasurable (by fun_prop)) (.of_forall fun x => by rw [norm_of_nonneg (sq_nonneg _)]; /-> t : ℝ;  x : Cfg  ⊢ B (t • x) ^ 2 ≤ 1 -/ exact B1 _)
  have ct : Continuous fun t : ℝ => ∫ x, B (t • x)^2 * en ψ x := continuous_of_dominated (fun t => (it t).1)
    (fun t => .of_forall fun x => by rw [norm_mul, norm_of_nonneg (sq_nonneg _)]; exact mul_le_of_le_one_left (norm_nonneg _) (B1 _)) he.1.norm (.of_forall fun x => by fun_prop)
  refine sub_nonneg.1 (ge_of_tendsto (x := 𝓝[>] (0:ℝ)) (f := fun t => (∫ x, B (t • x)^2 * en ψ x) + t * (T+M*n))
    (tendsto_nhdsWithin_of_tendsto_nhds (Continuous.tendsto' (ct.add (by fun_prop)) _ _ (by simp [B0, he.2]))) ?_)
  --> ⊢ ∀ᶠ (c : ℝ) in 𝓝[>] 0, 0 ≤ (∫ (x : Cfg), B (c • x) ^ 2 * en ψ x) + c * (T + M * n)
  filter_upwards [Ioo_mem_nhdsGT one_pos] with t ⟨t0, t1⟩
  --> t : ℝ;  t0 : 0 < t;  t1 : t < 1  ⊢ 0 ≤ (∫ (x : Cfg), B (t • x) ^ 2 * en ψ x) + t * (T + M * n)
  have k := HI.add ⟨it t, rfl⟩ ((hT.add (hn.mul M)).mul t)
  --> k : HI (fun x => B (t • x) ^ 2 * en ψ x + t * (TT ψ x + M * ψ x ^ 2)) ((∫ (x : Cfg), B (t • x) ^ 2 * en ψ x) + t * (T + M * n))
  refine (((tu t t0).pos (pu t)).trans (integral_mono (tu t t0).ien k.1 fun x => ?_)).trans_eq k.2
  --> x : Cfg  ⊢ en (fun x => B (t • x) * ψ x) x ≤ B (t • x) ^ 2 * en ψ x + t * (TT ψ x + M * ψ x ^ 2)
  have d : HasFDerivAt (fun x => B (t • x) * ψ x) _ x := ((tB.d (t • x)).hasFDerivAt.comp x ((hasFDerivAt_id x).const_smul t)).mul (sm.differentiable (by simp) x).hasFDerivAt
  --> d : HasFDerivAt (fun x => B (t • x) * ψ x) ((B ∘ HSMul.hSMul t) x • fderiv ℝ ψ x + ψ x • fderiv ℝ B (t • x) ∘SL (t • ContinuousLinearMap.id ℝ Cfg)) x
  have : TT (fun x => B (t • x) * ψ x) x ≤ ∑ i, ∑ k, ((B (t • x)^2+2*t) * DD ψ i k x^2 + 2*t*ψ x^2 * C i k^2) := Finset.sum_le_sum fun i _ => Finset.sum_le_sum fun k _ => by
    --> i : Fin 10;  x✝¹ : i ∈ Finset.univ;  k : Fin 3;  x✝ : k ∈ Finset.univ
    --> ⊢ DD (fun x => B (t • x) * ψ x) i k x ^ 2 ≤ (B (t • x) ^ 2 + 2 * t) * DD ψ i k x ^ 2 + 2 * t * ψ x ^ 2 * C i k ^ 2
    have e : DD (fun x => B (t • x) * ψ x) i k x = B (t • x) * DD ψ i k x + ψ x * (t * DD B i k (t • x)) := by simp [DD, d.fderiv]
    have c : DD B i k (t • x)^2 ≤ C i k^2 := sq_le_sq' (abs_le.1 (hC i k _)).1 (abs_le.1 (hC i k _)).2
    rw [e]
    --> ⊢ (B (t • x) * DD ψ i k x + ψ x * (t * DD B i k (t • x))) ^ 2 ≤ …
    linarith [mul_nonneg t0.le (sq_nonneg (B (t • x) * DD ψ i k x - ψ x * DD B i k (t • x))), mul_nonneg t0.le (sq_nonneg (DD ψ i k x)),
      mul_le_mul_of_nonneg_left (B1 (t • x)) (mul_nonneg t0.le (sq_nonneg (DD ψ i k x))), mul_le_mul_of_nonneg_left c (mul_nonneg t0.le (sq_nonneg (ψ x))),
      mul_le_mul_of_nonneg_left t1.le (mul_nonneg t0.le (sq_nonneg (ψ x * DD B i k (t • x))))]
  simp only [Finset.sum_add_distrib, ← Finset.mul_sum] at this
  --> this : TT (fun x => B (t • x) * ψ x) x ≤ (B (t • x) ^ 2 + 2 * t) * ∑ i, ∑ i_1, DD ψ i i_1 x ^ 2 + 2 * t * ψ x ^ 2 * ∑ i, ∑ i_1, C i i_1 ^ 2
  change _ ≤ _ * TT ψ x + _ * M at this
  --> this : TT (fun x => B (t • x) * ψ x) x ≤ (B (t • x) ^ 2 + 2 * t) * TT ψ x + 2 * t * ψ x ^ 2 * M
  simp only [en]; /-> ⊢ 1 / 2 * TT (fun x => B (t • x) * ψ x) x + (VV x - E0) * (B (t • x) * ψ x) ^ 2 ≤ B (t • x) ^ 2 * (1 / 2 * TT ψ x + (VV x - E0) * ψ x ^ 2) + t * (TT ψ x + M * ψ x ^ 2) -/ linarith
section
variable {ι : Type} [Fintype ι] (s : ι → ℝ) (A : ι → Space) (c : Fin 10 → ι → ℝ)
def gS (m : ι × ι) : ℝ := NN (s m.1+s m.2) (‖A m.1-A m.2‖^2)
def gs (m : ι × ι) : ℝ := s m.1*s m.2/(s m.1+s m.2)
def gP (m : ι × ι) : Space := mid (s m.1) (s m.2) (A m.1) (A m.2)
def gw (a b : Fin 10) (m : ι × ι) : ℝ := c a m.1 * c b m.2 * gS s A m
def gT (k : Fin 3) (m : ι × ι) : ℝ := 4/(s m.1*s m.2) * (gs s m/2 + (gP s A m k - A m.1 k)*(gP s A m k - A m.2 k))
def gJ (a b e d : Fin 10) : ℝ := ∑ m, gw s A c a b m * ∑ l, gw s A c e d l * KK (gs s l+gs s m) (‖gP s A l-gP s A m‖^2)
lemma trial (hs : ∀ m, 0 < s m) (hon : ∀ a b, spn a = spn b → ∑ m, gw s A c a b m = if a = b then 1 else 0) : NM.NeBot ∧
    E0 ≤ (∑ k, ∑ a, ∑ m, gw s A c a a m * gT s A k m)/2 - 6 * (∑ n, ∑ a, ∑ m, gw s A c a a m * KK (gs s m) (‖gP s A m-Rn n‖^2))
      + (∑ a, ∑ b, (gJ s A c a a b b - if spn a = spn b then gJ s A c a b b a else 0))/2 := by
  let φ : Fin 10 → Space → ℝ := fun a y => ∑ m, c a m * NN (s m) (‖y-A m‖^2)
  have p : ∀ m, 0 < gs s m := fun m => div_pos (mul_pos (hs _) (hs _)) (add_pos (hs _) (hs _))
  have sm : ∀ a, ContDiff ℝ (⊤:ℕ∞) (φ a) := fun a => ContDiff.sum fun m _ => contDiff_const.mul ((((contDiff_id.sub contDiff_const).norm_sq ℝ).neg.div_const _).exp.div_const _)
  have e : ∀ a b y, φ a y * φ b y = ∑ m, gw s A c a b m * NN (gs s m) (‖y-gP s A m‖^2) := fun a b y => by
    --> a b : Fin 10;  y : Space  ⊢ φ a y * φ b y = ∑ m, gw s A c a b m * NN (gs s m) (‖y - gP s A m‖ ^ 2)
    simp only [φ, Finset.sum_mul_sum, Fintype.sum_prod_type, gw, gS, gs, gP]
    --> ⊢ ∑ i, ∑ j, c a i * NN (s i) (‖y - A i‖ ^ 2) * (c b j * NN (s j) (‖y - A j‖ ^ 2)) = ∑ x, ∑ x_1, c a x * c b x_1 * NN (s x + s x_1) (‖A x - A x_1‖ ^ 2) * NN (s x * s x_1 / (s x + s x_1)) (‖y - mid (s x) (s x_1) (A x) (A x_1)‖ ^ 2)
    exact Finset.sum_congr rfl fun m _ => Finset.sum_congr rfl fun l _ => by linear_combination c a m * c b l * NN_mul (hs m) (hs l) (A m) (A l) y
  have o : ON φ := fun a b sp => (HI.sum fun m => (NN_int (p m) _).mul _).cg (fun y => (e a b y).symm) (by simp only [mul_one, hon a b sp])
  have d : ∀ a y k, fderiv ℝ (φ a) y (e3 k) = ∑ m, c a m * (-2/s m * (y k-A m k)) * NN (s m) (‖y-A m‖^2) := fun a y k => by
    --> a : Fin 10;  y : Space;  k : Fin 3
    --> ⊢ (fderiv ℝ (φ a) y) (e3 k) = ∑ m, c a m * (-2 / s m * (y.ofLp k - (A m).ofLp k)) * NN (s m) (‖y - A m‖ ^ 2)
    have : HasFDerivAt (φ a) _ y := HasFDerivAt.fun_sum (u := .univ) fun m _ => ((((hasFDerivAt_id y).sub_const (A m)).norm_sq.neg.mul_const (s m)⁻¹).exp.mul_const (√(π*s m)^3)⁻¹).const_mul (c a m)
    --> this : HasFDerivAt (φ a) (∑ i, c a i • (√(π * s i) ^ 3)⁻¹ • rexp ((-fun x => ‖id x - A i‖ ^ 2) y * (s i)⁻¹) • (s i)⁻¹ • -(2 • (innerSL ℝ) (id y - A i) ∘SL ContinuousLinearMap.id ℝ Space)) y
    rw [this.fderiv, ContinuousLinearMap.sum_apply]; refine Finset.sum_congr rfl fun m _ => ?_
    --> m : ι;  x✝ : m ∈ Finset.univ
    --> ⊢ (c a m • (√(π * s m) ^ 3)⁻¹ • rexp ((-fun x => ‖id x - A m‖ ^ 2) y * (s m)⁻¹) • (s m)⁻¹ • -(2 • (innerSL ℝ) (id y - A m) ∘SL ContinuousLinearMap.id ℝ Space)) (e3 k) = …
    simp [NN, EuclideanSpace.inner_single_right, div_eq_mul_inv]; /-> ⊢ c a m * ((√(π * s m) ^ 3)⁻¹ * (rexp (-(‖y - A m‖ ^ 2 * (s m)⁻¹)) * ((s m)⁻¹ * (2 * (y.ofLp k - (A m).ofLp k))))) = c a m * (2 * (s m)⁻¹ * (y.ofLp k - (A m).ofLp k)) * (rexp (-(‖y - A m‖ ^ 2 * (s m)⁻¹)) * (√(π * s m) ^ 3)⁻¹) -/ ring
  have hn := o.one φ (fun _ => 1) (m := fun a b => ∑ m, gw s A c a b m) (fun a b => (HI.sum fun m => (NN_int (p m) (gP s A m)).mul (gw s A c a b m)).cg (fun y => by rw [mul_one, e]) (by simp only [mul_one])) 0
  --> hn : HI (fun x => Sli φ φ 0 x ^ 2 * 1) (∑ σ, sg σ ^ 2 * ∑ m, gw s A c (σ 0) (σ 0) m)
  simp only [← SD_i, mul_one, fun a => hon a a rfl, if_true] at hn
  --> hn : HI (fun x => SD φ x ^ 2) (∑ x, sg x ^ 2)
  have hT := HI.sum fun k => (HI.sum (o.one (fun a y => fderiv ℝ (φ a) y (e3 k)) (fun _ => 1) (m := fun a b => ∑ m, gw s A c a b m * gT s A k m) fun a b =>
    (HI.sum fun m => ((NN_mom (p m) (gP s A m) k (A m.1 k) (A m.2 k)).mul (4/(s m.1*s m.2))).mul (gw s A c a b m)).cg (fun y => by
      --> k : Fin 3;  a b : Fin 10;  y : Space
      --> ⊢ ∑ i, gw s A c a b i * (4 / (s i.1 * s i.2) * ((y.ofLp k - (A i.1).ofLp k) * (y.ofLp k - (A i.2).ofLp k) * NN (gs s i) (‖y - gP s A i‖ ^ 2))) = (fderiv ℝ (φ a) y) (e3 k) * (fderiv ℝ (φ b) y) (e3 k) * 1
      simp only [d, mul_one, Finset.sum_mul_sum, Fintype.sum_prod_type, gw, gS, gs, gP]
      --> ⊢ ∑ x, ∑ x_1, c a x * c b x_1 * NN (s x + s x_1) (‖A x - A x_1‖ ^ 2) * (4 / (s x * s x_1) * ((y.ofLp k - (A x).ofLp k) * (y.ofLp k - (A x_1).ofLp k) * NN (s x * s x_1 / (s x + s x_1)) (‖y - mid (s x) (s x_1) (A x) (A x_1)‖ ^ 2))) = ∑ i, ∑ j, c a i * (-2 / s i * (y.ofLp k - (A i).ofLp k)) * NN (s i) (‖y - A i‖ ^ 2) * (c b j * (-2 / s j * (y.ofLp k - (A j).ofLp k)) * NN (s j) (‖y - A j‖ ^ 2))
      exact Finset.sum_congr rfl fun m _ => Finset.sum_congr rfl fun l _ => by
        --> m : ι;  x✝¹ : m ∈ Finset.univ;  l : ι;  x✝ : l ∈ Finset.univ
        --> ⊢ c a m * c b l * NN (s m + s l) (‖A m - A l‖ ^ 2) * (4 / (s m * s l) * ((y.ofLp k - (A m).ofLp k) * (y.ofLp k - (A l).ofLp k) * NN (s m * s l / (s m + s l)) (‖y - mid (s m) (s l) (A m) (A l)‖ ^ 2))) = c a m * (-2 / s m * (y.ofLp k - (A m).ofLp k)) * NN (s m) (‖y - A m‖ ^ 2) * (c b l * (-2 / s l * (y.ofLp k - (A l).ofLp k)) * NN (s l) (‖y - A l‖ ^ 2))
        linear_combination -c a m * c b l * (4/(s m*s l)) * (y k-A m k) * (y k-A l k) * NN_mul (hs m) (hs l) (A m) (A l) y) rfl)).cg (fun _ => rfl) (psum1 fun a => ∑ m, gw s A c a a m * gT s A k m)
  --> hT : HI (fun x => ∑ i, ∑ i_1, Sli φ (fun a y => (fderiv ℝ (φ a) y) (e3 i)) i_1 x ^ 2 * 1) (∑ i, ZZ * ∑ a, ∑ m, gw s A c a a m * gT s A i m)
  have hN := HI.sum fun n => (HI.sum (o.one φ (fun y => ‖y-Rn n‖⁻¹) (m := fun a b => ∑ m, gw s A c a b m * KK (gs s m) (‖gP s A m-Rn n‖^2)) fun a b =>
    (HI.sum fun m => (conv_inv (p m) (gP s A m) (Rn n)).mul (gw s A c a b m)).cg (fun y => by rw [e]; simp only [Finset.sum_mul, mul_assoc]) rfl)).cg (fun _ => rfl) (psum1 fun a => ∑ m, gw s A c a a m * KK (gs s m) (‖gP s A m-Rn n‖^2))
  --> hN : HI (fun x => ∑ i, ∑ i_1, Sli φ φ i_1 x ^ 2 * ‖x i_1 - Rn i‖⁻¹) (∑ i, ZZ * ∑ a, ∑ m, gw s A c a a m * KK (gs s m) (‖gP s A m - Rn i‖ ^ 2))
  have hE := (HI.sum fun i => HI.sum (o.two (fun a => (sm a).continuous.measurable) _ _ _ p e (gJ s A c) (fun _ _ _ _ => rfl) i)).cg (fun _ => rfl)
    (psum2 fun a b => gJ s A c a a b b - if spn a = spn b then gJ s A c a b b a else 0)
  --> hE : HI (fun x => ∑ i, ∑ i_1, SD φ x ^ 2 * ‖x i - x i_1‖⁻¹) (ZZ * ∑ a, ∑ b, (gJ s A c a a b b - if spn a = spn b then gJ s A c a b b a else 0))
  have := cutoff (ψ := SD φ) (ContDiff.sum fun σ _ => contDiff_const.mul (contDiff_prod fun i _ => (sm _).comp (contDiff_apply ℝ Space i))) SD_pauli ZZ0 hn
    (hT.cg (fun x => by rw [Finset.sum_comm]; simp only [TT, Ti, mul_one, SD_d fun a => (sm a).differentiable (by simp)]) rfl)
    (((hE.mul (1/2)).add (hN.mul (-6))).cg (fun x => by
      --> x : Cfg
      --> ⊢ 1 / 2 * ∑ i, ∑ i_1, SD φ x ^ 2 * ‖x i - x i_1‖⁻¹ + -6 * ∑ i, ∑ i_1, Sli φ φ i_1 x ^ 2 * ‖x i_1 - Rn i‖⁻¹ = VV x * SD φ x ^ 2
      rw [Finset.sum_comm (s := (Finset.univ : Finset Bool))]; simp only [VV, ve, vn, ← SD_i, Finset.sum_add_distrib, ← Finset.mul_sum]; ring) rfl)
  --> this : NM.NeBot ∧ E0 * ZZ ≤ (∑ i, ZZ * ∑ a, ∑ m, gw s A c a a m * gT s A i m) / 2 + (1 / 2 * (ZZ * ∑ a, ∑ b, (gJ s A c a a b b - if spn a = spn b then gJ s A c a b b a else 0)) + -6 * ∑ i, ZZ * ∑ a, ∑ m, gw s A c a a m * KK (gs s m) (‖gP s A m - Rn i‖ ^ 2))
  exact ⟨this.1, le_of_mul_le_mul_left (by have t := this.2; simp only [← Finset.mul_sum _ _ ZZ] at t; linarith) ZZ0⟩
end
end
noncomputable section
open MeasureTheory Filter Topology Function Real
def II (a b : ℝ) (f : ℝ → ℝ) : ℝ := ∫ x in a..b, f x
@[fun_prop] lemma II_cont {E : Type} [TopologicalSpace E] {f : E → ℝ → ℝ} (a b : ℝ) (h : Continuous fun p : E × ℝ => f p.1 p.2) : Continuous fun x => II a b (f x) :=
  intervalIntegral.continuous_parametric_intervalIntegral_of_continuous' h a b
section
variable {a b : ℝ} {f g : ℝ → ℝ}
lemma II_add (h : Continuous f) (k : Continuous g) : II a b (fun x => f x + g x) = II a b f + II a b g := intervalIntegral.integral_add (h.intervalIntegrable _ _) (k.intervalIntegrable _ _)
lemma II_sub (h : Continuous f) (k : Continuous g) : II a b (fun x => f x - g x) = II a b f - II a b g := intervalIntegral.integral_sub (h.intervalIntegrable _ _) (k.intervalIntegrable _ _)
lemma II_mul (c : ℝ) : II a b (fun x => c * f x) = c * II a b f := intervalIntegral.integral_const_mul _ _
lemma II_const (c : ℝ) : II a b (fun _ => c) = (b-a)*c := by simp [II]
lemma II_sum {f : ℕ → ℝ → ℝ} (s : Finset ℕ) (h : ∀ i, Continuous (f i)) : II a b (fun x => ∑ i ∈ s, f i x) = ∑ i ∈ s, II a b (f i) := intervalIntegral.integral_finset_sum fun i _ => (h i).intervalIntegrable _ _
lemma II_mono (l : a ≤ b) (e : ∀ x, a < x → x < b → f x ≤ g x) (h : Continuous f := by fun_prop) (k : Continuous g := by fun_prop) : II a b f ≤ II a b g :=
  intervalIntegral.integral_mono_on_of_le_Ioo l (h.intervalIntegrable _ _) (k.intervalIntegrable _ _) fun x m => e x m.1 m.2
lemma II_ftc (d : ∀ x, HasDerivAt f (g x) x) (k : Continuous g := by fun_prop) : II a b g = f b - f a := intervalIntegral.integral_eq_sub_of_hasDerivAt (fun x _ => d x) (k.intervalIntegrable _ _)
lemma II_ge (l : a ≤ b) (d : ∀ x, a ≤ x → x ≤ b → ∃ v, HasDerivAt f v x ∧ (a < x → x < b → v ≤ g x)) (k : Continuous g := by fun_prop) : f b - f a ≤ II a b g := by
  choose! v d e using d
  --> v : ℝ → ℝ;  d : ∀ (x : ℝ), a ≤ x → x ≤ b → HasDerivAt f (v x) x
  --> e : ∀ (x : ℝ), a ≤ x → x ≤ b → a < x → x < b → v x ≤ g x
  exact intervalIntegral.sub_le_integral_of_hasDeriv_right_of_le l (fun x m => (d x m.1 m.2).continuousAt.continuousWithinAt) (fun x m => (d x m.1.le m.2.le).hasDerivWithinAt) k.integrableOn_Icc fun x m => e x m.1.le m.2.le m.1 m.2
lemma II_swap (a b c d : ℝ) (f : ℝ → ℝ → ℝ) (h : Continuous fun p : ℝ × ℝ => f p.1 p.2 := by fun_prop) : II a b (fun x => II c d fun y => f x y) = II c d fun y => II a b fun x => f x y := by
  simp only [II, intervalIntegral.intervalIntegral_eq_integral_uIoc, smul_eq_mul, integral_const_mul]
  --> ⊢ (if a ≤ b then 1 else -1) * ((if c ≤ d then 1 else -1) * ∫ (a : ℝ) in Set.uIoc a b, ∫ (x : ℝ) in Set.uIoc c d, f a x ∂volume ∂volume) = (if c ≤ d then 1 else -1) * ((if a ≤ b then 1 else -1) * ∫ (a_1 : ℝ) in Set.uIoc c d, ∫ (x : ℝ) in Set.uIoc a b, f x a_1 ∂volume ∂volume)
  rw [mul_left_comm, integral_integral_swap]
  --> ⊢ Integrable (uncurry f) ((volume.restrict (Set.uIoc a b)).prod (volume.restrict (Set.uIoc c d)))
  rw [Measure.prod_restrict]
  --> ⊢ Integrable (uncurry f) ((volume.prod volume).restrict (Set.uIoc a b ×ˢ Set.uIoc c d))
  exact (h.continuousOn.integrableOn_compact (isCompact_uIcc.prod isCompact_uIcc)).mono_set (Set.prod_mono Set.uIoc_subset_uIcc Set.uIoc_subset_uIcc)
lemma II_der (a b : ℝ) (f g : ℝ → ℝ → ℝ) (d : ∀ x y, HasDerivAt (f · y) (g x y) x) (x : ℝ) (h : Continuous fun p : ℝ × ℝ => f p.1 p.2 := by fun_prop) (k : Continuous fun p : ℝ × ℝ => g p.1 p.2 := by fun_prop) :
    HasDerivAt (fun x => II a b (f x)) (II a b (g x)) x := …  -- left out, as it's proved elsewhere
end
macro "ilin" loc:(Lean.Parser.Tactic.location)? : tactic => `(tactic| simp (disch := (intros; fun_prop)) only [II_add, II_sub, II_mul, II_const, II_sum] $[$loc]?)
structure Cell (X m : ℝ → ℝ) (a b s t : ℝ) : Prop where
  d : ∀ x, HasDerivAt X (m x) x
  c : Continuous m
  l : a < b
  st : 0 < s+t
  i : ∀ x, a < x → x < b → 0 < m x ∧ X a < X x ∧ X x < X b ∧ s^2*(X b-X x)+t^2*(X x-X a) ≤ (X b-X a)*m x^2
variable {X m u v : ℝ → ℝ} {a b s t : ℝ}
lemma Cell.h (C : Cell X m a b s t) : 0 < X b - X a := by
  obtain ⟨x, p, q⟩ := exists_between C.l; have := C.i x p q; /-> x : ℝ;  p : a < x;  q : x < b;  this : 0 < m x ∧ X a < X x ∧ X x < X b ∧ s ^ 2 * (X b - X x) + t ^ 2 * (X x - X a) ≤ (X b - X a) * m x ^ 2 -/ linarith [this.2.1, this.2.2.1]
lemma Cell.poin (C : Cell X m a b s t) (d : ∀ x, HasDerivAt u (v x) x) (cv : Continuous v) :
    II a b (fun x => m x*u x^2) - II a b (fun x => m x*u x)^2/(X b-X a) ≤ (X b-X a)^2/(2*(s+t)^2) * II a b fun x => m x*v x^2 := by
  have cu : Continuous u := Differentiable.continuous fun x => (d x).differentiableAt
  have cX : Continuous X := Differentiable.continuous fun x => (C.d x).differentiableAt
  have cm := C.c
  --> cm : Continuous m
  have ci : ∀ f : ℝ → ℝ, Continuous f → Tendsto (fun e => II (a+e) (b-e) f) (𝓝[>] 0) (𝓝 (II a b f)) := fun f h => by
    --> f : ℝ → ℝ;  h : Continuous f  ⊢ Tendsto (fun e => II (a + e) (b - e) f) (𝓝[>] 0) (𝓝 (II a b f))
    have p := intervalIntegral.continuous_primitive (μ := volume) (fun a b => h.intervalIntegrable a b) 0
    --> p : Continuous fun b => ∫ (x : ℝ) in 0..b, f x
    refine tendsto_nhdsWithin_of_tendsto_nhds (Continuous.tendsto' (((p.comp (continuous_sub_left b)).sub (p.comp (continuous_const_add a))).congr fun e =>
      intervalIntegral.integral_interval_sub_left (h.intervalIntegrable _ _) (h.intervalIntegrable _ _)) _ _ (by simp [II]))
  have ch : Tendsto (fun e => X (b-e)-X (a+e)) (𝓝[>] 0) (𝓝 (X b-X a)) := tendsto_nhdsWithin_of_tendsto_nhds (Continuous.tendsto' (by fun_prop) _ _ (by simp))
  refine le_of_tendsto_of_tendsto ((ci _ (by fun_prop)).sub (((ci _ (by fun_prop)).pow 2).div ch C.h.ne')) ((ci _ (by fun_prop)).const_mul _) ?_
  --> ⊢ (fun x => (II (a + x) (b - x) fun x => m x * u x ^ 2) - ((fun x => (II (a + x) (b - x) fun x => m x * u x) ^ 2) / fun e => X (b - e) - X (a + e)) x) ≤ᶠ[𝓝[>] 0] fun x => (X b - X a) ^ 2 / (2 * (s + t) ^ 2) * II (a + x) (b - x) fun x => m x * v x ^ 2
  filter_upwards [Ioo_mem_nhdsGT (half_pos (sub_pos.2 C.l)), ch.eventually_ne C.h.ne'] with e ⟨e0, e1⟩ hne
  --> e : ℝ;  e0 : 0 < e;  e1 : e < (b - a) / 2;  hne : X (b - e) - X (a + e) ≠ 0
  --> ⊢ (II (a + e) (b - e) fun x => m x * u x ^ 2) - … e ≤ (X b - X a) ^ 2 / (2 * (s + t) ^ 2) * II (a + e) (b - e) fun x => m x * v x ^ 2
  simp only [Pi.div_apply]
  --> ⊢ … - (II (a + e) (b - e) fun x => m x * u x) ^ 2 / (X (b - e) - X (a + e)) ≤ …
  obtain ⟨M, hM⟩ : ∃ M, II (a+e) (b-e) (fun x => m x*u x) = M*(X (b-e)-X (a+e)) := ⟨_, (div_mul_cancel₀ _ hne).symm⟩
  let U := fun y => II (a+e) y fun x => m x*u x - M*m x
  have dU : ∀ x, HasDerivAt U (m x*u x-M*m x) x := fun x => (Continuous.integral_hasStrictDerivAt (f := fun x => m x*u x-M*m x) (by fun_prop) _ _).hasDerivAt
  have U0 : U (a+e) = 0 := by simp [U, II]
  have U1 : U (b-e) = 0 := by simp only [U]; ilin; rw [hM, II_ftc C.d]; /-> ⊢ M * (X (b - e) - X (a + e)) - M * (X (b - e) - X (a + e)) = 0 -/ ring
  have k := II_ge (a := a+e) (b := b-e) (f := fun x => 2*U x*(u x-M) - U x^2*(X a+X b-2*X x)/((X x-X a)*(X b-X x)) |> Neg.neg)
    (g := fun x => (X b-X a)^2/(2*(s+t)^2)*(m x*v x^2) - (m x*u x^2 - 2*M*(m x*u x)+M^2*m x)) (by linarith) fun x p q => by
      --> x : ℝ;  p : a + e ≤ x;  q : x ≤ b - e
      --> ⊢ ∃ v_1, HasDerivAt (fun x => -(2 * U x * (u x - M) - U x ^ 2 * (X a + X b - 2 * X x) / ((X x - X a) * (X b - X x)))) v_1 x ∧ (a + e < x → x < b - e → v_1 ≤ (X b - X a) ^ 2 / (2 * (s + t) ^ 2) * (m x * v x ^ 2) - (m x * u x ^ 2 - 2 * M * (m x * u x) + M ^ 2 * m x))
      obtain ⟨m0, p, q, l⟩ := C.i x (by linarith) (by linarith)
      --> m0 : 0 < m x;  p : X a < X x;  q : X x < X b
      --> l : s ^ 2 * (X b - X x) + t ^ 2 * (X x - X a) ≤ (X b - X a) * m x ^ 2
      rw [← sub_pos] at p q
      --> p : 0 < X x - X a;  q : 0 < X b - X x
      have st := C.st
      --> st : 0 < s + t
      refine ⟨m x*((X x-X a)*(X b-X x)/2*(v x/m x)^2 - (u x-M)^2 - (u x-M-U x*(X a+X b-2*X x)/((X x-X a)*(X b-X x)))^2 - 2/((X x-X a)*(X b-X x))*(U x+(X x-X a)*(X b-X x)*v x/m x/2)^2), ?_, fun _ _ => ?_⟩
      --> ⊢ HasDerivAt … (m x * ((X x - X a) * (X b - X x) / 2 * (v x / m x) ^ 2 - (u x - M) ^ 2 - (u x - M - U x * (X a + X b - 2 * X x) / ((X x - X a) * (X b - X x))) ^ 2 - 2 / ((X x - X a) * (X b - X x)) * (U x + (X x - X a) * (X b - X x) * v x / m x / 2) ^ 2)) x
      · exact ((((dU x).const_mul 2).fun_mul ((d x).sub_const M)).fun_sub ((((dU x).fun_pow 2).fun_mul (((C.d x).const_mul 2).const_sub _)).fun_div (((C.d x).sub_const _).fun_mul ((C.d x).const_sub _)) (mul_pos p q).ne')).neg.congr_deriv (by norm_num; field_simp; ring)
      --> x✝¹ : a + e < x;  x✝ : x < b - e
      --> ⊢ m x * ((X x - X a) * (X b - X x) / 2 * (v x / m x) ^ 2 - (u x - M) ^ 2 - (u x - M - U x * (X a + X b - 2 * X x) / ((X x - X a) * (X b - X x))) ^ 2 - 2 / ((X x - X a) * (X b - X x)) * (U x + (X x - X a) * (X b - X x) * v x / m x / 2) ^ 2) ≤ …
      have : (X x-X a)*(X b-X x)/2 ≤ (X b-X a)^2*m x^2/(2*(s+t)^2) := by
        rw [le_div_iff₀ (by positivity)]; /-> ⊢ (X x - X a) * (X b - X x) / 2 * (2 * (s + t) ^ 2) ≤ (X b - X a) ^ 2 * m x ^ 2 -/ linarith [mul_le_mul_of_nonneg_left l C.h.le, sq_nonneg (s*(X b-X x)-t*(X x-X a))]
      calc _ ≤ m x*((X b-X a)^2*m x^2/(2*(s+t)^2)*(v x/m x)^2-(u x-M)^2-0-0) := by
            refine mul_le_mul_of_nonneg_left (sub_le_sub (sub_le_sub (sub_le_sub_right (mul_le_mul_of_nonneg_right this ?_) _) ?_) ?_) m0.le <;> positivity
        _ = _ := by field_simp; /-> ⊢ (X b - X a) ^ 2 * v x ^ 2 - 2 * (s + t) ^ 2 * (u x - M) ^ 2 - 2 * (s + t) ^ 2 * 0 - 2 * (s + t) ^ 2 * 0 = (X b - X a) ^ 2 * v x ^ 2 - 2 * (s + t) ^ 2 * (u x * (u x - 2 * M) + M ^ 2) -/ ring
  --> k : -(2 * U (b - e) * (u (b - e) - M) - U (b - e) ^ 2 * (X a + X b - 2 * X (b - e)) / ((X (b - e) - X a) * (X b - X (b - e)))) - -(2 * U (a + e) * (u (a + e) - M) - U (a + e) ^ 2 * (X a + X b - 2 * X (a + e)) / ((X (a + e) - X a) * (X b - X (a + e)))) ≤ II (a + e) (b - e) fun x => (X b - X a) ^ 2 / (2 * (s + t) ^ 2) * (m x * v x ^ 2) - (m x * u x ^ 2 - 2 * M * (m x * u x) + M ^ 2 * m x)
  simp only [U0, U1] at k; ilin at k; rw [hM, II_ftc C.d] at k
  --> k : -(2 * 0 * (u (b - e) - M) - 0 ^ 2 * (X a + X b - 2 * X (b - e)) / …) - -(2 * 0 * (u (a + e) - M) - 0 ^ 2 * (X a + X b - 2 * X (a + e)) / …) ≤ ((X b - X a) ^ 2 / (2 * (s + t) ^ 2) * II (a + e) (b - e) fun x => m x * v x ^ 2) - ((II (a + e) (b - e) fun x => m x * u x ^ 2) - 2 * M * (M * (X (b - e) - X (a + e))) + M ^ 2 * (X (b - e) - X (a + e)))
  rw [hM, show (M*(X (b-e)-X (a+e)))^2/(X (b-e)-X (a+e)) = M^2*(X (b-e)-X (a+e)) by field_simp]
  --> ⊢ … - M ^ 2 * (X (b - e) - X (a + e)) ≤ …
  norm_num at k; /-> k : … + M ^ 2 * (X (b - e) - X (a + e)) ≤ (X b - X a) ^ 2 / (2 * (s + t) ^ 2) * II (a + e) (b - e) fun x => m x * v x ^ 2 -/ linarith
def zet (a b x : ℝ) : ℝ := (2*x-a-b)/(b-a)
@[fun_prop] lemma zet_c (a b) : Continuous (zet a b) := by unfold zet; fun_prop
lemma zet_b {a b x : ℝ} (p : a < x) (q : x < b) (β : ℝ) : |β * zet a b x| ≤ |β| := by
  rw [abs_mul]; refine mul_le_of_le_one_right (abs_nonneg _) ?_
  --> ⊢ |zet a b x| ≤ 1
  rw [zet, abs_le, le_div_iff₀ (by linarith), div_le_iff₀ (by linarith)]; /-> ⊢ -1 * (b - a) ≤ 2 * x - a - b ∧ 2 * x - a - b ≤ 1 * (b - a) -/ constructor <;> linarith
lemma Cell.fv (C : Cell X m a b s t) (d : ∀ x, HasDerivAt u (v x) x) (cv : Continuous v) {M : ℝ} (hM : II a b (fun x => m x*u x) = M*(X b-X a)) :
    2/(X b-X a)*(s^2*(M-u a)^2+t^2*(u b-M)^2) ≤ II a b fun x => m x*v x^2 := by
  have cu : Continuous u := Differentiable.continuous fun x => (d x).differentiableAt
  have cm := C.c; have h := C.h
  --> cm : Continuous m;  h : 0 < X b - X a
  obtain ⟨y, hy⟩ : ∃ y, y = 2*(M-u a)/(X b-X a)^2 := ⟨_, rfl⟩
  obtain ⟨z, hz⟩ : ∃ z, z = 2*(u b-M)/(X b-X a)^2 := ⟨_, rfl⟩
  have k := II_ge C.l.le (f := fun x => 2*(s^2*y*(X b-X x)+t^2*z*(X x-X a))*u x + (X b-X a)/2*(s^2*y^2*(X b-X x)^2-t^2*z^2*(X x-X a)^2))
    (g := fun x => m x*v x^2+2*(t^2*z-s^2*y)*(m x*u x)) fun x _ _ => by
      --> x : ℝ;  x✝¹ : a ≤ x;  x✝ : x ≤ b
      --> ⊢ ∃ v_1, HasDerivAt (fun x => 2 * (s ^ 2 * y * (X b - X x) + t ^ 2 * z * (X x - X a)) * u x + (X b - X a) / 2 * (s ^ 2 * y ^ 2 * (X b - X x) ^ 2 - t ^ 2 * z ^ 2 * (X x - X a) ^ 2)) v_1 x ∧ (a < x → x < b → v_1 ≤ m x * v x ^ 2 + 2 * (t ^ 2 * z - s ^ 2 * y) * (m x * u x))
      have A := (C.d x).const_sub (X b); have B := (C.d x).sub_const (X a)
      --> A : HasDerivAt (fun x => X b - X x) (-m x) x;  B : HasDerivAt (fun x => X x - X a) (m x) x
      refine ⟨_, ((((A.const_mul _).fun_add (B.const_mul _)).const_mul 2).fun_mul (d x)).fun_add ((((A.fun_pow 2).const_mul _).fun_sub ((B.fun_pow 2).const_mul _)).const_mul _), fun p q => ?_⟩
      --> p : a < x;  q : x < b
      --> ⊢ 2 * (s ^ 2 * y * -m x + t ^ 2 * z * m x) * u x + … * v x + (X b - X a) / 2 * (s ^ 2 * y ^ 2 * (↑2 * (X b - X x) ^ (2 - 1) * -m x) - t ^ 2 * z ^ 2 * (↑2 * (X x - X a) ^ (2 - 1) * m x)) ≤ …
      obtain ⟨m0, p, q, l⟩ := C.i x p q
      --> m0 : 0 < m x;  p : X a < X x;  q : X x < X b
      --> l : s ^ 2 * (X b - X x) + t ^ 2 * (X x - X a) ≤ (X b - X a) * m x ^ 2
      rw [← sub_pos] at p q
      --> p : 0 < X x - X a;  q : 0 < X b - X x
      refine le_of_mul_le_mul_left ?_ m0
      --> ⊢ m x * (… + …) ≤ m x * (m x * v x ^ 2 + …)
      simp only [Nat.cast_ofNat, Nat.add_one_sub_one, pow_one]
      --> ⊢ m x * (… + (X b - X a) / 2 * (s ^ 2 * y ^ 2 * (2 * (X b - X x) * -m x) - t ^ 2 * z ^ 2 * (2 * (X x - X a) * m x))) ≤ …
      linarith only [sq_nonneg (m x*v x-(s^2*y*(X b-X x)+t^2*z*(X x-X a))), mul_le_mul_of_nonneg_left l (show 0 ≤ s^2*y^2*(X b-X x)+t^2*z^2*(X x-X a) by positivity), mul_nonneg (mul_pos p q).le (sq_nonneg (s*t*(y-z)))]
  --> k : 2 * (s ^ 2 * y * (X b - X b) + t ^ 2 * z * (X b - X a)) * u b + (X b - X a) / 2 * (s ^ 2 * y ^ 2 * (X b - X b) ^ 2 - t ^ 2 * z ^ 2 * (X b - X a) ^ 2) - (2 * (s ^ 2 * y * (X b - X a) + t ^ 2 * z * (X a - X a)) * u a + (X b - X a) / 2 * (s ^ 2 * y ^ 2 * (X b - X a) ^ 2 - t ^ 2 * z ^ 2 * (X a - X a) ^ 2)) ≤ II a b fun x => m x * v x ^ 2 + 2 * (t ^ 2 * z - s ^ 2 * y) * (m x * u x)
  ilin at k; rw [hM, ← sub_le_iff_le_add] at k
  --> k : … - 2 * (t ^ 2 * z - s ^ 2 * y) * (M * (X b - X a)) ≤ II a b fun x => m x * v x ^ 2
  refine le_trans (le_of_eq ?_) k
  --> ⊢ … = 2 * (s ^ 2 * y * (X b - X b) + t ^ 2 * z * (X b - X a)) * u b + (X b - X a) / 2 * (s ^ 2 * y ^ 2 * (X b - X b) ^ 2 - t ^ 2 * z ^ 2 * (X b - X a) ^ 2) - (2 * (s ^ 2 * y * (X b - X a) + t ^ 2 * z * (X a - X a)) * u a + (X b - X a) / 2 * (s ^ 2 * y ^ 2 * (X b - X a) ^ 2 - t ^ 2 * z ^ 2 * (X a - X a) ^ 2)) - 2 * (t ^ 2 * z - s ^ 2 * y) * (M * (X b - X a))
  subst hy hz; field_simp; ring
lemma Cell.main (C : Cell X m a b s t) (d : ∀ x, HasDerivAt u (v x) x) (cv : Continuous v) {A k w β τ : ℝ} (M : ℝ) (hM : M = II a b (fun x => m x*u x)/(X b-X a))
    (k0 : 0 ≤ k) (t0 : 0 < τ) (hk : k+(X b-X a)^2/(2*(s+t)^2)*max 0 (|β|+|β|/τ-w) ≤ A) :
    2*k/(X b-X a)*(s^2*(M-u a)^2+t^2*(u b-M)^2)+(X b-X a)*(w-|β| * τ)*M^2 ≤ II a b fun x => m x*(A*v x^2+(w+β*zet (X a) (X b) (X x))*u x^2) := by
  have cu : Continuous u := Differentiable.continuous fun x => (d x).differentiableAt
  have cX : Continuous X := Differentiable.continuous fun x => (C.d x).differentiableAt
  have cm := C.c; have h := C.h
  --> cm : Continuous m;  h : 0 < X b - X a
  replace hM := ((eq_div_iff h.ne').1 hM).symm
  --> hM : (II a b fun x => m x * u x) = M * (X b - X a)
  have l0 := le_max_left 0 (|β|+|β|/τ-w); have l1 := le_max_right 0 (|β|+|β|/τ-w)
  --> l0 : 0 ≤ max 0 (|β| + |β| / τ - w);  l1 : |β| + |β| / τ - w ≤ max 0 (|β| + |β| / τ - w)
  generalize max 0 (|β|+|β|/τ-w) = l at *
  --> l : ℝ;  hk : k + (X b - X a) ^ 2 / (2 * (s + t) ^ 2) * l ≤ A;  l0 : 0 ≤ l;  l1 : |β| + |β| / τ - w ≤ l
  have p := mul_le_mul_of_nonneg_left (C.poin d cv) l0
  --> p : l * ((II a b fun x => m x * u x ^ 2) - (II a b fun x => m x * u x) ^ 2 / (X b - X a)) ≤ l * ((X b - X a) ^ 2 / (2 * (s + t) ^ 2) * II a b fun x => m x * v x ^ 2)
  rw [hM, show (M*(X b-X a))^2/(X b-X a) = M^2*(X b-X a) by field_simp] at p
  --> p : l * ((II a b fun x => m x * u x ^ 2) - M ^ 2 * (X b - X a)) ≤ …
  generalize (X b-X a)^2/(2*(s+t)^2) = e at *
  --> e : ℝ;  hk : k + e * l ≤ A
  --> p : l * ((II a b fun x => m x * u x ^ 2) - M ^ 2 * (X b - X a)) ≤ l * (e * II a b fun x => m x * v x ^ 2)
  have z : II a b (fun x => m x*zet (X a) (X b) (X x)) = 0 := by
    rw [II_ftc (f := fun x => (X x-X a)*(X x-X b)/(X b-X a)) fun x => ((((C.d x).sub_const _).fun_mul ((C.d x).sub_const _)).div_const _).congr_deriv (by unfold zet; ring)]; /-> ⊢ (X b - X a) * (X b - X b) / (X b - X a) - (X a - X a) * (X a - X b) / (X b - X a) = 0 -/ simp
  refine le_trans ?_ (II_mono C.l.le (f := fun x => (k+e*l)*(m x*v x^2) - l*(m x*u x^2)+2*M*(l+w)*(m x*u x)-(l+w+|β| * τ)*M^2*m x+β*M^2*(m x*zet (X a) (X b) (X x))) fun x p q => ?_)
  --> ⊢ … ≤ II a b fun x => (k + e * l) * (m x * v x ^ 2) - l * (m x * u x ^ 2) + 2 * M * (l + w) * (m x * u x) - (l + w + |β| * τ) * M ^ 2 * m x + β * M ^ 2 * (m x * zet (X a) (X b) (X x))
  · ilin; rw [z, hM, II_ftc C.d]; /-> ⊢ … ≤ (((k + e * l) * II a b fun x => m x * v x ^ 2) - l * II a b fun x => m x * u x ^ 2) + 2 * M * (l + w) * (M * (X b - X a)) - (l + w + |β| * τ) * M ^ 2 * (X b - X a) + β * M ^ 2 * 0 -/ linear_combination p + mul_le_mul_of_nonneg_left (C.fv d cv hM) k0
  --> x : ℝ;  p : a < x;  q : x < b
  --> ⊢ (k + e * l) * (m x * v x ^ 2) - l * (m x * u x ^ 2) + 2 * M * (l + w) * (m x * u x) - (l + w + |β| * τ) * M ^ 2 * m x + β * M ^ 2 * (m x * zet (X a) (X b) (X x)) ≤ …
  obtain ⟨m0, p, q, _⟩ := C.i x p q
  --> m0 : 0 < m x;  p : X a < X x;  q : X x < X b
  --> right✝ : s ^ 2 * (X b - X x) + t ^ 2 * (X x - X a) ≤ (X b - X a) * m x ^ 2
  have zb := zet_b p q β
  --> zb : |β * zet (X a) (X b) (X x)| ≤ |β|
  generalize zet (X a) (X b) (X x) = y at *
  --> y : ℝ;  zb : |β * y| ≤ |β|  ⊢ … + β * M ^ 2 * (m x * y) ≤ m x * (A * v x ^ 2 + (w + β * y) * u x ^ 2)
  have a1 : |2*M*(u x-M)| ≤ τ*M^2+(u x-M)^2/τ := by
    rw [add_div' _ _ _ t0.ne', le_div_iff₀ t0]; /-> ⊢ |2 * M * (u x - M)| * τ ≤ τ * M ^ 2 * τ + (u x - M) ^ 2 -/ rcases abs_cases (2*M*(u x-M)) with r|r <;> rw [r.1] <;> linarith only [sq_nonneg (τ*M+(u x-M)), sq_nonneg (τ*M-(u x-M))]
  have a2 := (abs_le.1 ((abs_mul _ _).trans_le (mul_le_mul zb a1 (abs_nonneg _) (abs_nonneg _)))).1
  --> a2 : -(|β| * (τ * M ^ 2 + (u x - M) ^ 2 / τ)) ≤ β * y * (2 * M * (u x - M))
  have a3 := (abs_le.1 zb).1
  --> a3 : -|β| ≤ β * y
  linear_combination m x*a2+m x*(u x-M)^2*(a3+l1)+m x*v x^2*hk
lemma Cell.jen (C : Cell X m a b s t) (cu : Continuous u) : (X b-X a)*(II a b (fun x => m x*u x)/(X b-X a))^2 ≤ II a b fun x => m x*u x^2 := by
  have cm := C.c
  --> cm : Continuous m
  have hM := div_mul_cancel₀ (II a b (fun x => m x*u x)) C.h.ne'
  --> hM : (II a b fun x => m x * u x) / (X b - X a) * (X b - X a) = II a b fun x => m x * u x
  generalize II a b (fun x => m x*u x)/(X b-X a) = M at *
  --> M : ℝ;  hM : M * (X b - X a) = II a b fun x => m x * u x
  --> ⊢ (X b - X a) * M ^ 2 ≤ II a b fun x => m x * u x ^ 2
  refine le_trans ?_ (II_mono C.l.le (f := fun x => 2*M*(m x*u x)-M^2*m x) fun x p q => by linarith [mul_nonneg (C.i x p q).1.le (sq_nonneg (u x-M))])
  --> ⊢ (X b - X a) * M ^ 2 ≤ II a b fun x => 2 * M * (m x * u x) - M ^ 2 * m x
  ilin; rw [← hM, II_ftc C.d]; /-> ⊢ (X b - X a) * M ^ 2 ≤ 2 * M * (M * (X b - X a)) - M ^ 2 * (X b - X a) -/ linarith
lemma wirt (d : ∀ x, HasDerivAt u (v x) x) (cv : Continuous v) (p : u π = u (-π)) (z : II (-π) π u = 0) : II (-π) π (fun x => u x^2) ≤ II (-π) π fun x => v x^2 := by
  have cu : Continuous u := Differentiable.continuous fun x => (d x).differentiableAt
  have l : -π < π := by linarith [pi_pos]
  have P := fun (f : ℝ → ℝ) (c : Continuous f) => hasSum_sq_fourierCoeffOn (f := fun x => (f x : ℂ)) l ((memLp_two_iff_integrable_sq_norm (Continuous.aestronglyMeasurable (by fun_prop))).2 (Continuous.integrableOn_Ioc (by fun_prop)))
  --> P : ∀ (f : ℝ → ℝ), Continuous f → HasSum (fun i => ‖fourierCoeffOn l (fun x => ↑(f x)) i‖ ^ 2) ((π - -π)⁻¹ • ∫ (x : ℝ) in -π..π, ‖↑(f x)‖ ^ 2)
  have := hasSum_le (fun n => ?_) (P u cu) (P v cv)
  --> this : (π - -π)⁻¹ • ∫ (x : ℝ) in -π..π, ‖↑(u x)‖ ^ 2 ≤ (π - -π)⁻¹ • ∫ (x : ℝ) in -π..π, ‖↑(v x)‖ ^ 2
  · simp only [Complex.norm_real, Real.norm_eq_abs, sq_abs, smul_eq_mul] at this
    --> this : (π - -π)⁻¹ * ∫ (x : ℝ) in -π..π, u x ^ 2 ≤ (π - -π)⁻¹ * ∫ (x : ℝ) in -π..π, v x ^ 2
    exact le_of_mul_le_mul_left this (inv_pos.2 (sub_pos.2 l))
  --> n : ℤ  ⊢ ‖fourierCoeffOn l (fun x => ↑(u x)) n‖ ^ 2 ≤ ‖fourierCoeffOn l (fun x => ↑(v x)) n‖ ^ 2
  by_cases e : n = 0
  --> e : n = 0
  · rw [e, fourierCoeffOn_eq_integral]; unfold II at z; /-> z : ∫ (x : ℝ) in -π..π, u x = 0  ⊢ ‖(1 / (π - -π)) • ∫ (x : ℝ) in -π..π, (fourier (-0)) ↑x • ↑(u x)‖ ^ 2 ≤ ‖fourierCoeffOn l (fun x => ↑(v x)) 0‖ ^ 2 -/ simp [intervalIntegral.integral_ofReal, z]
  --> e : ¬n = 0
  rw [fourierCoeffOn_of_hasDerivAt l e (fun x _ => (d x).ofReal_comp) (Continuous.intervalIntegrable (by fun_prop) _ _), p]
  --> ⊢ ‖1 / (-2 * ↑π * Complex.I * ↑n) * ((fourier (-n)) ↑(-π) * (↑(u (-π)) - ↑(u (-π))) - (↑π - ↑(-π)) * …)‖ ^ 2 ≤ ‖fourierCoeffOn l (fun x => ↑(v x)) n‖ ^ 2
  gcongr
  --> ⊢ ‖1 / (-2 * ↑π * Complex.I * ↑n) * ((fourier (-n)) ↑(-π) * (↑(u (-π)) - ↑(u (-π))) - (↑π - ↑(-π)) * fourierCoeffOn l (fun x => ↑(v x)) n)‖ ≤ ‖fourierCoeffOn l (fun x => ↑(v x)) n‖
  have : (1:ℝ) ≤ |(n:ℝ)| := by exact_mod_cast Int.one_le_abs e
  refine le_trans (le_of_eq ?_) (div_le_self (norm_nonneg _) this)
  --> ⊢ … = … / |↑n|
  simp [← two_mul, abs_of_pos pi_pos]; /-> ⊢ |↑n|⁻¹ * (π⁻¹ * 2⁻¹) * (2 * π * …) = ‖fourierCoeffOn l (fun x => ↑(v x)) n‖ / |↑n| -/ field_simp
end
noncomputable section
open MeasureTheory Filter Topology Function Real
open Numerics
variable (H : Facts)
include H
lemma r_0 : rr 0 = 0 := H.2.1.1
lemma r_n : rr nr = 64 := H.2.1.2.1
lemma r_lt {i} (h : i < nr) : rr i < rr (i+1) := H.2.1.2.2.1 i h
lemma x_0 : xx 0 = -1 := H.2.1.2.2.2.1
lemma x_n : xx nx = 1 := H.2.1.2.2.2.2.1
lemma x_lt {j} (h : j < nx) : xx j < xx (j+1) := H.2.1.2.2.2.2.2 j h
omit H in
lemma seq_mono {f : ℕ → ℝ} {n} (h : ∀ i < n, f i < f (i+1)) {i j} (l : i ≤ j) (k : j ≤ n) : f i ≤ f j := by
  induction j, l using Nat.le_induction with
  | base => rfl
  | succ j _ ih => exact (ih (by omega)).trans (h j k).le
omit H in
lemma seq_find (f : ℕ → ℝ) {n x} (p : f 0 ≤ x) (q : x < f n) : ∃ i < n, f i ≤ x ∧ x < f (i+1) := by
  induction n with
  | zero => linarith
  | succ n ih =>
    rcases le_or_gt (f n) x with h|h
    · exact ⟨n, by omega, h, q⟩
    · obtain ⟨i, a, b⟩ := ih h; exact ⟨i, by omega, b⟩
lemma r_le {i j} (l : i ≤ j) (k : j ≤ nr) : rr i ≤ rr j := seq_mono (fun _ => r_lt H) l k
lemma x_le {i j} (l : i ≤ j) (k : j ≤ nx) : xx i ≤ xx j := seq_mono (fun _ => x_lt H) l k
lemma r_nn {i} (k : i ≤ nr) : 0 ≤ rr i := r_0 H ▸ r_le H i.zero_le k
lemma r_64 {i} (k : i ≤ nr) : rr i ≤ 64 := r_n H ▸ r_le H k le_rfl
lemma x_b {j} (k : j ≤ nx) : -1 ≤ xx j ∧ xx j ≤ 1 := ⟨x_0 H ▸ x_le H j.zero_le k, x_n H ▸ x_le H k le_rfl⟩
end
noncomputable section
open MeasureTheory Filter Topology Function Real
open Numerics Finset
def qf (n : ℕ) (M : ℕ → ℕ → ℝ) (x : ℕ → ℝ) : ℝ := ∑ i ∈ range n, ∑ j ∈ range n, x i * M i j * x j
lemma qf_add (n) (M N : ℕ → ℕ → ℝ) (x) : qf n (fun i j => (M : ℕ → ℕ → ℝ) i j + (N : ℕ → ℕ → ℝ) i j) x = qf n M x + qf n N x := by simp only [qf, mul_add, add_mul, sum_add_distrib]
lemma qf_sub (n) (M N : ℕ → ℕ → ℝ) (x) : qf n (fun i j => M i j - N i j) x = qf n M x - qf n N x := by simp only [qf, mul_sub, sub_mul, sum_sub_distrib]
lemma qf_mul (n) (c : ℝ) (M : ℕ → ℕ → ℝ) (x) : qf n (fun i j => c * M i j) x = c * qf n M x := by
  simp only [qf, mul_sum]; exact sum_congr rfl fun _ _ => sum_congr rfl fun _ _ => by ring
lemma qf_gram (n) (s : Finset ℕ) (T : ℕ → ℕ → ℝ) (x) : qf n (fun i j => ∑ a ∈ s, T a i * T a j) x = ∑ a ∈ s, (∑ i ∈ range n, T a i * x i)^2 := by
  simp only [qf, sq, mul_sum, sum_mul]; rw [sum_comm (s := s)]; refine sum_congr rfl fun _ _ => ?_
  --> x✝ : x✝¹ ∈ range n
  --> ⊢ ∑ x_1 ∈ range n, ∑ i ∈ s, x x✝¹ * (T i x✝¹ * T i x_1) * x x_1 = ∑ x_1 ∈ s, ∑ i ∈ range n, T x_1 i * x i * (T x_1 x✝¹ * x x✝¹)
  rw [sum_comm]; /-> ⊢ ∑ y ∈ s, ∑ x_1 ∈ range n, x x✝¹ * (T y x✝¹ * T y x_1) * x x_1 = … -/ exact sum_congr rfl fun _ _ => sum_congr rfl fun _ _ => by ring
lemma sum_blk {n o k : ℕ} (h : o+k ≤ n) (f : ℕ → ℝ) : ∑ p ∈ range n, (if o ≤ p ∧ p < o+k then f p else 0) = ∑ p ∈ range k, f (o+p) := by
  rw [← sum_filter, show (range n).filter (fun p => o ≤ p ∧ p < o+k) = Ico o (o+k) by ext; simp; omega, sum_Ico_eq_sum_range]; simp
lemma qf_blk {n : ℕ} (o k : ℕ) (M : ℕ → ℕ → ℝ) {x : ℕ → ℝ} {y : ℕ → ℝ} (e : ∀ p < k, x (o+p) = y p) (h : o+k ≤ n) :
    qf n (fun p q => if o ≤ p ∧ p < o+k then (if o ≤ q ∧ q < o+k then M (p-o) (q-o) else 0) else 0) x = qf k M y := by
  simp only [qf, mul_ite, ite_mul, mul_zero, zero_mul, sum_ite_irrel, sum_const_zero, sum_blk h]
  --> ⊢ ∑ p ∈ range k, ∑ p_1 ∈ range k, x (o + p) * M (o + p - o) (o + p_1 - o) * x (o + p_1) = ∑ i ∈ range k, ∑ j ∈ range k, y i * M i j * y j
  exact sum_congr rfl fun p a => sum_congr rfl fun q b => by simp [e _ (mem_range.1 a), e _ (mem_range.1 b)]
lemma sum_dl {n a b} (p : a < n) (q : b < n) (x : ℕ → ℝ) : ∑ i ∈ range n, dl a b i * x i = x a - x b := by simp [dl, sub_mul, p, q]
lemma cc_eq (i e j) : cc i e j = if j = 0 then 0 else cq e i (j-1)*cp e i j/(cq e i (j-1)+cp e i j) := by
  by_cases h : j = nx
  --> h : j = nx
  · simp [cc, h, cp]
  --> h : ¬j = nx
  · simp only [cc, h, or_false]
def cV (e : ℕ) (U : ℕ → ℝ) (l : ℕ) : ℝ := ∑ j ∈ range nx, Vb e l j * U j
def cat (n : ℕ) (x y : ℕ → ℝ) (p : ℕ) : ℝ := if p < n then x p else y (p-n)
def tt (j : ℕ) : ℝ := arccos (-xx j)
def av (j : ℕ) (u : ℝ → ℝ) : ℝ := II (tt j) (tt (j+1)) (fun t => sin t*u t)/(xx (j+1)-xx j)
def CI (i j : ℕ) (f : ℝ → ℝ → ℝ) : ℝ := II (tt j) (tt (j+1)) fun t => sin t * II (rr i) (rr (i+1)) fun r => f r t
def Wc (e i j : ℕ) (r t : ℝ) : ℝ := we e i j + bee e i j * zet (xx j) (xx (j+1)) (-cos t) + al i j * zet (rr i) (rr (i+1)) r
variable (H : Facts) {e i j : ℕ}
include H
lemma bessel (he : e < 2) (U V : ℕ → ℝ) : ∑ l ∈ range (nL e), (cV e U l-cV e V l)^2 ≤ ∑ j ∈ range nx, (xx (j+1)-xx j)*(U j-V j)^2 := by
  have : 0 ≤ qf _ _ _ := H.2.2.2.2.2.2.2.2.1 e he fun j => U j-V j
  --> this : 0 ≤ qf nx (fun j l => (if l = j then xx (j + 1) - xx j else 0) - ∑ a ∈ range (nL e), Vb e a j * Vb e a l) fun i => U i - V i
  rw [qf_sub, qf_gram, sub_nonneg] at this
  --> this : ∑ a ∈ range (nL e), (∑ i ∈ range nx, Vb e a i * (U i - V i)) ^ 2 ≤ qf nx (fun j l => if l = j then xx (j + 1) - xx j else 0) fun i => U i - V i
  refine le_trans (by simp only [cV, mul_sub, sum_sub_distrib, le_rfl]) (this.trans_eq (sum_congr rfl fun j m => ?_))
  --> j : ℕ;  m : j ∈ range nx
  --> ⊢ ∑ j_1 ∈ range nx, (fun i => U i - V i) j * (fun j l => if l = j then xx (j + 1) - xx j else 0) j j_1 * (fun i => U i - V i) j_1 = …
  simp [mem_range.1 m]; /-> ⊢ (U j - V j) * (xx (j + 1) - xx j) * (U j - V j) = (xx (j + 1) - xx j) * (U j - V j) ^ 2 -/ ring
lemma angular (he : e < 2) (hi : i < nr) (U n : ℕ → ℝ) : qf (nL e) (Mm e i) (cV e U) ≤ ∑ j ∈ range nx, (cp e i j*(U j-n j)^2+cq e i j*(n (j+1)-U j)^2+cw e i j*U j^2) := by
  have : 0 ≤ qf _ _ _ := H.2.2.2.2.2.2.2.1 e he i hi (cat nx U (cV e U))
  --> this : 0 ≤ qf (nx + nL e) (fun p q => ((if 0 ≤ p ∧ p < 0 + nx then if 0 ≤ q ∧ q < 0 + nx then tri e i (p - 0) (q - 0) else 0 else 0) - if nx ≤ p ∧ p < nx + nL e then if nx ≤ q ∧ q < nx + nL e then Mm e i (p - nx) (q - nx) else 0 else 0) + Pen e p q) (cat nx U (cV e U))
  unfold Pen at this
  --> this : 0 ≤ qf (nx + nL e) (fun p q => … + 1000000000000000000000000 * ∑ a ∈ range (nL e), lk e a p * lk e a q) (cat nx U (cV e U))
  rw [qf_add, qf_sub, qf_blk 0 nx (tri e i) (y := U) (by simp +contextual [cat]) (by omega), qf_blk nx (nL e) (Mm e i) (y := cV e U) (by simp [cat]) le_rfl, qf_mul, qf_gram, sum_eq_zero fun a m => by
    --> this : 0 ≤ qf nx (tri e i) U - qf (nL e) (Mm e i) (cV e U) + 1000000000000000000000000 * ∑ a ∈ range (nL e), (∑ i ∈ range (nx + nL e), lk e a i * cat nx U (cV e U) i) ^ 2
    --> a : ℕ;  m : a ∈ range (nL e)  ⊢ (∑ i ∈ range (nx + nL e), lk e a i * cat nx U (cV e U) i) ^ 2 = 0
    simp only [lk, sub_mul, sum_sub_distrib, ite_mul, zero_mul]
    --> ⊢ ((∑ x ∈ range (nx + nL e), if x = nx + a then 1 * cat nx U (cV e U) x else 0) - ∑ x ∈ range (nx + nL e), if 0 ≤ x ∧ x < 0 + nx then Vb e a (x - 0) * cat nx U (cV e U) x else 0) ^ 2 = 0
    rw [sum_blk (by omega), sum_congr (s₁ := range nx) rfl (g := fun j => Vb e a j*U j) (by simp +contextual [cat])]
    --> ⊢ (… - ∑ j ∈ range nx, Vb e a j * U j) ^ 2 = 0
    simp [mem_range.1 m, cat, cV], mul_zero, add_zero, sub_nonneg] at this
  --> this : qf (nL e) (Mm e i) (cV e U) ≤ qf nx (tri e i) U
  refine this.trans ?_
  --> ⊢ qf nx (tri e i) U ≤ …
  have k0 : ∀ j < nx, 0 ≤ 2*ka e i j/(xx (j+1)-xx j) := fun j h => div_nonneg (mul_nonneg two_pos.le (H.2.2.2.2.2.2.1.2.2.2.2 e he i hi j h).1) (sub_pos.2 (x_lt H h)).le
  have p0 : ∀ j, 0 ≤ cp e i j := fun j => by unfold cp; split_ifs with h; /-> j : ℕ;  h : j < nx  ⊢ 0 ≤ 2 * ka e i j / (xx (j + 1) - xx j) * √(1 - xx j ^ 2) ^ 2 -/ exacts [mul_nonneg (k0 j h) (sq_nonneg _), le_rfl]
  let R := fun j => cc i e j*(U j^2-2*U j*U (j-1))-cp e i j*(U j-n j)^2
  have r : 0 ≤ ∑ j ∈ range nx, (R (j+1)-R j) := by
    rw [sum_range_sub]; /-> ⊢ 0 ≤ R nx - R 0 -/ simpa [R, cc_eq, show cp e i nx = 0 by simp [cp]] using mul_nonneg (p0 0) (sq_nonneg (U 0-n 0))
  refine (le_add_of_nonneg_right r).trans ?_
  --> ⊢ qf nx (tri e i) U + ∑ j ∈ range nx, (R (j + 1) - R j) ≤ …
  rw [qf, ← sum_add_distrib]; refine sum_le_sum fun j m => ?_
  --> j : ℕ;  m : j ∈ range nx
  --> ⊢ ∑ j_1 ∈ range nx, U j * tri e i j j_1 * U j_1 + (R (j + 1) - R j) ≤ … + cw e i j * U j ^ 2
  have m := mem_range.1 m
  --> m : j < nx
  have q0 : 0 ≤ cq e i j := mul_nonneg (k0 j m) (sq_nonneg _)
  have p0 := p0 (j+1)
  --> p0 : 0 ≤ cp e i (j + 1)
  have : cc i e (j+1)*(U (j+1)-U j)^2 ≤ cq e i j*(n (j+1)-U j)^2+cp e i (j+1)*(U (j+1)-n (j+1))^2 := by
    rw [cc_eq, if_neg (by omega), Nat.add_sub_cancel, div_mul_eq_mul_div]
    --> ⊢ cq e i j * cp e i (j + 1) * (U (j + 1) - U j) ^ 2 / (cq e i j + cp e i (j + 1)) ≤ …
    exact div_le_of_le_mul₀ (by positivity) (by positivity) (by linarith [sq_nonneg (cq e i j*(n (j+1)-U j)-cp e i (j+1)*(U (j+1)-n (j+1)))])
  simp only [tri, mul_sub, sub_mul, sum_sub_distrib, mul_ite, ite_mul, mul_zero, zero_mul, sum_ite_eq', mem_range, m, show j-1 < nx by omega, if_true, R, Nat.add_sub_cancel]
  --> ⊢ U j * (cw e i j + cc i e j + cc i e (j + 1)) * U j - U j * (2 * cc i e j) * U (j - 1) + (cc i e (j + 1) * U (j + 1) ^ 2 - cc i e (j + 1) * (2 * U (j + 1) * U j) - cp e i (j + 1) * (U (j + 1) - n (j + 1)) ^ 2 - (cc i e j * U j ^ 2 - cc i e j * (2 * U j * U (j - 1)) - cp e i j * (U j - n j) ^ 2)) ≤ …
  linarith
lemma ricc (he : e < 2) (hi : i < nr) (a b c s : ℕ → ℝ) :
    qf (nN e) (Pp e (i+1)) (cat (nL e) b fun k => s k+∑ l ∈ range (nL e), Fc i k l*c l) - qf (nN e) (Pp e i) (cat (nL e) a s) ≤
    (rr (i+1)-rr i)*qf (nL e) (Mm e i) c+2*kr i/(rr (i+1)-rr i)*(∑ l ∈ range (nL e), (c l-a l)^2+∑ l ∈ range (nL e), (b l-c l)^2) := by
  obtain ⟨x, x0, x1, x2⟩ : ∃ x : ℕ → ℝ, (∀ p < nN e, x p = cat (nL e) a s p) ∧ (∀ p < nN e, x (nN e+p) = cat (nL e) b (fun k => s k+∑ l ∈ range (nL e), Fc i k l*c l) p) ∧ ∀ p, x (2*nN e+p) = c p := by
    generalize cat (nL e) a s = A; generalize cat (nL e) b _ = B
    --> A B : ℕ → ℝ
    --> ⊢ ∃ x, (∀ p < nN e, x p = A p) ∧ (∀ p < nN e, x (nN e + p) = B p) ∧ ∀ (p : ℕ), x (2 * nN e + p) = c p
    exact ⟨cat (nN e) A (cat (nN e) B c), by simp +contextual [cat, two_mul, add_assoc]⟩
  have N : nN e = nL e+nK e := rfl
  have : 0 ≤ qf _ _ _ := H.2.2.2.2.2.2.2.2.2.1 e he i hi x
  rw [qf_add, qf_add, qf_add, qf_sub, qf_mul, qf_mul, qf_mul, qf_gram, qf_blk 0 (nN e) (Pp e i) (y := cat (nL e) a s) (by simpa using x0) (by omega), qf_blk (nN e) (nN e) (Pp e (i+1)) x1 (by omega), qf_blk (2*nN e) (nL e) (Mm e i) (fun p _ => x2 p) le_rfl, sum_eq_zero (s := range (nK e)) fun k m => by
    --> this : 0 ≤ qf (nN e) (Pp e i) (cat (nL e) a s) - qf (nN e) (Pp e (i + 1)) (cat (nL e) b fun k => s k + ∑ l ∈ range (nL e), Fc i k l * c l) + (rr (i + 1) - rr i) * qf (nL e) (Mm e i) c + 2 * kr i / (rr (i + 1) - rr i) * qf (2 * nN e + nL e) (Kin e) x + 1000000000000000000 * ∑ a ∈ range (nK e), (∑ i_1 ∈ range (2 * nN e + nL e), con e i a i_1 * x i_1) ^ 2
    --> k : ℕ;  m : k ∈ range (nK e)  ⊢ (∑ i_1 ∈ range (2 * nN e + nL e), con e i k i_1 * x i_1) ^ 2 = 0
    have m := mem_range.1 m
    --> m : k < nK e
    simp only [con, sub_mul, sum_sub_distrib, ite_mul, zero_mul]
    --> ⊢ (∑ x_1 ∈ range (2 * nN e + nL e), dl (nN e + (nL e + k)) (nL e + k) x_1 * x x_1 - ∑ x_1 ∈ range (2 * nN e + nL e), if 2 * nN e ≤ x_1 ∧ x_1 < 2 * nN e + nL e then Fc i k (x_1 - 2 * nN e) * x x_1 else 0) ^ 2 = 0
    rw [sum_blk le_rfl, sum_dl (by omega) (by omega), x1 _ (by omega), x0 (nL e+k) (by omega)]; simp [x2, cat]] at this
  --> this : 0 ≤ qf (nN e) (Pp e i) (cat (nL e) a s) - qf (nN e) (Pp e (i + 1)) (cat (nL e) b fun k => s k + ∑ l ∈ range (nL e), Fc i k l * c l) + (rr (i + 1) - rr i) * qf (nL e) (Mm e i) c + 2 * kr i / (rr (i + 1) - rr i) * qf (2 * nN e + nL e) (Kin e) x + 1000000000000000000 * 0
  have k : qf (2*nN e+nL e) (Kin e) x = ∑ l ∈ range (nL e), (c l-a l)^2+∑ l ∈ range (nL e), (b l-c l)^2 := by
    unfold Kin; rw [qf_add, qf_gram, qf_gram]
    --> ⊢ ∑ a ∈ range (nL e), (∑ i ∈ range (2 * nN e + nL e), dl (2 * nN e + a) a i * x i) ^ 2 + ∑ a ∈ range (nL e), (∑ i ∈ range (2 * nN e + nL e), dl (nN e + a) (2 * nN e + a) i * x i) ^ 2 = …
    congr 1 <;> refine sum_congr rfl fun l m => ?_ <;> have m := mem_range.1 m <;> rw [sum_dl (by omega) (by omega)] <;> simp [x2, x1 l (by omega), x0 l (by omega), cat, m]
  rw [k] at this; /-> this : 0 ≤ … + 2 * kr i / (rr (i + 1) - rr i) * (∑ l ∈ range (nL e), (c l - a l) ^ 2 + ∑ l ∈ range (nL e), (b l - c l) ^ 2) + 1000000000000000000 * 0 -/ linarith
lemma tt_cos (h : j ≤ nx) : -cos (tt j) = xx j := by have := x_b H h; /-> this : -1 ≤ xx j ∧ xx j ≤ 1 -/ rw [tt, cos_arccos, neg_neg] <;> linarith [this.1, this.2]
lemma tt_lt (h : j < nx) : tt j < tt (j+1) := arccos_lt_arccos (neg_le_neg (x_b H h).2) (neg_lt_neg (x_lt H h)) (by linarith [(x_b H h.le).1])
lemma tt_in (h : j < nx) {t} (p : tt j < t) (q : t < tt (j+1)) : 0 < sin t ∧ xx j < -cos t ∧ -cos t < xx (j+1) := by
  have a : 0 ≤ tt j := arccos_nonneg _
  have b : tt (j+1) ≤ π := arccos_le_pi _
  rw [← tt_cos H h.le, ← tt_cos H (j := j+1) h]
  --> ⊢ 0 < sin t ∧ -cos (tt j) < -cos t ∧ -cos t < -cos (tt (j + 1))
  refine ⟨sin_pos_of_pos_of_lt_pi ?_ ?_, neg_lt_neg (cos_lt_cos_of_nonneg_of_le_pi a ?_ p), neg_lt_neg (cos_lt_cos_of_nonneg_of_le_pi ?_ b q)⟩ <;> linarith
lemma tcell (h : j < nx) : Cell (fun t => -cos t) sin (tt j) (tt (j+1)) √(1-xx j^2) √(1-xx (j+1)^2) := by
  refine ⟨fun t => (hasDerivAt_cos t).neg.congr_deriv (neg_neg _), continuous_sin, tt_lt H h, (H.2.2.2.2.2.2.1.2.2.2.1 j h).2.2, fun t p q => ?_⟩
  --> t : ℝ;  p : tt j < t;  q : t < tt (j + 1)
  --> ⊢ 0 < sin t ∧ -cos (tt j) < -cos t ∧ -cos t < -cos (tt (j + 1)) ∧ √(1 - xx j ^ 2) ^ 2 * (-cos (tt (j + 1)) - -cos t) + √(1 - xx (j + 1) ^ 2) ^ 2 * (-cos t - -cos (tt j)) ≤ (-cos (tt (j + 1)) - -cos (tt j)) * sin t ^ 2
  obtain ⟨s, p, q⟩ := tt_in H h p q
  --> s : 0 < sin t;  p : xx j < -cos t;  q : -cos t < xx (j + 1)
  have a := x_b H h.le; have b := x_b H (j := j+1) h
  --> a : -1 ≤ xx j ∧ xx j ≤ 1;  b : -1 ≤ xx (j + 1) ∧ xx (j + 1) ≤ 1
  rw [tt_cos H h.le, tt_cos H (j := j+1) h, sq_sqrt (by nlinarith only [a.1, a.2]), sq_sqrt (by nlinarith only [b.1, b.2]), sin_sq]
  --> ⊢ 0 < sin t ∧ xx j < -cos t ∧ -cos t < xx (j + 1) ∧ (1 - xx j ^ 2) * (xx (j + 1) - -cos t) + (1 - xx (j + 1) ^ 2) * (-cos t - xx j) ≤ (xx (j + 1) - xx j) * (1 - cos t ^ 2)
  exact ⟨s, p, q, by linarith [mul_pos (mul_pos (sub_pos.2 p) (sub_pos.2 q)) (sub_pos.2 (p.trans q))]⟩
omit H in
lemma av_sub {f g : ℝ → ℝ} (a : Continuous f) (b : Continuous g) : av j (fun t => f t-g t) = av j f-av j g := by
  simp only [av, mul_sub]; ilin; /-> ⊢ ((II (tt j) (tt (j + 1)) fun x => sin x * f x) - II (tt j) (tt (j + 1)) fun x => sin x * g x) / (xx (j + 1) - xx j) = (II (tt j) (tt (j + 1)) fun t => sin t * f t) / (xx (j + 1) - xx j) - (II (tt j) (tt (j + 1)) fun t => sin t * g t) / (xx (j + 1) - xx j) -/ ring
variable {u ur ut : ℝ → ℝ → ℝ} (cu : Continuous ↿u) (cr : Continuous ↿ur) (ct : Continuous ↿ut)
  (dr : ∀ r t, HasDerivAt (u · t) (ur r t) r) (dt : ∀ r t, HasDerivAt (u r) (ut r t) t)
include cu cr ct dr dt
lemma cell2 (he : e < 2) (hi : i < nr) (hj : j < nx) (M : ℝ → ℝ) (hM : ∀ t, M t = II (rr i) (rr (i+1)) (fun r => u r t)/(rr (i+1)-rr i)) :
    (rr (i+1)-rr i)*(cp e i j*(av j M-M (tt j))^2+cq e i j*(M (tt (j+1))-av j M)^2+cw e i j*av j M^2)
    +2*kr i/(rr (i+1)-rr i)*((xx (j+1)-xx j)*(av j M-av j (u (rr i)))^2+(xx (j+1)-xx j)*(av j (u (rr (i+1)))-av j M)^2) ≤
    CI i j fun r t => rr i^2*Br i*ur r t^2+Wc e i j r t*u r t^2+Bt i*ut r t^2 := by
  have cM : Continuous M := by rw [funext hM]; /-> ⊢ Continuous fun x => (II (rr i) (rr (i + 1)) fun r => u r x) / (rr (i + 1) - rr i) -/ fun_prop
  let N := fun t => II (rr i) (rr (i+1)) (fun r => ut r t)/(rr (i+1)-rr i)
  have cN : Continuous N := by simp only [N]; /-> ⊢ Continuous fun t => (II (rr i) (rr (i + 1)) fun r => ut r t) / (rr (i + 1) - rr i) -/ fun_prop
  have dM : ∀ t, HasDerivAt M (N t) t := fun t => by rw [funext hM]; /-> t : ℝ  ⊢ HasDerivAt (fun x => (II (rr i) (rr (i + 1)) fun r => u r x) / (rr (i + 1) - rr i)) (N t) t -/ exact (II_der _ _ (fun t r => u r t) (fun t r => ut r t) (fun t r => dt r t) t).div_const _
  have R : Cell (fun r => r) (fun _ => 1) (rr i) (rr (i+1)) 1 1 := ⟨hasDerivAt_id, continuous_const, r_lt H hi, by norm_num, fun x p q => ⟨one_pos, p, q, by linarith⟩⟩
  --> R : Cell (fun r => r) (fun x => 1) (rr i) (rr (i + 1)) 1 1
  have T := tcell H hj
  --> T : Cell (fun t => -cos t) sin (tt j) (tt (j + 1)) √(1 - xx j ^ 2) √(1 - xx (j + 1) ^ 2)
  have h := sub_pos.2 (r_lt H hi)
  --> h : 0 < rr (i + 1) - rr i
  obtain ⟨-, -, f1, f2, f3⟩ := H.2.2.2.2.2.2.1
  --> f1 : ∀ i < nr, 0 ≤ kr i ∧ 0 < tr i
  --> f2 : ∀ j < nx, 0 < ta j ∧ |m1 j| < m0 j ∧ 0 < √(1 - xx j ^ 2) + √(1 - xx (j + 1) ^ 2)
  --> f3 : ∀ e < 2, ∀ i < nr, ∀ j < nx, 0 ≤ ka e i j ∧ kr i + loss (rr (i + 1) - rr i) 2 (we e i j - |bee e i j|) (al i j) (tr i) ≤ rr i ^ 2 * Br i
  obtain ⟨k0, t0⟩ := f1 i hi; obtain ⟨t1, mm, -⟩ := f2 j hj; obtain ⟨k1, k2⟩ := f3 e he i hi j hj
  --> k0 : 0 ≤ kr i;  t0 : 0 < tr i;  t1 : 0 < ta j;  mm : |m1 j| < m0 j;  k1 : 0 ≤ ka e i j
  --> k2 : kr i + loss (rr (i + 1) - rr i) 2 (we e i j - |bee e i j|) (al i j) (tr i) ≤ rr i ^ 2 * Br i
  have m0p := (abs_nonneg _).trans_lt mm
  --> m0p : 0 < m0 j
  have a := T.main dM cN (A := Bt i) (w := wr e i j) (β := bee e i j) (τ := if e = 0 then ta j else ta j+|m1 j|/m0 j) _ rfl k1 (by split_ifs <;> positivity)
  have b := T.jen (u := fun t => M t-u (rr i) t) (by fun_prop)
  --> b : (-cos (tt (j + 1)) - -cos (tt j)) * ((II (tt j) (tt (j + 1)) fun x => sin x * (M x - u (rr i) x)) / (-cos (tt (j + 1)) - -cos (tt j))) ^ 2 ≤ II (tt j) (tt (j + 1)) fun x => sin x * (M x - u (rr i) x) ^ 2
  have c := T.jen (u := fun t => u (rr (i+1)) t-M t) (by fun_prop)
  --> c : (-cos (tt (j + 1)) - -cos (tt j)) * ((II (tt j) (tt (j + 1)) fun x => sin x * (u (rr (i + 1)) x - M x)) / (-cos (tt (j + 1)) - -cos (tt j))) ^ 2 ≤ II (tt j) (tt (j + 1)) fun x => sin x * (u (rr (i + 1)) x - M x) ^ 2
  simp only [tt_cos H hj.le, tt_cos H (j := j+1) hj] at a b c
  --> b : (xx (j + 1) - xx j) * (… / (xx (j + 1) - xx j)) ^ 2 ≤ …
  --> c : (xx (j + 1) - xx j) * (… / (xx (j + 1) - xx j)) ^ 2 ≤ …
  replace a := a (by simp [ka, loss])
  rw [← av] at a; rw [← av, av_sub (by fun_prop) (by fun_prop)] at b c
  --> b : (xx (j + 1) - xx j) * (av j M - av j (u (rr i))) ^ 2 ≤ …
  --> c : (xx (j + 1) - xx j) * (av j (u (rr (i + 1))) - av j M) ^ 2 ≤ …
  --> a : 2 * ka e i j / (xx (j + 1) - xx j) * (√(1 - xx j ^ 2) ^ 2 * (av j M - M (tt j)) ^ 2 + √(1 - xx (j + 1) ^ 2) ^ 2 * (M (tt (j + 1)) - av j M) ^ 2) + (xx (j + 1) - xx j) * (wr e i j - |bee e i j| * if e = 0 then ta j else ta j + |m1 j| / m0 j) * av j M ^ 2 ≤ II (tt j) (tt (j + 1)) fun x => sin x * (Bt i * N x ^ 2 + (wr e i j + bee e i j * zet (xx j) (xx (j + 1)) (-cos x)) * M x ^ 2)
  have z : 0 ≤ 2*kr i/(rr (i+1)-rr i) := by positivity
  unfold CI Wc
  --> ⊢ … ≤ II (tt j) (tt (j + 1)) fun t => sin t * II (rr i) (rr (i + 1)) fun r => (fun r t => rr i ^ 2 * Br i * ur r t ^ 2 + (we e i j + bee e i j * zet (xx j) (xx (j + 1)) (-cos t) + al i j * zet (rr i) (rr (i + 1)) r) * u r t ^ 2 + Bt i * ut r t ^ 2) r t
  refine le_trans ?_ (II_mono T.l.le (f := fun t => (rr (i+1)-rr i)*(sin t*(Bt i*N t^2+(wr e i j+bee e i j*zet (xx j) (xx (j+1)) (-cos t))*M t^2))
    +2*kr i/(rr (i+1)-rr i)*(sin t*(M t-u (rr i) t)^2+sin t*(u (rr (i+1)) t-M t)^2)) fun t p q => ?_)
  --> ⊢ … ≤ II (tt j) (tt (j + 1)) fun t => (rr (i + 1) - rr i) * (sin t * (Bt i * N t ^ 2 + (wr e i j + …) * M t ^ 2)) + 2 * kr i / (rr (i + 1) - rr i) * (sin t * (M t - u (rr i) t) ^ 2 + sin t * (u (rr (i + 1)) t - M t) ^ 2)
  · clear hM; clear_value N
    rw [II_add (by fun_prop) (by fun_prop), II_mul, II_mul, II_add (by fun_prop) (by fun_prop), cp, if_pos hj, cq, cw]
    exact add_le_add (mul_le_mul_of_nonneg_left (le_trans (le_of_eq (by ring)) a) h.le) (mul_le_mul_of_nonneg_left (add_le_add b c) z)
  --> t : ℝ;  p : tt j < t;  q : t < tt (j + 1)
  --> ⊢ (rr (i + 1) - rr i) * (sin t * (Bt i * N t ^ 2 + (wr e i j + …) * M t ^ 2)) + 2 * kr i / (rr (i + 1) - rr i) * (sin t * (M t - u (rr i) t) ^ 2 + sin t * (u (rr (i + 1)) t - M t) ^ 2) ≤ sin t * II (rr i) (rr (i + 1)) fun r => (fun r t => rr i ^ 2 * Br i * ur r t ^ 2 + (we e i j + bee e i j * zet (xx j) (xx (j + 1)) (-cos t) + al i j * zet (rr i) (rr (i + 1)) r) * u r t ^ 2 + Bt i * ut r t ^ 2) r t
  obtain ⟨s, p, q⟩ := tt_in H hj p q
  --> s : 0 < sin t;  p : xx j < -cos t;  q : -cos t < xx (j + 1)
  have a := R.main (dr · t) (by fun_prop) (A := rr i^2*Br i) (w := we e i j+bee e i j*zet (xx j) (xx (j+1)) (-cos t)) (β := al i j) (M t) (by simp [hM]) k0 t0 (le_trans (by
    --> ⊢ kr i + (rr (i + 1) - rr i) ^ 2 / (2 * (1 + 1) ^ 2) * max 0 (|al i j| + |al i j| / tr i - (we e i j + …)) ≤ kr i + loss (rr (i + 1) - rr i) 2 (we e i j - |bee e i j|) (al i j) (tr i)
    rw [loss, one_add_one_eq_two]; gcongr; linarith [(abs_le.1 (zet_b p q (bee e i j))).1]) k2)
  --> a : 2 * kr i / (rr (i + 1) - rr i) * (1 ^ 2 * (M t - u (rr i) t) ^ 2 + 1 ^ 2 * (u (rr (i + 1)) t - M t) ^ 2) + (rr (i + 1) - rr i) * (we e i j + bee e i j * zet (xx j) (xx (j + 1)) (-cos t) - |al i j| * tr i) * M t ^ 2 ≤ II (rr i) (rr (i + 1)) fun x => 1 * (rr i ^ 2 * Br i * ur x t ^ 2 + (we e i j + bee e i j * zet (xx j) (xx (j + 1)) (-cos t) + al i j * zet (rr i) (rr (i + 1)) x) * u x t ^ 2)
  have b := mul_le_mul_of_nonneg_left (R.jen (u := fun r => ut r t) (by fun_prop)) (H.2.2.2.1 i hi).2.2.2.2.2.2.2.2.2.1
  --> b : Bt i * ((rr (i + 1) - rr i) * ((II (rr i) (rr (i + 1)) fun x => 1 * ut x t) / (rr (i + 1) - rr i)) ^ 2) ≤ Bt i * II (rr i) (rr (i + 1)) fun x => 1 * ut x t ^ 2
  simp only [one_mul] at a b
  --> a : … ≤ II (rr i) (rr (i + 1)) fun x => rr i ^ 2 * Br i * ur x t ^ 2 + …
  --> b : Bt i * ((rr (i + 1) - rr i) * ((II (rr i) (rr (i + 1)) fun x => ut x t) / (rr (i + 1) - rr i)) ^ 2) ≤ Bt i * II (rr i) (rr (i + 1)) fun x => ut x t ^ 2
  rw [II_add (by fun_prop) (by fun_prop), II_mul]
  --> ⊢ … ≤ sin t * ((II (rr i) (rr (i + 1)) fun r => …) + Bt i * II (rr i) (rr (i + 1)) fun r => ut r t ^ 2)
  exact le_trans (le_of_eq (by simp only [wr, N]; ring)) (mul_le_mul_of_nonneg_left (add_le_add a b) s.le)
lemma form2 (he : e < 2) : 0 ≤ (∑ i ∈ range nr, ∑ j ∈ range nx, CI i j fun r t => rr i^2*Br i*ur r t^2+Wc e i j r t*u r t^2+Bt i*ut r t^2) +
    ∑ k ∈ range (nK e), (∑ i ∈ range nr, ∑ j ∈ range nx, (∑ l ∈ range (nL e), Fc i k l*Vb e l j)*(CI i j u/(rr (i+1)-rr i)/(xx (j+1)-xx j)))^2 := by
  let M := fun i t => II (rr i) (rr (i+1)) (fun r => u r t)/(rr (i+1)-rr i)
  let s := fun n k => ∑ i ∈ range n, ∑ l ∈ range (nL e), Fc i k l*cV e (av · (M i)) l
  let y : ℕ → ℕ → ℝ := fun i => if i = 0 then 0 else cV e (av · (u (rr i)))
  let P := fun i => qf (nN e) (Pp e i) (cat (nL e) (y i) (s i))
  refine le_trans ?_ (add_le_add (sum_le_sum (f := fun i => P (i+1)-P i) fun i m => ?_) le_rfl)
  --> ⊢ 0 ≤ ∑ i ∈ range nr, (P (i + 1) - P i) + …
  · have a : ∀ i j, CI i j u/(rr (i+1)-rr i)/(xx (j+1)-xx j) = av j (M i) := fun i j => by
      --> i j : ℕ  ⊢ CI i j u / (rr (i + 1) - rr i) / (xx (j + 1) - xx j) = av j (M i)
      simp only [CI, av, M, ← mul_div_assoc, II, intervalIntegral.integral_div]
    have b : ∀ k, ∑ i ∈ range nr, ∑ j ∈ range nx, (∑ l ∈ range (nL e), Fc i k l*Vb e l j)*av j (M i) = s nr k := fun k => sum_congr rfl fun i _ => by
      --> k i : ℕ;  x✝ : i ∈ range nr
      --> ⊢ ∑ j ∈ range nx, … * av j (M i) = ∑ l ∈ range (nL e), Fc i k l * cV e (fun x => av x (M i)) l
      simp only [cV, sum_mul, mul_sum, mul_assoc]; /-> ⊢ ∑ x ∈ range nx, ∑ x_1 ∈ range (nL e), Fc i k x_1 * (Vb e x_1 x * av x (M i)) = ∑ x ∈ range (nL e), ∑ i_1 ∈ range nx, Fc i k x * (Vb e x i_1 * av i_1 (M i)) -/ exact sum_comm
    have c : P nr = ∑ p ∈ range (nL e+nK e), if nL e ≤ p ∧ p < nL e+nK e then -s nr (p-nL e)^2 else 0 := sum_congr rfl fun p m => by
      --> p : ℕ;  m : p ∈ range (nL e + nK e)
      --> ⊢ ∑ j ∈ range (nN e), cat (nL e) (y nr) (s nr) p * Pp e nr p j * cat (nL e) (y nr) (s nr) j = if nL e ≤ p ∧ p < nL e + nK e then -s nr (p - nL e) ^ 2 else 0
      have m := mem_range.1 m
      --> m : p < nL e + nK e
      rw [sum_congr rfl fun q n => by rw [H.2.2.2.2.2.2.2.2.2.2.1 e he p m q (mem_range.1 n)]]
      --> ⊢ ∑ q ∈ range (nN e), (cat (nL e) (y nr) (s nr) p * if q = p then if p < nL e then 0 else -1 else 0) * cat (nL e) (y nr) (s nr) q = …
      rcases lt_or_ge p (nL e) with l|l
      --> l : p < nL e
      · simp [l, l.not_ge]
      --> l : nL e ≤ p
      · simp only [mul_ite, ite_mul, mul_zero, zero_mul, sum_ite_eq']; /-> ⊢ (if p ∈ range (nN e) then if p < nL e then 0 else cat (nL e) (y nr) (s nr) p * -1 * cat (nL e) (y nr) (s nr) p else 0) = … -/ simp [l, l.not_gt, nN, m, cat, sq]
    rw [sum_range_sub, c, sum_blk le_rfl, show P 0 = 0 by simp [P, y, s, qf, cat]]; /-> ⊢ 0 ≤ ∑ p ∈ range (nK e), -s nr (nL e + p - nL e) ^ 2 - 0 + … -/ simp [a, b]
  --> i : ℕ;  m : i ∈ range nr  ⊢ P (i + 1) - P i ≤ …
  have hi := mem_range.1 m
  --> hi : i < nr
  have h := sub_pos.2 (r_lt H hi)
  --> h : 0 < rr (i + 1) - rr i
  refine le_trans ?_ (sum_le_sum fun j n => cell2 H cu cr ct dr dt he hi (mem_range.1 n) (M i) fun _ => rfl)
  --> ⊢ P (i + 1) - P i ≤ ∑ i_1 ∈ range nx, ((rr (i + 1) - rr i) * (cp e i i_1 * (av i_1 (M i) - M i (tt i_1)) ^ 2 + cq e i i_1 * (M i (tt (i_1 + 1)) - av i_1 (M i)) ^ 2 + cw e i i_1 * av i_1 (M i) ^ 2) + 2 * kr i / (rr (i + 1) - rr i) * ((xx (i_1 + 1) - xx i_1) * (av i_1 (M i) - av i_1 (u (rr i))) ^ 2 + (xx (i_1 + 1) - xx i_1) * (av i_1 (u (rr (i + 1))) - av i_1 (M i)) ^ 2))
  rw [sum_add_distrib, ← mul_sum, ← mul_sum]
  --> ⊢ P (i + 1) - P i ≤ (rr (i + 1) - rr i) * ∑ i_1 ∈ range nx, … + 2 * kr i / (rr (i + 1) - rr i) * ∑ i_1 ∈ range nx, …
  refine le_trans (le_of_eq (by simp only [P, s, sum_range_succ])) ((ricc H he hi (y i) (y (i+1)) (cV e (av · (M i))) (s i)).trans (add_le_add (mul_le_mul_of_nonneg_left (angular H he hi _ fun j => M i (tt j)) h.le) ?_))
  --> ⊢ 2 * kr i / (rr (i + 1) - rr i) * (∑ l ∈ range (nL e), (cV e (fun x => av x (M i)) l - y i l) ^ 2 + ∑ l ∈ range (nL e), (y (i + 1) l - cV e (fun x => av x (M i)) l) ^ 2) ≤ …
  by_cases z : i = 0
  --> z : i = 0
  · simp [z, H.2.2.2.2.2.2.1.1]
  --> z : ¬i = 0
  have := (H.2.2.2.2.2.2.1.2.2.1 i hi).1
  --> this : 0 ≤ kr i
  simp only [y, if_neg z, if_neg (Nat.add_one_ne_zero i), sum_add_distrib]
  --> ⊢ 2 * kr i / (rr (i + 1) - rr i) * (∑ x ∈ range (nL e), (cV e (fun x => av x (M i)) x - cV e (fun x => av x (u (rr i))) x) ^ 2 + ∑ x ∈ range (nL e), (cV e (fun x => av x (u (rr (i + 1)))) x - cV e (fun x => av x (M i)) x) ^ 2) ≤ 2 * kr i / (rr (i + 1) - rr i) * (∑ x ∈ range nx, (xx (x + 1) - xx x) * (av x (M i) - av x (u (rr i))) ^ 2 + ∑ x ∈ range nx, (xx (x + 1) - xx x) * (av x (u (rr (i + 1))) - av x (M i)) ^ 2)
  exact mul_le_mul_of_nonneg_left (add_le_add (bessel H he _ _) (bessel H he _ _)) (by positivity)
end
noncomputable section
open MeasureTheory Filter Topology Function Real
open Numerics
lemma kk_eq (s D) : kk s D = KK s D := by
  unfold kk; split_ifs with h
  swap; /-> h : ¬(12345e-16 < D ∧ 0 < s)  ⊢ 2 / √(π * s) * boys 0 (D / s) = KK s D -/ simp [KK, boys]
  --> h : 12345e-16 < D ∧ 0 < s  ⊢ erf √(D / s) / √D = KK s D
  have d : 0 < D := by linarith [h.1]
  have p := h.2
  --> p : 0 < s
  have := intervalIntegral.integral_comp_mul_left (a := 0) (b := 1) (fun u => exp (-u^2)) (sqrt_pos.2 (div_pos d p)).ne'
  --> this : ∫ (x : ℝ) in 0..1, rexp (-(√(D / s) * x) ^ 2) = (√(D / s))⁻¹ • ∫ (x : ℝ) in √(D / s) * 0..√(D / s) * 1, rexp (-x ^ 2)
  simp only [mul_pow, sq_sqrt (div_pos d p).le, ← neg_mul, mul_zero, mul_one, smul_eq_mul] at this
  --> this : ∫ (x : ℝ) in 0..1, rexp (-(D / s) * x ^ 2) = (√(D / s))⁻¹ * ∫ (x : ℝ) in 0..√(D / s), rexp (-x ^ 2)
  rw [KK, this, erf, sqrt_mul pi_pos.le, sqrt_div d.le]; field_simp
lemma KK_b (s D) : KK s D = 2/√π*boys 0 (D/s)/√s := by simp [KK, boys, sqrt_mul pi_pos.le]; /-> ⊢ 2 / (√π * √s) * ∫ (t : ℝ) in 0..1, rexp (-(D / s * t ^ 2)) = (2 / √π * ∫ (t : ℝ) in 0..1, rexp (-(D / s * t ^ 2))) / √s -/ ring
lemma b_tan (x y) : 2/√π*boys 0 x-2/√π*boys 1 x*(y-x) ≤ 2/√π*boys 0 y := by simpa [KK, KD, boys] using KK_tan 1 x y
lemma kup_ok (s D) : KK s D ≤ kup s D := by
  rw [KK_b, kup]; refine div_le_div_of_nonneg_right ?_ (sqrt_nonneg _)
  --> ⊢ 2 / √π * boys 0 (D / s) ≤ chord (seek 8192 0 (D / s)) (D / s)
  generalize seek 8192 0 (D/s) = k; generalize D/s = x
  --> k : ℕ;  x : ℝ  ⊢ 2 / √π * boys 0 x ≤ chord k x
  unfold chord; split_ifs with h
  swap; /-> h : ¬(bX k ≤ x ∧ x < bX (k + 1))  ⊢ 2 / √π * boys 0 x ≤ 2 / √π * boys 0 x -/ rfl
  --> h : bX k ≤ x ∧ x < bX (k + 1)
  --> ⊢ 2 / √π * boys 0 x ≤ bF k 0 + (bF (k + 1) 0 - bF k 0) * (x - bX k) / (bX (k + 1) - bX k)
  rw [← sub_le_iff_le_add', le_div_iff₀ (by linarith [h.1, h.2])]; unfold bF
  --> ⊢ (2 / √π * boys 0 x - 2 / √π * boys 0 (bX k)) * (bX (k + 1) - bX k) ≤ (2 / √π * boys 0 (bX (k + 1)) - 2 / √π * boys 0 (bX k)) * (x - bX k)
  linear_combination mul_le_mul_of_nonneg_left (b_tan x (bX k)) (sub_pos.2 h.2).le+mul_le_mul_of_nonneg_left (b_tan x (bX (k+1))) (sub_nonneg.2 h.1)
lemma klo_ok (s D0 D : ℝ) : klo s D0-kd s D0*(D-D0) ≤ KK s D := by
  rw [KK_b, klo, kd]; generalize seek 8192 0 (D0/s) = k
  --> k : ℕ  ⊢ tang k (D0 / s) / √s - bF k 1 / √s / s * (D - D0) ≤ 2 / √π * boys 0 (D / s) / √s
  exact le_trans (le_of_eq (by unfold tang bF; ring)) (div_le_div_of_nonneg_right (b_tan (bX k) (D/s)) (sqrt_nonneg s))
lemma KK_s {s t : ℝ} (h : 0 < s) (l : s ≤ t) (D) : KK t D ≤ KK s D := by
  have e : ∀ s > (0:ℝ), KK s D = 2/√π * ∫ u in (0:ℝ)..(√s)⁻¹, exp (-D*u^2) := fun s h => by
    --> h✝ : 0 < s✝;  l : s✝ ≤ t;  h : s > 0  ⊢ KK s D = 2 / √π * ∫ (u : ℝ) in 0..(√s)⁻¹, rexp (-D * u ^ 2)
    have := intervalIntegral.integral_comp_div (a := 0) (b := 1) (fun u => exp (-D*u^2)) (sqrt_pos.2 h).ne'
    --> this : ∫ (x : ℝ) in 0..1, rexp (-D * (x / √s) ^ 2) = √s • ∫ (x : ℝ) in 0 / √s..1 / √s, rexp (-D * x ^ 2)
    simp only [div_pow, sq_sqrt h.le, zero_div, one_div, smul_eq_mul, show ∀ x : ℝ, -D*(x/s) = -(D/s)*x from fun x => by ring] at this
    --> this : ∫ (x : ℝ) in 0..1, rexp (-(D / s) * x ^ 2) = √s * ∫ (x : ℝ) in 0..(√s)⁻¹, rexp (-D * x ^ 2)
    rw [KK, this, sqrt_mul pi_pos.le, ← mul_assoc]; congr 1; /-> ⊢ 2 / (√π * √s) * √s = 2 / √π -/ field_simp
  rw [e s h, e t (h.trans_le l)]
  --> ⊢ 2 / √π * ∫ (u : ℝ) in 0..(√t)⁻¹, rexp (-D * u ^ 2) ≤ 2 / √π * ∫ (u : ℝ) in 0..(√s)⁻¹, rexp (-D * u ^ 2)
  exact mul_le_mul_of_nonneg_left (intervalIntegral.integral_mono_interval le_rfl (by positivity) (by gcongr) (.of_forall fun _ => (exp_pos _).le) (Continuous.intervalIntegrable (by fun_prop) _ _)) (by positivity)
end
noncomputable section
open MeasureTheory Filter Topology Function Real
open Numerics Finset
def ipS (u v : ℕ → ℝ) : ℝ := ∑ m ∈ range ng, ∑ l ∈ range ng, u m * v l * tS m l
lemma ipS_c (u v) : ipS u v = ipS v u := by
  rw [ipS, sum_comm]; refine sum_congr rfl fun m _ => sum_congr rfl fun l _ => ?_
  --> m : ℕ;  x✝¹ : m ∈ range ng;  l : ℕ;  x✝ : l ∈ range ng  ⊢ u l * v m * tS l m = v m * u l * tS m l
  simp only [tS, add_comm (ts l), sub_sq_comm (tA l _), mul_comm (u l)]
lemma go_l (t a) (h : a ≤ t ∨ t < 5 ∧ 5 ≤ a) : go (t+1) a = go t a := by funext p; rw [go, if_neg (by omega), if_pos (by omega)]; /-> p : ℕ  ⊢ go (t + 1 - 1) a p = go t a p -/ rfl
lemma go_r (t a v) (h : ¬(a ≤ t ∨ t < 5 ∧ 5 ≤ a)) : ipS (go (t+1) a) v = ipS (go t a) v - ipS (go t a) (go t t)/gn t t*ipS (go t t) v := by
  have : ∀ p, go (t+1) a p = go t a p - ipS (go t a) (go t t)/gn t t*go t t p := fun p => by rw [go, if_neg (by omega), if_neg (by omega)]; /-> p : ℕ  ⊢ go (t + 1 - 1) a p - ((∑ m ∈ range ng, ∑ l ∈ range ng, go (t + 1 - 1) a m * go (t + 1 - 1) (t + 1 - 1) l * tS m l) / ∑ m ∈ range ng, ∑ l ∈ range ng, go (t + 1 - 1) (t + 1 - 1) m * go (t + 1 - 1) (t + 1 - 1) l * tS m l) * go (t + 1 - 1) (t + 1 - 1) p = go t a p - ipS (go t a) (go t t) / gn t t * go t t p -/ rfl
  generalize ipS (go t a) (go t t)/gn t t = c at *
  --> c : ℝ;  this : ∀ (p : ℕ), go (t + 1) a p = go t a p - c * go t t p
  --> ⊢ ipS (go (t + 1) a) v = ipS (go t a) v - c * ipS (go t t) v
  simp only [ipS, this, sub_mul, sum_sub_distrib, mul_sum, mul_assoc]
lemma go_o (H : Facts) (t) (h : t < 10) : ∀ a b, b < a → b < t → (a < 5 ↔ b < 5) → ipS (go t a) (go t b) = 0 := by
  induction t with
  --> h : 0 < 10  ⊢ ∀ (a b : ℕ), b < a → b < 0 → (a < 5 ↔ b < 5) → ipS (go 0 a) (go 0 b) = 0
  | zero => simp
  | succ t ih =>
    --> ih : t < 10 → ∀ (a b : ℕ), b < a → b < t → (a < 5 ↔ b < 5) → ipS (go t a) (go t b) = 0
    --> h : t + 1 < 10
    --> ⊢ ∀ (a b : ℕ), b < a → b < t + 1 → (a < 5 ↔ b < 5) → ipS (go (t + 1) a) (go (t + 1) b) = 0
    intro a b l k sp
    --> a b : ℕ;  l : b < a;  k : b < t + 1;  sp : a < 5 ↔ b < 5
    have ih := ih (by omega)
    --> ih : ∀ (a b : ℕ), b < a → b < t → (a < 5 ↔ b < 5) → ipS (go t a) (go t b) = 0
    rw [go_l t b (by omega)]
    --> ⊢ ipS (go (t + 1) a) (go t b) = 0
    by_cases c : a ≤ t ∨ t < 5 ∧ 5 ≤ a
    --> c : a ≤ t ∨ t < 5 ∧ 5 ≤ a
    · rw [go_l t a c, ih a b l (by omega) sp]
    --> c : ¬(a ≤ t ∨ t < 5 ∧ 5 ≤ a)
    rw [go_r t a _ c]
    --> ⊢ ipS (go t a) (go t b) - ipS (go t a) (go t t) / gn t t * ipS (go t t) (go t b) = 0
    by_cases e : b = t
    --> e : b = t
    · subst e; /-> ih✝ : b < 10 → ∀ (a b_1 : ℕ), b_1 < a → b_1 < b → (a < 5 ↔ b_1 < 5) → ipS (go b a) (go b b_1) = 0;  h : b + 1 < 10;  k : b < b + 1;  ih : ∀ (a b_1 : ℕ), b_1 < a → b_1 < b → (a < 5 ↔ b_1 < 5) → ipS (go b a) (go b b_1) = 0;  c : ¬(a ≤ b ∨ b < 5 ∧ 5 ≤ a)  ⊢ ipS (go b a) (go b b) - ipS (go b a) (go b b) / gn b b * ipS (go b b) (go b b) = 0 -/ exact sub_eq_zero.2 (div_mul_cancel₀ _ (H.1.2.1 b (by omega) b (by omega)).ne').symm
    --> e : ¬b = t
    · rw [ih a b l (by omega) sp, ih t b (by omega) (by omega) (by omega)]; /-> ⊢ 0 - ipS (go t a) (go t t) / gn t t * 0 = 0 -/ simp
lemma sw4 {α β : Type} [Fintype α] [Fintype β] (f : α → α → β → β → ℝ) : ∑ a, ∑ b, ∑ m, ∑ l, f a b m l = ∑ m, ∑ l, ∑ a, ∑ b, f a b m l := by
  simpa only [Fintype.sum_prod_type] using sum_comm (s := univ) (t := univ) (f := fun (a : α × α) (m : β × β) => f a.1 a.2 m.1 m.2)
lemma ER_eq (m l p q) : ER (max m l) (min m l) (max p q) (min p q) = kk (tw p q+tw m l) ((tP p q 0-tP m l 0)^2+(tP p q 1-tP m l 1)^2+(tP p q 2-tP m l 2)^2) := by
  have a : ∀ m l, tw (max m l) (min m l) = tw m l := fun m l => by rcases le_total m l with h|h <;> simp [h, tw, add_comm, mul_comm]
  have b : ∀ m l k, tP (max m l) (min m l) k = tP m l k := fun m l k => by rcases le_total m l with h|h <;> simp [h, tP, add_comm]
  rw [ER, if_pos ⟨min_le_max, min_le_max⟩]; /-> ⊢ kk (tw (max p q) (min p q) + tw (max m l) (min m l)) ((tP (max p q) (min p q) 0 - tP (max m l) (min m l) 0) ^ 2 + (tP (max p q) (min p q) 1 - tP (max m l) (min m l) 1) ^ 2 + (tP (max p q) (min p q) 2 - tP (max m l) (min m l) 2) ^ 2) = … -/ simp only [a, b]
lemma upperE (H : Facts) : NM.NeBot ∧ E0 ≤ Eup := by
  let s : Fin ng → ℝ := fun m => ts m
  let A : Fin ng → Space := fun m => WithLp.toLp 2 fun k => tA m k
  let c : Fin 10 → Fin ng → ℝ := fun a m => tc a m
  have e1 : ∀ a b m, gw s A c a b m = tc a m.1*tc b m.2*tS m.1 m.2 := fun a b m => by simp [gw, gS, c, s, A, NN, nsq, tS]
  have e2 : ∀ m, gs s m = tw m.1 m.2 := fun _ => rfl
  have e4 : ∀ m k, gP s A m k = tP m.1 m.2 k := fun m k => by simp [gP, mid, tP, s, A]; /-> m : Fin ng × Fin ng;  k : Fin 3  ⊢ (ts ↑m.1 + ts ↑m.2)⁻¹ * (ts ↑m.2 * tA ↑m.1 ↑k) + (ts ↑m.1 + ts ↑m.2)⁻¹ * (ts ↑m.1 * tA ↑m.2 ↑k) = (ts ↑m.2 * tA ↑m.1 ↑k + ts ↑m.1 * tA ↑m.2 ↑k) / (ts ↑m.1 + ts ↑m.2) -/ ring
  have T := trial s A c (fun m => H.1.1 m m.2) fun a b sp => by
    --> a b : Fin 10;  sp : spn a = spn b  ⊢ ∑ m, gw s A c a b m = if a = b then 1 else 0
    replace sp : a.val < 5 ↔ b.val < 5 := decide_eq_decide.1 sp
    have : ∑ m, gw s A c a b m = ipS (go 9 a) (go 9 b)/(√(gn 9 a)*√(gn 9 b)) := by
      simp only [e1, Fintype.sum_prod_type, ipS, sum_range, sum_div, tc]; /-> ⊢ ∑ x, ∑ x_1, go 9 ↑a ↑x / √(gn 9 ↑a) * (go 9 ↑b ↑x_1 / √(gn 9 ↑b)) * tS ↑x ↑x_1 = ∑ x, ∑ i, go 9 ↑a ↑x * go 9 ↑b ↑i * tS ↑x ↑i / (√(gn 9 ↑a) * √(gn 9 ↑b)) -/ exact sum_congr rfl fun _ _ => sum_congr rfl fun _ _ => by ring
    rw [this]
    --> ⊢ ipS (go 9 ↑a) (go 9 ↑b) / (√(gn 9 ↑a) * √(gn 9 ↑b)) = if a = b then 1 else 0
    rcases lt_trichotomy a b with h|h|h
    --> h : a < b
    · rw [ipS_c, go_o H 9 (by omega) _ _ h (by omega) (by omega)]; /-> ⊢ 0 / (√(gn 9 ↑a) * √(gn 9 ↑b)) = if a = b then 1 else 0 -/ simp [h.ne]
    --> h : a = b
    · have p := H.1.2.1 9 (by omega) b b.2
      --> p : 0 < gn 9 ↑b
      rw [h, if_pos rfl, mul_self_sqrt p.le]; /-> ⊢ ipS (go 9 ↑b) (go 9 ↑b) / gn 9 ↑b = 1 -/ exact div_self p.ne'
    --> h : b < a
    · rw [go_o H 9 (by omega) _ _ h (by omega) (by omega)]; simp [h.ne']
  --> T : NM.NeBot ∧ E0 ≤ (∑ k, ∑ a, ∑ m, gw s A c a a m * gT s A k m) / 2 - 6 * ∑ n, ∑ a, ∑ m, gw s A c a a m * KK (gs s m) (‖gP s A m - Rn n‖ ^ 2) + (∑ a, ∑ b, (gJ s A c a a b b - if spn a = spn b then gJ s A c a b b a else 0)) / 2
  refine ⟨T.1, T.2.trans (le_trans (le_of_eq ?_) H.1.2.2)⟩
  --> ⊢ (∑ k, ∑ a, ∑ m, gw s A c a a m * gT s A k m) / 2 - 6 * ∑ n, ∑ a, ∑ m, gw s A c a a m * KK (gs s m) (‖gP s A m - Rn n‖ ^ 2) + (∑ a, ∑ b, (gJ s A c a a b b - if spn a = spn b then gJ s A c a b b a else 0)) / 2 = tT / 2 - 6 * (tN 1.274 + tN (-1.274)) + tE / 2
  refine congrArg₂ (· + ·/2) (congrArg₂ (·/2 - 6*·) ?_ ?_) ?_
  --> ⊢ ∑ k, ∑ a, ∑ m, gw s A c a a m * gT s A k m = tT
  · simp only [tT, sum_range, Fintype.sum_prod_type, e1, gT, e2, e4]; /-> ⊢ ∑ x, ∑ x_1, ∑ x_2, ∑ x_3, tc ↑x_1 ↑x_2 * tc ↑x_1 ↑x_3 * tS ↑x_2 ↑x_3 * (4 / (s x_2 * s x_3) * (tw ↑x_2 ↑x_3 / 2 + (tP ↑x_2 ↑x_3 ↑x - (A x_2).ofLp x) * (tP ↑x_2 ↑x_3 ↑x - (A x_3).ofLp x))) = ∑ i, ∑ i_1, ∑ i_2, ∑ i_3, tc ↑i_1 ↑i_2 * tc ↑i_1 ↑i_3 * tS ↑i_2 ↑i_3 * (4 / (ts ↑i_2 * ts ↑i_3) * (tw ↑i_2 ↑i_3 / 2 + (tP ↑i_2 ↑i_3 ↑i - tA ↑i_2 ↑i) * (tP ↑i_2 ↑i_3 ↑i - tA ↑i_3 ↑i))) -/ rfl
  --> ⊢ ∑ n, ∑ a, ∑ m, gw s A c a a m * KK (gs s m) (‖gP s A m - Rn n‖ ^ 2) = tN 1.274 + tN (-1.274)
  · simp only [tN, sum_range, Fintype.sum_prod_type, e1, e2, Fintype.sum_bool, nsq, PiLp.sub_apply, e4]; simp [Rn, kk_eq]
  --> ⊢ ∑ a, ∑ b, (gJ s A c a a b b - if spn a = spn b then gJ s A c a b b a else 0) = tE
  have : ∀ a b, gJ s A c a a b b - (if spn a = spn b then gJ s A c a b b a else 0) = ∑ m : Fin ng × Fin ng, ∑ l : Fin ng × Fin ng,
      (tc a m.1*tc a m.2*tc b l.1*tc b l.2 - if spn a = spn b then tc a m.1*tc b m.2*tc b l.1*tc a l.2 else 0)*(tS m.1 m.2*tS l.1 l.2*KK (gs s l+gs s m) (‖gP s A l-gP s A m‖^2)) := fun a b => by
    --> a b : Fin 10
    --> ⊢ … = ∑ m, ∑ l, (tc ↑a ↑m.1 * tc ↑a ↑m.2 * tc ↑b ↑l.1 * tc ↑b ↑l.2 - if spn a = spn b then tc ↑a ↑m.1 * tc ↑b ↑m.2 * tc ↑b ↑l.1 * tc ↑a ↑l.2 else 0) * (tS ↑m.1 ↑m.2 * tS ↑l.1 ↑l.2 * KK (gs s l + gs s m) (‖gP s A l - gP s A m‖ ^ 2))
    split_ifs <;> simp only [gJ, sub_zero, mul_sum, ← sum_sub_distrib, e1] <;> exact sum_congr rfl fun _ _ => sum_congr rfl fun _ _ => by ring
  simp only [this]; rw [sw4]
  --> ⊢ ∑ m, ∑ l, ∑ a, ∑ b, (tc ↑a ↑m.1 * tc ↑a ↑m.2 * tc ↑b ↑l.1 * tc ↑b ↑l.2 - if spn a = spn b then tc ↑a ↑m.1 * tc ↑b ↑m.2 * tc ↑b ↑l.1 * tc ↑a ↑l.2 else 0) * (tS ↑m.1 ↑m.2 * tS ↑l.1 ↑l.2 * KK (gs s l + gs s m) (‖gP s A l - gP s A m‖ ^ 2)) = tE
  simp only [← sum_mul, tE, sum_range, Fintype.sum_prod_type]
  refine sum_congr rfl fun m _ => sum_congr rfl fun l _ => sum_congr rfl fun p _ => sum_congr rfl fun q _ => congrArg₂ _ ?_ (by simp [ER_eq, kk_eq, e2, nsq, e4])
  --> m : Fin ng;  x✝³ : m ∈ univ;  l : Fin ng;  x✝² : l ∈ univ;  p : Fin ng;  x✝¹ : p ∈ univ;  q : Fin ng
  --> x✝ : q ∈ univ
  --> ⊢ ∑ x, ∑ x_1, (tc ↑x ↑m * tc ↑x ↑l * tc ↑x_1 ↑p * tc ↑x_1 ↑q - if spn x = spn x_1 then tc ↑x ↑m * tc ↑x_1 ↑l * tc ↑x_1 ↑p * tc ↑x ↑q else 0) = (du ↑m ↑l + dd ↑m ↑l) * (du ↑p ↑q + dd ↑p ↑q) - du ↑m ↑q * du ↑l ↑p - dd ↑m ↑q * dd ↑l ↑p
  simp [du, dd, sum_range_succ, Fin.sum_univ_succ, spn]; ring
end
noncomputable section
open MeasureTheory Filter Topology Function Real
open Numerics Finset
def sph (r t p : ℝ) : Space := (r*sin t*cos p) • e3 0 + (r*sin t*sin p) • e3 1 + (r*cos t) • e3 2
@[fun_prop] lemma sph_c {E : Type} [TopologicalSpace E] {r t p : E → ℝ} (a : Continuous r) (b : Continuous t) (c : Continuous p) : Continuous fun x => sph (r x) (t x) (p x) := by unfold sph; /-> ⊢ Continuous[inst✝, _] fun x => (r x * sin (t x) * cos (p x)) • e3 0 + (r x * sin (t x) * sin (p x)) • e3 1 + (r x * cos (t x)) • e3 2 -/ fun_prop
def box3 : Set ((ℝ × ℝ) × ℝ) := polarCoord.target ×ˢ .Ioo (-π) π
lemma sph_l (f : Space → ENNReal) (m : Measurable f) : ∫⁻ y, f y = ∫⁻ p in box3, ENNReal.ofReal (p.1.1^2*sin p.1.2) * f (sph p.1.1 p.1.2 p.2) := by
  have a := (PiLp.volume_preserving_toLp (Fin 3)).comp ((volume_preserving_piFinSuccAbove (fun _ : Fin 3 => ℝ) 2).symm.comp ((MeasurePreserving.id (volume : Measure ℝ)).prod (volume_preserving_finTwoArrow ℝ).symm))
  --> a : MeasurePreserving (WithLp.toLp 2 ∘ ⇑(MeasurableEquiv.piFinSuccAbove (fun x => ℝ) 2).symm ∘ Prod.map id ⇑MeasurableEquiv.finTwoArrow.symm) (volume.prod volume) volume
  replace a : MeasurePreserving (fun p : ℝ × ℝ × ℝ => p.2.1 • e3 0+p.2.2 • e3 1+p.1 • e3 2) (volume.prod volume) volume := by
    refine (congrArg (fun f => MeasurePreserving f _ _) ?_).mp a; ext p k; /-> p : ℝ × ℝ × ℝ;  k : Fin 3  ⊢ ((WithLp.toLp 2 ∘ ⇑(MeasurableEquiv.piFinSuccAbove (fun x => ℝ) 2).symm ∘ Prod.map id ⇑MeasurableEquiv.finTwoArrow.symm) p).ofLp k = (p.2.1 • e3 0 + p.2.2 • e3 1 + p.1 • e3 2).ofLp k -/ fin_cases k <;> simp <;> rfl
  rw [← a.lintegral_comp m, lintegral_prod _ (by fun_prop)]
  --> ⊢ ∫⁻ (x : ℝ) (y : ℝ × ℝ), f ((x, y).2.1 • e3 0 + (x, y).2.2 • e3 1 + (x, y).1 • e3 2) = …
  let G := fun q : ℝ × ℝ => ∫⁻ p in .Ioo (-π) π, ENNReal.ofReal q.2 * f ((q.2*cos p) • e3 0+(q.2*sin p) • e3 1+q.1 • e3 2)
  have mG : Measurable G := Measurable.lintegral_prod_right (by unfold uncurry; /-> ⊢ Measurable fun a => (fun q p => ENNReal.ofReal q.2 * f ((q.2 * cos p) • e3 0 + (q.2 * sin p) • e3 1 + q.1 • e3 2)) a.1 a.2 -/ fun_prop)
  trans ∫⁻ q, G q
  --> ⊢ ∫⁻ (x : ℝ) (y : ℝ × ℝ), f ((x, y).2.1 • e3 0 + (x, y).2.2 • e3 1 + (x, y).1 • e3 2) = ∫⁻ (q : ℝ × ℝ), G q
  · conv_rhs => rw [Measure.volume_eq_prod, lintegral_prod _ mG.aemeasurable]
    --> ⊢ … = ∫⁻ (x : ℝ), ∫⁻ (y : ℝ), G (x, y) ∂volume ∂volume
    refine lintegral_congr fun z => ?_
    --> z : ℝ
    --> ⊢ ∫⁻ (y : ℝ × ℝ), f ((z, y).2.1 • e3 0 + (z, y).2.2 • e3 1 + (z, y).1 • e3 2) = ∫⁻ (y : ℝ), G (z, y) ∂volume
    rw [← lintegral_comp_polarCoord_symm]; simp only [polarCoord_target, polarCoord_symm_apply, smul_eq_mul]
    --> ⊢ ∫⁻ (p : ℝ × ℝ) in Set.Ioi 0 ×ˢ Set.Ioo (-π) π, ENNReal.ofReal p.1 * f ((p.1 * cos p.2) • e3 0 + (p.1 * sin p.2) • e3 1 + z • e3 2) = ∫⁻ (y : ℝ), G (z, y) ∂volume
    rw [Measure.volume_eq_prod, setLIntegral_prod _ (by fun_prop)]
    --> ⊢ ∫⁻ (x : ℝ) in Set.Ioi 0, ∫⁻ (y : ℝ) in Set.Ioo (-π) π, ENNReal.ofReal (x, y).1 * f (((x, y).1 * cos (x, y).2) • e3 0 + ((x, y).1 * sin (x, y).2) • e3 1 + z • e3 2) = ∫⁻ (y : ℝ), G (z, y) ∂volume
    exact setLIntegral_eq_of_support_subset fun r h => by by_contra n; /-> r : ℝ;  h : r ∈ support fun x => ∫⁻ (y : ℝ) in Set.Ioo (-π) π, ENNReal.ofReal (x, y).1 * f (((x, y).1 * cos (x, y).2) • e3 0 + ((x, y).1 * sin (x, y).2) • e3 1 + z • e3 2);  n : r ∉ Set.Ioi 0  ⊢ False -/ exact h (by simp [ENNReal.ofReal_of_nonpos (not_lt.1 n)])
  --> ⊢ ∫⁻ (q : ℝ × ℝ), G q = …
  rw [← lintegral_comp_polarCoord_symm, box3, Measure.volume_eq_prod (ℝ × ℝ) ℝ, setLIntegral_prod (s := polarCoord.target) _ (by unfold sph; /-> ⊢ AEMeasurable (fun p => … * f ((p.1.1 * sin p.1.2 * cos p.2) • e3 0 + (p.1.1 * sin p.1.2 * sin p.2) • e3 1 + (p.1.1 * cos p.1.2) • e3 2)) ((volume.prod volume).restrict (polarCoord.target ×ˢ Set.Ioo (-π) π)) -/ fun_prop)]
  --> ⊢ ∫⁻ (p : ℝ × ℝ) in polarCoord.target, ENNReal.ofReal p.1 • G (↑polarCoord.symm p) = ∫⁻ (x : ℝ × ℝ) in polarCoord.target, ∫⁻ (y : ℝ) in Set.Ioo (-π) π, ENNReal.ofReal ((x, y).1.1 ^ 2 * sin (x, y).1.2) * f (sph (x, y).1.1 (x, y).1.2 (x, y).2) ∂volume
  refine setLIntegral_congr_fun polarCoord.open_target.measurableSet fun q h => ?_
  --> q : ℝ × ℝ;  h : q ∈ polarCoord.target
  --> ⊢ ENNReal.ofReal q.1 • G (↑polarCoord.symm q) = ∫⁻ (y : ℝ) in Set.Ioo (-π) π, ENNReal.ofReal ((q, y).1.1 ^ 2 * sin (q, y).1.2) * f (sph (q, y).1.1 (q, y).1.2 (q, y).2)
  simp only [G, smul_eq_mul, polarCoord_symm_apply]; rw [← lintegral_const_mul' _ _ ENNReal.ofReal_ne_top]
  --> ⊢ ∫⁻ (a : ℝ) in Set.Ioo (-π) π, ENNReal.ofReal q.1 * (ENNReal.ofReal (q.1 * sin q.2) * f ((q.1 * sin q.2 * cos a) • e3 0 + (q.1 * sin q.2 * sin a) • e3 1 + (q.1 * cos q.2) • e3 2)) = ∫⁻ (y : ℝ) in Set.Ioo (-π) π, ENNReal.ofReal (q.1 ^ 2 * sin q.2) * f (sph q.1 q.2 y)
  refine lintegral_congr fun p => ?_
  --> p : ℝ
  --> ⊢ ENNReal.ofReal q.1 * (ENNReal.ofReal (q.1 * sin q.2) * f ((q.1 * sin q.2 * cos p) • e3 0 + (q.1 * sin q.2 * sin p) • e3 1 + (q.1 * cos q.2) • e3 2)) = ENNReal.ofReal (q.1 ^ 2 * sin q.2) * f (sph q.1 q.2 p)
  rw [← mul_assoc, ← ENNReal.ofReal_mul (le_of_lt h.1), ← mul_assoc, sq, sph]
def xc (y : Space) : ℝ := -y 2/‖y‖
def InC (i j : ℕ) (y : Space) : Prop := rr i < ‖y‖ ∧ ‖y‖ < rr (i+1) ∧ xx j < xc y ∧ xc y < xx (j+1)
open Classical in
def pw (G : ℕ → ℕ → Space → ℝ) (y : Space) : ℝ := ∑ i ∈ range nr, ∑ j ∈ range nx, if InC i j y then G i j y else 0
lemma sph_n {r} (h : 0 < r) (t p) : ‖sph r t p‖ = r := (sq_eq_sq₀ (norm_nonneg _) h.le).1 (by rw [nsq]; simp [sph, mul_pow, sin_sq]; /-> ⊢ r ^ 2 * (1 - cos t ^ 2) * cos p ^ 2 + r ^ 2 * (1 - cos t ^ 2) * (1 - cos p ^ 2) + r ^ 2 * cos t ^ 2 = r ^ 2 -/ ring)
lemma sph_x {r} (h : 0 < r) (t p) : xc (sph r t p) = -cos t := by rw [xc, sph_n h]; simp [sph]; /-> ⊢ -(r * cos t) / r = -cos t -/ field_simp
def C3 (i j : ℕ) (f : ℝ → ℝ → ℝ → ℝ) : ℝ := CI i j fun r t => II (-π) π fun p => f r t p
lemma C3_sw (i j) (f : ℝ → ℝ → ℝ → ℝ) (c : Continuous fun p : ℝ × ℝ × ℝ => f p.1 p.2.1 p.2.2) : C3 i j f = II (-π) π fun p => CI i j fun r t => f r t p := by
  unfold C3 CI; refine Eq.trans ?_ (II_swap _ _ _ _ (fun t p => sin t*II (rr i) (rr (i+1)) fun r => f r t p)); congr 1; funext t; /-> t : ℝ  ⊢ (sin t * II (rr i) (rr (i + 1)) fun r => (fun r t => II (-π) π fun p => f r t p) r t) = II (-π) π fun y => sin t * II (rr i) (rr (i + 1)) fun r => f r t y -/ rw [II_mul, II_swap _ _ _ _ (fun r p => f r t p)]
lemma pw_out (G) {y} (h : ¬∃ i < nr, ∃ j < nx, InC i j y) : pw G y = 0 :=
  sum_eq_zero fun i a => sum_eq_zero fun j b => if_neg fun c => h ⟨i, mem_range.1 a, j, mem_range.1 b, c⟩
variable (H : Facts) {i j : ℕ}
include H
lemma cell_one (hi : i < nr) (hj : j < nx) {y} (h : InC i j y) (g : ℕ → ℕ → ℝ) (z : ∀ a < nr, ∀ b < nx, ¬InC a b y → g a b = 0) : ∑ a ∈ range nr, ∑ b ∈ range nx, g a b = g i j := by
  obtain ⟨h1, h2, h3, h4⟩ := h
  --> h1 : rr i < ‖y‖;  h2 : ‖y‖ < rr (i + 1);  h3 : xx j < xc y;  h4 : xc y < xx (j + 1)
  rw [sum_eq_single_of_mem i (mem_range.2 hi), sum_eq_single_of_mem j (mem_range.2 hj)]
  --> ⊢ ∀ b ∈ range nx, b ≠ j → g i b = 0
  · refine fun b m n => z i hi b (mem_range.1 m) fun ⟨_, _, p, q⟩ => ?_
    --> b : ℕ;  m : b ∈ range nx;  n : b ≠ j;  x✝ : InC i b y;  p : xx b < xc y;  q : xc y < xx (b + 1)
    --> ⊢ False
    rcases n.lt_or_gt with l|l
    --> l : b < j
    · linarith [x_le H (i := b+1) l hj.le]
    --> l : j < b
    · linarith [x_le H (i := j+1) l (mem_range.1 m).le]
  --> ⊢ ∀ b ∈ range nr, b ≠ i → ∑ b_1 ∈ range nx, g b b_1 = 0
  · refine fun a m n => sum_eq_zero fun b k => z a (mem_range.1 m) b (mem_range.1 k) fun ⟨p, q, _⟩ => ?_
    --> a : ℕ;  m : a ∈ range nr;  n : a ≠ i;  b : ℕ;  k : b ∈ range nx;  x✝ : InC a b y;  p : rr a < ‖y‖
    --> q : ‖y‖ < rr (a + 1);  right✝ : xx b < xc y ∧ xc y < xx (b + 1)  ⊢ False
    rcases n.lt_or_gt with l|l
    --> l : a < i
    · linarith [r_le H (i := a+1) l hi.le]
    --> l : i < a
    · linarith [r_le H (i := i+1) l (mem_range.1 m).le]
lemma pw_in (G) (hi : i < nr) (hj : j < nx) {y} (h : InC i j y) : pw G y = G i j y :=
  (cell_one H hi hj h _ fun _ _ _ _ n => if_neg n).trans (if_pos h)
lemma pw_bc (G : ℕ → ℕ → Space → ℝ) (m : ∀ i j, Measurable (G i j)) (b : ∀ i < nr, ∀ j < nx, ∃ C, ∀ y, InC i j y → ‖G i j y‖ ≤ C) : BC (pw G) := by
  choose! C b using b
  --> C : ℕ → ℕ → ℝ;  b : ∀ i < nr, ∀ j < nx, ∀ (y : Space), InC i j y → ‖G i j y‖ ≤ C i j
  refine ⟨Finset.measurable_sum _ fun i _ => Finset.measurable_sum _ fun j _ => Measurable.ite (measurableSet_setOf.2 (by unfold InC xc; fun_prop)) (m i j) measurable_const,
    ⟨∑ i ∈ range nr, ∑ j ∈ range nx, |C i j|, fun y => norm_sum_le_of_le _ fun i p => norm_sum_le_of_le _ fun j q => ?_⟩, 64, fun y h => pw_out _ fun ⟨i, p, j, _, c⟩ => by linarith [c.2.1, r_64 H (i := i+1) p]⟩
  --> y : Space;  i : ℕ;  p : i ∈ range nr;  j : ℕ;  q : j ∈ range nx
  --> ⊢ ‖if InC i j y then G i j y else 0‖ ≤ |C i j|
  split_ifs with h
  --> h : InC i j y  ⊢ ‖G i j y‖ ≤ |C i j|
  · exact (b i (mem_range.1 p) j (mem_range.1 q) y h).trans (le_abs_self _)
  --> h : ¬InC i j y  ⊢ ‖0‖ ≤ |C i j|
  · simp
lemma sph_in (hi : i < nr) (hj : j < nx) {r t} (a : r ∈ Set.Ioo (rr i) (rr (i+1))) (b : t ∈ Set.Ioo (tt j) (tt (j+1))) (p) : InC i j (sph r t p) := by
  have h := (r_nn H hi.le).trans_lt a.1
  --> h : 0 < r
  rw [InC, sph_n h, sph_x h]; /-> ⊢ rr i < r ∧ r < rr (i + 1) ∧ xx j < -cos t ∧ -cos t < xx (j + 1) -/ exact ⟨a.1, a.2, (tt_in H hj b.1 b.2).2⟩
lemma sph_sum {f : Space → ℝ} (it : Integrable f) (out : ∀ y, 64 ≤ ‖y‖ → 0 ≤ f y) (g : ℕ → ℕ → ℝ → ℝ → ℝ → ℝ)
    (c : ∀ i < nr, ∀ j, Continuous fun p : ℝ × ℝ × ℝ => g i j p.1 p.2.1 p.2.2)
    (l : ∀ i < nr, ∀ j < nx, ∀ r t p, 0 < r → InC i j (sph r t p) → g i j r t p ≤ r^2*f (sph r t p)) : ∑ i ∈ range nr, ∑ j ∈ range nx, C3 i j (g i j) ≤ ∫ y, f y := by
  let J := fun p : (ℝ × ℝ) × ℝ => (p.1.1^2*sin p.1.2).toNNReal
  have mJ : Measurable J := by fun_prop
  have ms : Measurable fun p : (ℝ × ℝ) × ℝ => sph p.1.1 p.1.2 p.2 := Continuous.measurable (by fun_prop)
  have e : (volume : Measure Space) = ((volume.restrict box3).withDensity fun p => J p).map fun p => sph p.1.1 p.1.2 p.2 := Measure.ext_of_lintegral _ fun f m => by
    --> it : Integrable f✝ volume;  out : ∀ (y : Space), 64 ≤ ‖y‖ → 0 ≤ f✝ y
    --> l : ∀ i < nr, ∀ j < nx, ∀ (r t p : ℝ), 0 < r → InC i j (sph r t p) → g i j r t p ≤ r ^ 2 * f✝ (sph r t p)
    --> f : Space → ENNReal;  m : Measurable f
    --> ⊢ ∫⁻ (a : Space), f a = ∫⁻ (a : Space), f a ∂Measure.map (fun p => sph p.1.1 p.1.2 p.2) ((volume.restrict box3).withDensity fun p => ↑(J p))
    rw [lintegral_map m ms, lintegral_withDensity_eq_lintegral_mul _ mJ.coe_nnreal_ennreal (g := fun p => f (sph p.1.1 p.1.2 p.2)) (m.comp ms), sph_l f m]; /-> ⊢ ∫⁻ (p : (ℝ × ℝ) × ℝ) in box3, ENNReal.ofReal (p.1.1 ^ 2 * sin p.1.2) * f (sph p.1.1 p.1.2 p.2) = ∫⁻ (a : (ℝ × ℝ) × ℝ) in box3, ((fun x => ↑(J x)) * fun p => f (sph p.1.1 p.1.2 p.2)) a ∂volume -/ rfl
  have mb : MeasurableSet box3 := polarCoord.open_target.measurableSet.prod measurableSet_Ioo
  rw [e] at it ⊢
  --> it : Integrable f (Measure.map (fun p => sph p.1.1 p.1.2 p.2) ((volume.restrict box3).withDensity fun p => ↑(J p)))
  --> ⊢ … ≤ ∫ (y : Space), f y ∂Measure.map (fun p => sph p.1.1 p.1.2 p.2) ((volume.restrict box3).withDensity fun p => ↑(J p))
  rw [integral_map ms.aemeasurable it.1, integral_withDensity_eq_integral_smul mJ, ← integral_indicator mb]
  --> ⊢ … ≤ ∫ (x : (ℝ × ℝ) × ℝ), box3.indicator (fun x => J x • f (sph x.1.1 x.1.2 x.2)) x ∂volume
  replace it := (integrable_indicator_iff mb).2 ((integrable_withDensity_iff_integrable_smul mJ).1 (it.comp_measurable ms))
  --> it : Integrable (box3.indicator fun x => J x • (f ∘ fun p => sph p.1.1 p.1.2 p.2) x) volume
  let S := fun i j => (Set.Ioo (rr i) (rr (i+1)) ×ˢ Set.Ioo (tt j) (tt (j+1))) ×ˢ Set.Ioo (-π) π
  have mS : ∀ i j, MeasurableSet (S i j) := fun _ _ => (measurableSet_Ioo.prod measurableSet_Ioo).prod measurableSet_Ioo
  let G := fun i j (p : (ℝ × ℝ) × ℝ) => sin p.1.2*g i j p.1.1 p.1.2 p.2
  have iG : ∀ i ∈ range nr, ∀ j, IntegrableOn (G i j) (S i j) := fun i m j => by
    --> i : ℕ;  m : i ∈ range nr;  j : ℕ  ⊢ IntegrableOn (G i j) (S i j) volume
    have := c i (mem_range.1 m) j
    --> this : Continuous fun p => g i j p.1 p.2.1 p.2.2
    exact (ContinuousOn.integrableOn_compact ((isCompact_Icc.prod isCompact_Icc).prod isCompact_Icc) (Continuous.continuousOn (by simp only [G]; fun_prop))).mono_set (Set.prod_mono (Set.prod_mono Set.Ioo_subset_Icc_self Set.Ioo_subset_Icc_self) Set.Ioo_subset_Icc_self)
  have i1 := fun i m j (_ : j ∈ range nx) => (iG i m j).integrable_indicator (mS i j)
  --> i1 : ∀ i ∈ range nr, ∀ j ∈ range nx, Integrable ((S i j).indicator (G i j)) volume
  have i2 := fun i m => integrable_finset_sum _ (i1 i m)
  --> i2 : ∀ i ∈ range nr, Integrable (fun a => ∑ i_1 ∈ range nx, (S i i_1).indicator (G i i_1) a) volume
  refine le_trans (le_of_eq ?_) (integral_mono_ae (integrable_finset_sum _ i2) it ?_)
  --> ⊢ … = ∫ (x : (ℝ × ℝ) × ℝ), ∑ i ∈ range nr, ∑ i_1 ∈ range nx, (S i i_1).indicator (G i i_1) x ∂volume
  · rw [integral_finset_sum _ i2]; refine sum_congr rfl fun i m => ?_
    --> i : ℕ;  m : i ∈ range nr
    --> ⊢ ∑ j ∈ range nx, C3 i j (g i j) = ∫ (a : (ℝ × ℝ) × ℝ), ∑ i_1 ∈ range nx, (S i i_1).indicator (G i i_1) a ∂volume
    rw [integral_finset_sum _ (i1 i m)]; refine sum_congr rfl fun j n => ?_
    --> j : ℕ;  n : j ∈ range nx  ⊢ C3 i j (g i j) = ∫ (a : (ℝ × ℝ) × ℝ), (S i j).indicator (G i j) a ∂volume
    have := c i (mem_range.1 m) j
    --> this : Continuous fun p => g i j p.1 p.2.1 p.2.2
    have k := iG i m j
    --> k : IntegrableOn (G i j) (S i j) volume
    rw [integral_indicator (mS i j)]
    --> ⊢ C3 i j (g i j) = ∫ (x : (ℝ × ℝ) × ℝ) in S i j, G i j x ∂volume
    simp only [IntegrableOn, S, Measure.volume_eq_prod, ← Measure.prod_restrict] at k ⊢
    --> k : Integrable (G i j) (((volume.restrict (Set.Ioo (rr i) (rr (i + 1)))).prod (volume.restrict (Set.Ioo (tt j) (tt (j + 1))))).prod (volume.restrict (Set.Ioo (-π) π)))
    --> ⊢ C3 i j (g i j) = ∫ (x : (ℝ × ℝ) × ℝ), G i j x ∂((volume.restrict (Set.Ioo (rr i) (rr (i + 1)))).prod (volume.restrict (Set.Ioo (tt j) (tt (j + 1))))).prod (volume.restrict (Set.Ioo (-π) π))
    rw [integral_prod _ k, integral_prod _ k.integral_prod_left]
    --> ⊢ C3 i j (g i j) = ∫ (x : ℝ) in Set.Ioo (rr i) (rr (i + 1)), ∫ (y : ℝ) in Set.Ioo (tt j) (tt (j + 1)), ∫ (y_1 : ℝ) in Set.Ioo (-π) π, G i j ((x, y), y_1)
    simp only [C3, CI, ← II_mul]; rw [II_swap _ _ _ _ (fun t r => II (-π) π fun p => sin t*g i j r t p)]
    --> ⊢ (II (rr i) (rr (i + 1)) fun y => II (tt j) (tt (j + 1)) fun x => II (-π) π fun p => sin x * g i j y x p) = …
    simp only [II, intervalIntegral.integral_of_le (r_lt H (mem_range.1 m)).le, intervalIntegral.integral_of_le (tt_lt H (mem_range.1 n)).le, intervalIntegral.integral_of_le (neg_le_self pi_pos.le), integral_Ioc_eq_integral_Ioo, G]
  --> ⊢ (fun a => ∑ i ∈ range nr, ∑ i_1 ∈ range nx, (S i i_1).indicator (G i i_1) a) ≤ᵐ[volume] box3.indicator fun x => J x • f (sph x.1.1 x.1.2 x.2)
  have ne : ∀ f : ℕ → ℝ, ∀ᵐ x : ℝ, ∀ i, x ≠ f i := fun f => ae_all_iff.2 fun i => Measure.ae_ne _ _
  have n1 : ∀ᵐ p : (ℝ × ℝ) × ℝ, ∀ i, p.1.1 ≠ rr i := Measure.quasiMeasurePreserving_fst.ae (Measure.quasiMeasurePreserving_fst.ae (ne rr))
  have n2 : ∀ᵐ p : (ℝ × ℝ) × ℝ, ∀ i, p.1.2 ≠ tt i := Measure.quasiMeasurePreserving_fst.ae (Measure.quasiMeasurePreserving_snd.ae (ne tt))
  filter_upwards [n1, n2] with p n1 n2
  --> p : (ℝ × ℝ) × ℝ;  n1 : ∀ (i : ℕ), p.1.1 ≠ rr i;  n2 : ∀ (i : ℕ), p.1.2 ≠ tt i
  --> ⊢ ∑ i ∈ range nr, ∑ i_1 ∈ range nx, (S i i_1).indicator (G i i_1) p ≤ box3.indicator (fun x => J x • f (sph x.1.1 x.1.2 x.2)) p
  by_cases h : ∃ i < nr, ∃ j < nx, p ∈ S i j
  --> h : ∃ i < nr, ∃ j < nx, p ∈ S i j
  · obtain ⟨i, hi, j, hj, h⟩ := h
    --> i : ℕ;  hi : i < nr;  j : ℕ;  hj : j < nx;  h : p ∈ S i j
    have k := sph_in H hi hj h.1.1 h.1.2 p.2
    --> k : InC i j (sph p.1.1 p.1.2 p.2)
    have r0 := (r_nn H hi.le).trans_lt h.1.1.1
    --> r0 : 0 < p.1.1
    have s := (tt_in H hj h.1.2.1 h.1.2.2).1
    --> s : 0 < sin p.1.2
    rw [cell_one H hi hj k _ fun a ha b hb n => Set.indicator_of_notMem (fun (h : p ∈ S a b) => n (sph_in H ha hb h.1.1 h.1.2 p.2)) _, Set.indicator_of_mem h,
      Set.indicator_of_mem (show p ∈ box3 from ⟨⟨r0, ((neg_nonpos.2 pi_pos.le).trans (arccos_nonneg _)).trans_lt h.1.2.1, h.1.2.2.trans_le (arccos_le_pi _)⟩, h.2⟩)]
    --> ⊢ G i j p ≤ J p • f (sph p.1.1 p.1.2 p.2)
    simp only [NNReal.smul_def, J, G, smul_eq_mul, comp_apply]; rw [Real.coe_toNNReal _ (by positivity)]
    --> ⊢ sin p.1.2 * g i j p.1.1 p.1.2 p.2 ≤ p.1.1 ^ 2 * sin p.1.2 * f (sph p.1.1 p.1.2 p.2)
    linear_combination sin p.1.2 * l i hi j hj _ _ _ r0 k
  --> h : ¬∃ i < nr, ∃ j < nx, p ∈ S i j
  rw [sum_eq_zero fun i a => sum_eq_zero fun j b => Set.indicator_of_notMem (fun c => h ⟨i, mem_range.1 a, j, mem_range.1 b, c⟩) _]
  --> ⊢ 0 ≤ box3.indicator (fun x => J x • f (sph x.1.1 x.1.2 x.2)) p
  refine Set.indicator_apply_nonneg fun ⟨⟨(r0 : 0 < p.1.1), t0, t1⟩, hp⟩ => ?_
  --> x✝ : p ∈ box3;  r0 : 0 < p.1.1;  t0 : -π < p.1.2;  t1 : p.1.2 < π;  hp : p.2 ∈ Set.Ioo (-π) π
  --> ⊢ 0 ≤ J p • f (sph p.1.1 p.1.2 p.2)
  rcases le_or_gt 64 p.1.1 with r1|r1
  --> r1 : 64 ≤ p.1.1
  · exact mul_nonneg (J p).2 (out _ (by rwa [sph_n r0]))
  --> r1 : p.1.1 < 64
  rcases le_or_gt p.1.2 0 with t2|t2
  --> t2 : p.1.2 ≤ 0
  · simp [J, Real.toNNReal_of_nonpos (mul_nonpos_of_nonneg_of_nonpos (sq_nonneg p.1.1) (sin_nonpos_of_nonpos_of_neg_pi_le t2 t0.le))]
  --> t2 : 0 < p.1.2
  obtain ⟨i, hi, a, b⟩ := seq_find rr ((r_0 H).trans_le r0.le) (r1.trans_eq (r_n H).symm)
  --> i : ℕ;  hi : i < nr;  a : rr i ≤ p.1.1;  b : p.1.1 < rr (i + 1)
  obtain ⟨j, hj, c, d⟩ := seq_find tt (n := nx) (x := p.1.2) (by simpa [tt, x_0 H] using t2.le) (by simpa [tt, x_n H] using t1)
  --> j : ℕ;  hj : j < nx;  c : tt j ≤ p.1.2;  d : p.1.2 < tt (j + 1)
  exact (h ⟨i, hi, j, hj, ⟨⟨a.lt_of_ne' (n1 i), b⟩, c.lt_of_ne' (n2 j), d⟩, hp⟩).elim
omit H in
lemma var_eq (u : ℝ → ℝ) (c : Continuous u := by fun_prop) : II (-π) π (fun p => (u p-(2*π)⁻¹*II (-π) π u)^2) = II (-π) π (fun p => u p^2)-2*π*((2*π)⁻¹*II (-π) π u)^2 := by
  simp only [show ∀ a b : ℝ, (a-b)^2 = a^2-2*b*a+b^2 from fun a b => by ring]; ilin; field_simp; /-> ⊢ 2 ^ 2 * ((π * II (-π) π fun x => u x ^ 2) - II (-π) π u ^ 2) + II (-π) π u ^ 2 * (1 - -1) = 2 * ((π * II (-π) π fun x => u x ^ 2) * 2 - II (-π) π u ^ 2) -/ ring
def nu (j : ℕ) (t : ℝ) : ℝ := m0 j+m1 j*zet (xx j) (xx (j+1)) (-cos t)
lemma form3 {u ur ut up : ℝ → ℝ → ℝ → ℝ} (cu : Continuous fun p : ℝ × ℝ × ℝ => u p.1 p.2.1 p.2.2) (cr : Continuous fun p : ℝ × ℝ × ℝ => ur p.1 p.2.1 p.2.2)
    (ct : Continuous fun p : ℝ × ℝ × ℝ => ut p.1 p.2.1 p.2.2) (cv : Continuous fun p : ℝ × ℝ × ℝ => up p.1 p.2.1 p.2.2)
    (dr : ∀ r t p, HasDerivAt (u · t p) (ur r t p) r) (dt : ∀ r t p, HasDerivAt (u r · p) (ut r t p) t) (dp : ∀ r t p, HasDerivAt (u r t) (up r t p) p) (per : ∀ r t, u r t π = u r t (-π)) :
    0 ≤ (∑ i ∈ range nr, ∑ j ∈ range nx, C3 i j fun r t p => rr i^2*Br i*ur r t p^2+Wc 0 i j r t*u r t p^2+Bt i*ut r t p^2+Bt i*nu j t*up r t p^2) +
    (2*π)⁻¹*∑ k ∈ range (nK 0), (∑ i ∈ range nr, ∑ j ∈ range nx, Fv k i j/(rr (i+1)-rr i)/(xx (j+1)-xx j)*C3 i j u)^2 := by
  have d1 := fun r t => (II_der (-π) π (fun r p => u r t p) (fun r p => ur r t p) (fun r p => dr r t p) r).const_mul (2*π)⁻¹
  --> d1 : ∀ (r t : ℝ), HasDerivAt (fun y => (2 * π)⁻¹ * II (-π) π fun p => u y t p) ((2 * π)⁻¹ * II (-π) π fun p => ur r t p) r
  have d2 := fun r t => (II_der (-π) π (fun t p => u r t p) (fun t p => ut r t p) (fun t p => dt r t p) t).const_mul (2*π)⁻¹
  --> d2 : ∀ (r t : ℝ), HasDerivAt (fun y => (2 * π)⁻¹ * II (-π) π fun p => u r y p) ((2 * π)⁻¹ * II (-π) π fun p => ut r t p) t
  let A := fun (u : ℝ → ℝ → ℝ → ℝ) r t => (2*π)⁻¹*II (-π) π fun p => u r t p
  have a := form2 H (e := 0) (u := A u) (ur := A ur) (ut := A ut) (by simp only [A]; fun_prop) (by simp only [A]; fun_prop) (by simp only [A]; fun_prop) d1 d2 two_pos
  --> a : 0 ≤ (∑ i ∈ range nr, ∑ j ∈ range nx, CI i j fun r t => rr i ^ 2 * Br i * A ur r t ^ 2 + Wc 0 i j r t * A u r t ^ 2 + Bt i * A ut r t ^ 2) + ∑ k ∈ range (nK 0), (∑ i ∈ range nr, ∑ j ∈ range nx, (∑ l ∈ range (nL 0), Fc i k l * Vb 0 l j) * (CI i j (A u) / (rr (i + 1) - rr i) / (xx (j + 1) - xx j))) ^ 2
  let g := fun i j r t p => rr i^2*Br i*(ur r t p-A ur r t)^2+Wc 1 i j r t*(u r t p-A u r t)^2+Bt i*(ut r t p-A ut r t)^2
  have cg : ∀ i j, Continuous fun p : ℝ × ℝ × ℝ => g i j p.1 p.2.1 p.2.2 := fun i j => by simp only [g, A, Wc]; /-> i j : ℕ  ⊢ Continuous fun p => rr i ^ 2 * Br i * (ur p.1 p.2.1 p.2.2 - (2 * π)⁻¹ * II (-π) π fun p_1 => ur p.1 p.2.1 p_1) ^ 2 + (we 1 i j + bee 1 i j * zet (xx j) (xx (j + 1)) (-cos p.2.1) + al i j * zet (rr i) (rr (i + 1)) p.1) * (u p.1 p.2.1 p.2.2 - (2 * π)⁻¹ * II (-π) π fun p_1 => u p.1 p.2.1 p_1) ^ 2 + Bt i * (ut p.1 p.2.1 p.2.2 - (2 * π)⁻¹ * II (-π) π fun p_1 => ut p.1 p.2.1 p_1) ^ 2 -/ fun_prop
  have b : 0 ≤ II (-π) π fun p => ∑ i ∈ range nr, ∑ j ∈ range nx, CI i j fun r t => g i j r t p := intervalIntegral.integral_nonneg (neg_le_self pi_pos.le) fun p _ => by
    --> p : ℝ;  x✝ : p ∈ Set.Icc (-π) π  ⊢ 0 ≤ ∑ i ∈ range nr, ∑ j ∈ range nx, CI i j fun r t => g i j r t p
    have := form2 H (e := 1) (u := fun r t => u r t p-A u r t) (ur := fun r t => ur r t p-A ur r t) (ut := fun r t => ut r t p-A ut r t) (by simp only [A]; fun_prop) (by simp only [A]; fun_prop) (by simp only [A]; fun_prop) (fun r t => (dr r t p).sub (d1 r t)) (fun r t => (dt r t p).sub (d2 r t)) one_lt_two
    --> this : 0 ≤ (∑ i ∈ range nr, ∑ j ∈ range nx, CI i j fun r t => rr i ^ 2 * Br i * (ur r t p - A ur r t) ^ 2 + Wc 1 i j r t * (u r t p - A u r t) ^ 2 + Bt i * (ut r t p - A ut r t) ^ 2) + ∑ k ∈ range (nK 1), (∑ i ∈ range nr, ∑ j ∈ range nx, (∑ l ∈ range (nL 1), Fc i k l * Vb 1 l j) * ((CI i j fun r t => u r t p - A u r t) / (rr (i + 1) - rr i) / (xx (j + 1) - xx j))) ^ 2
    rwa [H.2.2.2.2.2.2.1.2.1, sum_range_zero, add_zero] at this
  have cc : ∀ i j, Continuous fun p => CI i j fun r t => g i j r t p := fun i j => by simp only [CI, g, A, Wc]; /-> i j : ℕ  ⊢ Continuous fun p => II (tt j) (tt (j + 1)) fun t => sin t * II (rr i) (rr (i + 1)) fun r => rr i ^ 2 * Br i * (ur r t p - (2 * π)⁻¹ * II (-π) π fun p => ur r t p) ^ 2 + (we 1 i j + bee 1 i j * zet (xx j) (xx (j + 1)) (-cos t) + al i j * zet (rr i) (rr (i + 1)) r) * (u r t p - (2 * π)⁻¹ * II (-π) π fun p => u r t p) ^ 2 + Bt i * (ut r t p - (2 * π)⁻¹ * II (-π) π fun p => ut r t p) ^ 2 -/ fun_prop
  rw [II_sum _ fun i => continuous_finset_sum _ fun j _ => cc i j] at b
  --> b : 0 ≤ ∑ i ∈ range nr, II (-π) π fun a => ∑ i_1 ∈ range nx, CI i i_1 fun r t => g i i_1 r t a
  simp only [fun i => II_sum (a := -π) (b := π) (range nx) (cc i), fun i j => (C3_sw i j (g i j) (cg i j)).symm] at b
  --> b : 0 ≤ ∑ x ∈ range nr, ∑ x_1 ∈ range nx, C3 x x_1 (g x x_1)
  refine (add_nonneg b (mul_nonneg two_pi_pos.le a)).trans ?_
  --> ⊢ ∑ x ∈ range nr, ∑ x_1 ∈ range nx, C3 x x_1 (g x x_1) + 2 * π * ((∑ i ∈ range nr, ∑ j ∈ range nx, CI i j fun r t => rr i ^ 2 * Br i * A ur r t ^ 2 + Wc 0 i j r t * A u r t ^ 2 + Bt i * A ut r t ^ 2) + ∑ k ∈ range (nK 0), (∑ i ∈ range nr, ∑ j ∈ range nx, (∑ l ∈ range (nL 0), Fc i k l * Vb 0 l j) * (CI i j (A u) / (rr (i + 1) - rr i) / (xx (j + 1) - xx j))) ^ 2) ≤ …
  rw [mul_add, ← add_assoc]; refine add_le_add ?_ (le_of_eq ?_)
  --> ⊢ (… + 2 * π * ∑ i ∈ range nr, …) ≤ ∑ i ∈ range nr, …
  · simp only [mul_sum, ← sum_add_distrib]; refine sum_le_sum fun i hi => sum_le_sum fun j hj => ?_
    --> i : ℕ;  hi : i ∈ range nr;  j : ℕ;  hj : j ∈ range nx  ⊢ (C3 i j (g i j) + 2 * π * …) ≤ …
    rw [mem_range] at hi hj
    --> hi : i < nr;  hj : j < nx
    unfold C3 CI; rw [← II_mul, ← II_add]
    --> ⊢ (II (tt j) (tt (j + 1)) fun x => (sin x * II (rr i) (rr (i + 1)) fun r => (fun r t => II (-π) π fun p => g i j r t p) r x) + 2 * π * (sin x * II (rr i) (rr (i + 1)) fun r => (fun r t => …) r x)) ≤ II (tt j) (tt (j + 1)) fun t => sin t * II (rr i) (rr (i + 1)) fun r => (fun r t => II (-π) π fun p => (fun r t p => …) r t p) r t
    refine II_mono (tt_lt H hj).le (fun t p q => ?_) ?_ ?_
    --> t : ℝ;  p : tt j < t;  q : t < tt (j + 1)
    --> ⊢ (sin t * II (rr i) (rr (i + 1)) fun r => … r t) + 2 * π * (sin t * II (rr i) (rr (i + 1)) fun r => … r t) ≤ …
    obtain ⟨s, p, q⟩ := tt_in H hj p q
    --> s : 0 < sin t;  p : xx j < -cos t;  q : -cos t < xx (j + 1)
    rw [mul_left_comm, ← mul_add, ← II_mul, ← II_add]
    --> ⊢ (sin t * II (rr i) (rr (i + 1)) fun x => … x t + 2 * π * … x t) ≤ …
    refine mul_le_mul_of_nonneg_left (II_mono (r_lt H hi).le (fun r _ _ => ?_) ?_ ?_) s.le
    --> r : ℝ;  x✝¹ : rr i < r;  x✝ : r < rr (i + 1)  ⊢ … r t + 2 * π * … r t ≤ …
    · have w := wirt (u := fun p => u r t p-A u r t) (fun p => (dp r t p).sub_const _) (by fun_prop) (by rw [per]) (by simp only [A]; ilin; field_simp; /-> ⊢ II (-π) π (u r t) * (2 - (1 - -1)) = 2 * 0 -/ ring)
      --> w : (II (-π) π fun x => (u r t x - A u r t) ^ 2) ≤ II (-π) π fun x => up r t x ^ 2
      have n : 0 ≤ Bt i*nu j t := mul_nonneg (H.2.2.2.1 i hi).2.2.2.2.2.2.2.2.2.1 (by unfold nu; /-> ⊢ 0 ≤ m0 j + m1 j * zet (xx j) (xx (j + 1)) (-cos t) -/ linarith only [(abs_le.1 (zet_b p q (m1 j))).1, (H.2.2.2.2.2.2.1.2.2.2.1 j hj).2.1])
      have e : Wc 1 i j r t = Wc 0 i j r t+Bt i*nu j t := by simp only [Wc, we, bee, nu]; push_cast; /-> ⊢ ww i j + 1 * Bt i * m0 j + (be i j + 1 * Bt i * m1 j) * zet (xx j) (xx (j + 1)) (-cos t) + al i j * zet (rr i) (rr (i + 1)) r = ww i j + 0 * Bt i * m0 j + (be i j + 0 * Bt i * m1 j) * zet (xx j) (xx (j + 1)) (-cos t) + al i j * zet (rr i) (rr (i + 1)) r + Bt i * (m0 j + m1 j * zet (xx j) (xx (j + 1)) (-cos t)) -/ ring
      simp only [g, A] at w ⊢; ilin
      --> w : (II (-π) π fun x => (u r t x - (2 * π)⁻¹ * II (-π) π fun p => u r t p) ^ 2) ≤ II (-π) π fun x => up r t x ^ 2
      --> ⊢ (long)
      rw [var_eq (u r t)] at w ⊢; rw [var_eq (ur r t), var_eq (ut r t), e]
      --> w : (II (-π) π fun p => u r t p ^ 2) - 2 * π * ((2 * π)⁻¹ * II (-π) π (u r t)) ^ 2 ≤ II (-π) π fun x => up r t x ^ 2
      --> ⊢ (long)
      linear_combination mul_le_mul_of_nonneg_left w n
    --> ⊢ Continuous …
    all_goals simp only [g, A, Wc, nu]; fun_prop
  --> ⊢ 2 * π * ∑ k ∈ range (nK 0), (∑ i ∈ range nr, ∑ j ∈ range nx, (∑ l ∈ range (nL 0), Fc i k l * Vb 0 l j) * (CI i j (A u) / (rr (i + 1) - rr i) / (xx (j + 1) - xx j))) ^ 2 = (2 * π)⁻¹ * ∑ k ∈ range (nK 0), (∑ i ∈ range nr, ∑ j ∈ range nx, Fv k i j / (rr (i + 1) - rr i) / (xx (j + 1) - xx j) * C3 i j u) ^ 2
  · rw [mul_sum, mul_sum]; refine sum_congr rfl fun k _ => ?_
    --> k : ℕ;  x✝ : k ∈ range (nK 0)  ⊢ 2 * π * … = (2 * π)⁻¹ * …
    rw [show ∀ x : ℝ, (2*π)⁻¹*x^2 = 2*π*((2*π)⁻¹*x)^2 from fun x => by field_simp]; congr 2
    --> ⊢ ∑ i ∈ range nr, … = (2 * π)⁻¹ * ∑ i ∈ range nr, …
    rw [mul_sum]; refine sum_congr rfl fun i _ => ?_
    --> i : ℕ;  x✝ : i ∈ range nr  ⊢ … = (2 * π)⁻¹ * …
    rw [mul_sum]; refine sum_congr rfl fun j _ => ?_
    --> j : ℕ;  x✝ : j ∈ range nx  ⊢ … = (2 * π)⁻¹ * (… * C3 i j u)
    simp only [C3, CI, A, II_mul, mul_left_comm (sin _) (2*π)⁻¹, Fv]; /-> ⊢ … * (((2 * π)⁻¹ * II (tt j) (tt (j + 1)) fun x => sin x * II (rr i) (rr (i + 1)) fun x_1 => II (-π) π fun p => u x_1 x p) / (rr (i + 1) - rr i) / (xx (j + 1) - xx j)) = (2 * π)⁻¹ * ((∑ l ∈ range (nL 0), Fc i k l * Vb 0 l j) / (rr (i + 1) - rr i) / (xx (j + 1) - xx j) * II (tt j) (tt (j + 1)) fun t => sin t * II (rr i) (rr (i + 1)) fun r => II (-π) π fun p => u r t p) -/ ring
end
noncomputable section
open MeasureTheory Filter Topology Function Real
open Numerics Finset
def Fq (k i j : ℕ) : ℝ := (√(2*π))⁻¹*(Fv k i j/(rr (i+1)-rr i)/(xx (j+1)-xx j))
def FF (k : ℕ) : Space → ℝ := pw fun i j y => Fq k i j/‖y‖^2
def od (a b W : Space → ℝ) (y : Space) (d : Fin 3 → ℝ) (v : ℝ) : ℝ := a y*∑ k, d k^2+b y*(∑ k, y k*d k)^2+W y*v^2
structure Dom (a b W : Space → ℝ) : Prop where
  i : ∀ i < nr, ∀ j < nx, ∀ y, InC i j y → Bt i ≤ a y ∧ Br i ≤ a y+b y*‖y‖^2 ∧ ww i j+be i j*zet (xx j) (xx (j+1)) (xc y)+al i j*zet (rr i) (rr (i+1)) ‖y‖ ≤ ‖y‖^2*W y
  o : ∀ y, 64 ≤ ‖y‖ → 0 ≤ a y ∧ 0 ≤ b y ∧ 0 ≤ W y
variable (H : Facts) {k : ℕ}
include H
lemma Fq0 (h : k < nK 0) (j) : Fq k 0 j = 0 := by
  rw [Fq, Fv, sum_eq_zero fun l m => by rw [(H.2.2.2.2.2.2.2.2.2.2.2.1 k h).2.1 l (mem_range.1 m), zero_mul]]; /-> ⊢ (√(2 * π))⁻¹ * (0 / (rr (0 + 1) - rr 0) / (xx (j + 1) - xx j)) = 0 -/ simp
lemma r_pos {i} (h : i < nr) (z : i ≠ 0) : 0 < rr i := r_0 H ▸ (r_lt H (i := 0) (by omega)).trans_le (r_le H (by omega) h.le)
lemma pw_far (G) {y : Space} (h : 64 ≤ ‖y‖) : pw G y = 0 := pw_out _ fun ⟨i, p, j, _, c⟩ => by linarith [c.2.1, r_64 H (i := i+1) p]
lemma FF_bc (h : k < nK 0) : BC (FF k) := pw_bc H _ (fun _ _ => by fun_prop) fun i hi j _ => ⟨‖Fq k i j‖/rr i^2, fun y c => by
  --> ⊢ ‖Fq k i j / ‖y‖ ^ 2‖ ≤ ‖Fq k i j‖ / rr i ^ 2
  by_cases z : i = 0
  --> z : i = 0
  · simp [z, Fq0 H h]
  --> z : ¬i = 0
  have := r_pos H hi z
  --> this : 0 < rr i
  rw [norm_div, norm_pow, norm_norm]; gcongr; /-> ⊢ rr i ≤ ‖y‖ -/ exact c.1.le⟩
lemma FF_int (h : k < nK 0) {u : Space → ℝ} (tu : Test u) : ∫ y, FF k y*u y = ∑ i ∈ range nr, ∑ j ∈ range nx, Fq k i j*C3 i j fun r t p => u (sph r t p) := by
  have cu := tu.c
  --> cu : Continuous u
  have a := fun c : ℝ => sph_sum H (((FF_bc H h).im tu.bc.int).const_mul c) (fun y h => by simp [FF, pw_far H _ h]) (fun i j r t p => c*(Fq k i j*u (sph r t p))) (fun _ _ _ => by fun_prop)
    fun i hi j hj r t p r0 m => le_of_eq (by rw [FF, pw_in H _ hi hj m, sph_n r0]; /-> c : ℝ;  i : ℕ;  hi : i < nr;  j : ℕ;  hj : j < nx;  r t p : ℝ;  r0 : 0 < r;  m : InC i j (sph r t p)  ⊢ c * (Fq k i j * u (sph r t p)) = r ^ 2 * (c * (Fq k i j / r ^ 2 * u (sph r t p))) -/ field_simp)
  --> a : ∀ (c : ℝ), (∑ i ∈ range nr, ∑ j ∈ range nx, C3 i j fun r t p => c * (Fq k i j * u (sph r t p))) ≤ ∫ (y : Space), c * (FF k y * u y)
  have e : ∀ i j (c : ℝ) (f : ℝ → ℝ → ℝ → ℝ), C3 i j (fun r t p => c*f r t p) = c*C3 i j f := fun i j c f => by simp only [C3, CI, II_mul, mul_left_comm (sin _) c]
  simp only [e, ← mul_sum, integral_const_mul] at a
  --> a : ∀ (c : ℝ), (c * ∑ i ∈ range nr, ∑ i_1 ∈ range nx, Fq k i i_1 * C3 i i_1 fun r t p => u (sph r t p)) ≤ c * ∫ (a : Space), FF k a * u a
  linarith [a 1, a (-1)]
lemma FF_norm (h : k < nK 0) : ∫ y, FF k y*FF k y ≤ Cn k := by
  have a := sph_sum H (((FF_bc H h).im (FF_bc H h).int).const_mul (-1)) (fun y h => by simp [FF, pw_far H _ h]) (fun i j r t p => -Fq k i j^2*(max r (rr i)^2)⁻¹) (fun i hi j => by
    --> i : ℕ;  hi : i < nr;  j : ℕ  ⊢ Continuous fun p => -Fq k i j ^ 2 * (max p.1 (rr i) ^ 2)⁻¹
    by_cases z : i = 0
    --> z : i = 0
    · simp [z, Fq0 H h, continuous_const]
    --> z : ¬i = 0
    have := r_pos H hi z; /-> this : 0 < rr i -/ fun_prop (disch := intros; /-> x✝ : ℝ × ℝ × ℝ  ⊢ max x✝.1 (rr i) ^ 2 ≠ 0 -/ positivity))
    fun i hi j hj r t p r0 m => le_of_eq (by rw [FF, pw_in H _ hi hj m, sph_n r0, max_eq_left (m.1.le.trans_eq (sph_n r0 _ _))]; /-> i : ℕ;  hi : i < nr;  j : ℕ;  hj : j < nx;  r t p : ℝ;  r0 : 0 < r;  m : InC i j (sph r t p)  ⊢ -Fq k i j ^ 2 * (r ^ 2)⁻¹ = r ^ 2 * (-1 * (Fq k i j / r ^ 2 * (Fq k i j / r ^ 2))) -/ field_simp)
  --> a : (∑ i ∈ range nr, ∑ j ∈ range nx, C3 i j fun r t p => -Fq k i j ^ 2 * (max r (rr i) ^ 2)⁻¹) ≤ ∫ (y : Space), -1 * (FF k y * FF k y)
  rw [integral_const_mul, neg_one_mul, le_neg] at a
  --> a : ∫ (a : Space), FF k a * FF k a ≤ -∑ i ∈ range nr, …
  refine a.trans (le_trans (le_of_eq ?_) (H.2.2.2.2.2.2.2.2.2.2.2.1 k h).2.2)
  --> ⊢ (-∑ i ∈ range nr, ∑ j ∈ range nx, C3 i j fun r t p => -Fq k i j ^ 2 * (max r (rr i) ^ 2)⁻¹) = ∑ i ∈ range nr, ∑ j ∈ range nx, if i = 0 then 0 else Fv k i j ^ 2 / ((rr (i + 1) - rr i) * (xx (j + 1) - xx j) * (rr i * rr (i + 1)))
  simp only [← sum_neg_distrib]; refine sum_congr rfl fun i hi => sum_congr rfl fun j hj => ?_
  --> i : ℕ;  hi : i ∈ range nr;  j : ℕ;  hj : j ∈ range nx
  --> ⊢ (-C3 i j fun r t p => -Fq k i j ^ 2 * (max r (rr i) ^ 2)⁻¹) = if i = 0 then 0 else Fv k i j ^ 2 / ((rr (i + 1) - rr i) * (xx (j + 1) - xx j) * (rr i * rr (i + 1)))
  rw [mem_range] at hi hj
  --> hi : i < nr;  hj : j < nx
  simp only [C3, CI, II_const, II_mul, mul_comm (sin _)]
  --> ⊢ -((π - -π) * (-Fq k i j ^ 2 * II (rr i) (rr (i + 1)) fun x => (max x (rr i) ^ 2)⁻¹) * II (tt j) (tt (j + 1)) sin) = …
  split_ifs with z
  --> z : i = 0
  --> ⊢ -((π - -π) * (-Fq k i j ^ 2 * II (rr i) (rr (i + 1)) fun x => (max x (rr i) ^ 2)⁻¹) * II (tt j) (tt (j + 1)) sin) = 0
  · simp [z, Fq0 H h]
  --> z : ¬i = 0
  --> ⊢ -((π - -π) * (-Fq k i j ^ 2 * II (rr i) (rr (i + 1)) fun x => (max x (rr i) ^ 2)⁻¹) * II (tt j) (tt (j + 1)) sin) = Fv k i j ^ 2 / ((rr (i + 1) - rr i) * (xx (j + 1) - xx j) * (rr i * rr (i + 1)))
  have p := r_pos H hi z; have l := r_lt H hi; have q := p.trans l
  --> p : 0 < rr i;  l : rr i < rr (i + 1);  q : 0 < rr (i + 1)
  have : II (rr i) (rr (i+1)) (fun r => (max r (rr i)^2)⁻¹) = -(rr (i+1))⁻¹- -(rr i)⁻¹ := intervalIntegral.integral_eq_sub_of_hasDerivAt (f := fun r : ℝ => -r⁻¹) (fun r m => by
    --> r : ℝ;  m : r ∈ Set.uIcc (rr i) (rr (i + 1))  ⊢ HasDerivAt (fun r => -r⁻¹) (max r (rr i) ^ 2)⁻¹ r
    rw [Set.uIcc_of_le l.le] at m; exact (hasDerivAt_inv (p.trans_le m.1).ne').neg.congr_deriv (by simp [m.1])) (Continuous.intervalIntegrable (by fun_prop (disch := intros; positivity)) _ _)
  have a := sub_pos.2 l; have b := sub_pos.2 (x_lt H hj)
  --> a : 0 < rr (i + 1) - rr i;  b : 0 < xx (j + 1) - xx j
  rw [this, II_ftc (tcell H hj).d, tt_cos H hj.le, tt_cos H (j := j+1) hj, Fq, mul_pow, inv_pow, sq_sqrt two_pi_pos.le]; field_simp; /-> ⊢ (1 - -1) * Fv k i j ^ 2 * (-rr i - -rr (i + 1)) = 2 * Fv k i j ^ 2 * (rr (i + 1) - rr i) -/ ring
lemma nu_le {j} (hj : j < nx) (t) : nu j t*sin t^2 ≤ 1 := by
  have p := (abs_nonneg _).trans_lt (H.2.2.2.2.2.2.1.2.2.2.1 j hj).2.1
  --> p : 0 < m0 j
  have q : 0 < 1-xm j^2 := one_div_pos.1 p
  have b := sub_pos.2 (x_lt H hj)
  --> b : 0 < xx (j + 1) - xx j
  rcases le_total (nu j t) 0 with n|n
  --> n : nu j t ≤ 0
  · nlinarith [sq_nonneg (sin t)]
  --> n : 0 ≤ nu j t
  have z : zet (xx j) (xx (j+1)) (-cos t) = 2*(-cos t-xm j)/(xx (j+1)-xx j) := by unfold zet xm; /-> ⊢ (2 * -cos t - xx j - xx (j + 1)) / (xx (j + 1) - xx j) = 2 * (-cos t - (xx j + xx (j + 1)) / 2) / (xx (j + 1) - xx j) -/ ring
  have : nu j t*(sin t^2+(cos t+xm j)^2) = 1-(2*xm j*(cos t+xm j)*m0 j)^2 := by simp only [nu, z, m1, m0, sin_sq]; field_simp; /-> ⊢ (1 - xm j ^ 2 + xm j * 2 * (-cos t - xm j)) * (1 - cos t ^ 2 + (cos t + xm j) ^ 2) = (1 - xm j ^ 2) ^ 2 - xm j ^ 2 * 2 ^ 2 * (cos t + xm j) ^ 2 -/ ring
  linarith [mul_nonneg n (sq_nonneg (cos t+xm j)), sq_nonneg (2*xm j*(cos t+xm j)*m0 j)]
lemma onebody {a b W} (D : Dom a b W) {u : Space → ℝ} (tu : Test u) (it : Integrable fun y => od a b W y (fun k => fderiv ℝ u y (e3 k)) (u y)) :
    0 ≤ (∫ y, od a b W y (fun k => fderiv ℝ u y (e3 k)) (u y))+∑ k ∈ range (nK 0), (∫ y, FF k y*u y)^2 := by
  obtain ⟨d, hd⟩ : ∃ d : Fin 3 → Space → ℝ, ∀ k y, fderiv ℝ u y (e3 k) = d k y := ⟨_, fun _ _ => rfl⟩
  have cu := tu.c
  --> cu : Continuous u
  have cd : ∀ k, Continuous (d k) := fun k => by simpa only [hd] using (tu.der (e3 k)).c
  have ch := fun {f g h : ℝ → ℝ} {f' g' h' x : ℝ} (a : HasDerivAt f f' x) (b : HasDerivAt g g' x) (c : HasDerivAt h h' x) =>
    (tu.d _).hasFDerivAt.comp_hasDerivAt x (((a.smul_const (e3 0)).fun_add (b.smul_const (e3 1))).fun_add (c.smul_const (e3 2)))
  --> ch : ∀ {f g h : ℝ → ℝ} {f' g' h' x : ℝ}, HasDerivAt f f' x → HasDerivAt g g' x → HasDerivAt h h' x → HasDerivAt (u ∘ fun i => f i • e3 0 + g i • e3 1 + h i • e3 2) ((fderiv ℝ u (f x • e3 0 + g x • e3 1 + h x • e3 2)) (f' • e3 0 + g' • e3 1 + h' • e3 2)) x
  have F := form3 H (u := fun r t p => u (sph r t p)) (ur := fun r t p => sin t*(cos p*d 0 (sph r t p)+sin p*d 1 (sph r t p))+cos t*d 2 (sph r t p))
    (ut := fun r t p => r*(cos t*(cos p*d 0 (sph r t p)+sin p*d 1 (sph r t p))-sin t*d 2 (sph r t p))) (up := fun r t p => r*sin t*(cos p*d 1 (sph r t p)-sin p*d 0 (sph r t p)))
    (by fun_prop) (by fun_prop) (by fun_prop) (by fun_prop)
    (fun r t p => (ch (((hasDerivAt_id' r).mul_const (sin t)).mul_const (cos p)) (((hasDerivAt_id' r).mul_const (sin t)).mul_const (sin p)) ((hasDerivAt_id' r).mul_const (cos t))).congr_deriv (by simp only [map_add, map_smul, smul_eq_mul, hd, sph]; /-> r t p : ℝ  ⊢ (long) -/ ring))
    (fun r t p => (ch (((hasDerivAt_sin t).const_mul r).mul_const (cos p)) (((hasDerivAt_sin t).const_mul r).mul_const (sin p)) ((hasDerivAt_cos t).const_mul r)).congr_deriv (by simp only [map_add, map_smul, smul_eq_mul, hd, sph]; ring))
    (fun r t p => (ch ((hasDerivAt_cos p).const_mul (r*sin t)) ((hasDerivAt_sin p).const_mul (r*sin t)) (hasDerivAt_const p (r*cos t))).congr_deriv (by simp only [map_add, map_smul, smul_eq_mul, hd, sph]; ring)) (by simp [sph])
  refine F.trans (add_le_add (sph_sum H it (fun y h => by obtain ⟨_, _, _⟩ := D.o y h; unfold od; positivity) _ (fun i _ j => by unfold Wc nu; fun_prop) fun i hi j hj r t p r0 m => ?_) (le_of_eq ?_))
  --> i : ℕ;  hi : i < nr;  j : ℕ;  hj : j < nx;  r t p : ℝ;  r0 : 0 < r;  m : InC i j (sph r t p)
  --> ⊢ (long)
  · obtain ⟨h1, h2, h3⟩ := D.i i hi j hj _ m
    --> h1 : Bt i ≤ a (sph r t p);  h2 : Br i ≤ a (sph r t p) + b (sph r t p) * ‖sph r t p‖ ^ 2
    --> h3 : ww i j + be i j * zet (xx j) (xx (j + 1)) (xc (sph r t p)) + al i j * zet (rr i) (rr (i + 1)) ‖sph r t p‖ ≤ ‖sph r t p‖ ^ 2 * W (sph r t p)
    --> ⊢ (long)
    have m1 := m.1.le
    --> m1 : rr i ≤ ‖sph r t p‖  ⊢ (long)
    simp only [sph_n r0, sph_x r0] at h2 h3 m1
    --> h2 : Br i ≤ a (sph r t p) + b (sph r t p) * r ^ 2
    --> h3 : ww i j + be i j * zet (xx j) (xx (j + 1)) (-cos t) + al i j * zet (rr i) (rr (i + 1)) r ≤ r ^ 2 * W (sph r t p)
    --> m1 : rr i ≤ r  ⊢ (long)
    obtain ⟨B1, B2, -⟩ := (H.2.2.2.1 i hi).2.2.2.2.2.2.2.2.2
    --> B1 : 0 ≤ Bt i;  B2 : 0 ≤ Br i  ⊢ (long)
    have e1 : ∀ d : Fin 3 → ℝ, ∑ k, sph r t p k*d k = r*(sin t*(cos p*d 0+sin p*d 1)+cos t*d 2) := fun d => by simp [Fin.sum_univ_three, sph]; /-> hd : ∀ (k : Fin 3) (y : Space), (fderiv ℝ u y) (e3 k) = d✝ k y;  cd : ∀ (k : Fin 3), Continuous (d✝ k);  d : Fin 3 → ℝ  ⊢ r * sin t * cos p * d 0 + r * sin t * sin p * d 1 + r * cos t * d 2 = r * (sin t * (cos p * d 0 + sin p * d 1) + cos t * d 2) -/ ring
    have e2 : ∀ d : Fin 3 → ℝ, ∑ k, d k^2 = (sin t*(cos p*d 0+sin p*d 1)+cos t*d 2)^2+(cos t*(cos p*d 0+sin p*d 1)-sin t*d 2)^2+(cos p*d 1-sin p*d 0)^2 := fun d => by
      --> hd : ∀ (k : Fin 3) (y : Space), (fderiv ℝ u y) (e3 k) = d✝ k y;  cd : ∀ (k : Fin 3), Continuous (d✝ k)
      --> d : Fin 3 → ℝ
      --> ⊢ ∑ k, d k ^ 2 = (sin t * (cos p * d 0 + sin p * d 1) + cos t * d 2) ^ 2 + (cos t * (cos p * d 0 + sin p * d 1) - sin t * d 2) ^ 2 + (cos p * d 1 - sin p * d 0) ^ 2
      rw [Fin.sum_univ_three]; /-> ⊢ d 0 ^ 2 + d 1 ^ 2 + d 2 ^ 2 = … -/ linear_combination -((cos p*d 0+sin p*d 1)^2+d 2^2)*sin_sq_add_cos_sq t-(d 0^2+d 1^2)*sin_sq_add_cos_sq p
    simp only [od, hd, e1, e2, Wc, we, bee, Nat.cast_zero, zero_mul, add_zero]
    generalize sin t*(cos p*d 0 (sph r t p)+sin p*d 1 (sph r t p))+cos t*d 2 (sph r t p) = X
    --> X : ℝ  ⊢ (long)
    generalize cos t*(cos p*d 0 (sph r t p)+sin p*d 1 (sph r t p))-sin t*d 2 (sph r t p) = Y
    --> Y : ℝ
    --> ⊢ rr i ^ 2 * Br i * X ^ 2 + (ww i j + be i j * zet (xx j) (xx (j + 1)) (-cos t) + al i j * zet (rr i) (rr (i + 1)) r) * u (sph r t p) ^ 2 + Bt i * (r * Y) ^ 2 + Bt i * nu j t * (r * sin t * (cos p * d 1 (sph r t p) - sin p * d 0 (sph r t p))) ^ 2 ≤ r ^ 2 * (a (sph r t p) * (X ^ 2 + Y ^ 2 + (cos p * d 1 (sph r t p) - sin p * d 0 (sph r t p)) ^ 2) + b (sph r t p) * (r * X) ^ 2 + W (sph r t p) * u (sph r t p) ^ 2)
    generalize cos p*d 1 (sph r t p)-sin p*d 0 (sph r t p) = Z
    --> Z : ℝ
    --> ⊢ … + Bt i * nu j t * (r * sin t * Z) ^ 2 ≤ r ^ 2 * (a (sph r t p) * (X ^ 2 + Y ^ 2 + Z ^ 2) + b (sph r t p) * (r * X) ^ 2 + W (sph r t p) * u (sph r t p) ^ 2)
    linear_combination X^2*mul_le_mul (pow_le_pow_left₀ (r_nn H hi.le) m1 2) h2 B2 (sq_nonneg r)+r^2*(Y^2+Z^2)*h1+Bt i*r^2*Z^2*nu_le H hj t+u (sph r t p)^2*h3
  --> ⊢ (2 * π)⁻¹ * ∑ k ∈ range (nK 0), (∑ i ∈ range nr, ∑ j ∈ range nx, Fv k i j / (rr (i + 1) - rr i) / (xx (j + 1) - xx j) * C3 i j fun r t p => u (sph r t p)) ^ 2 = …
  · rw [mul_sum]; refine sum_congr rfl fun k m => ?_
    --> k : ℕ;  m : k ∈ range (nK 0)  ⊢ (2 * π)⁻¹ * … = (∫ (y : Space), FF k y * u y) ^ 2
    simp only [FF_int H (mem_range.1 m) tu, Fq, mul_assoc, ← mul_sum, mul_pow, inv_pow, sq_sqrt two_pi_pos.le]
lemma manybody {a b W} (D : Dom a b W) {ψ} (st : Mol.IsState ψ) (it : ∀ i, Integrable fun x : Cfg => od a b W (x i) (DD ψ i · x) (ψ x)) :
    IG (fun x => ∑ i, od a b W (x i) (DD ψ i · x) (ψ x)) (-(2*∑ k ∈ range (nK 0), Cn k)) := by
  have h := stT st
  --> h : Test ψ
  have A := IG.sum univ fun i => slice_pos i (H := fun x => od a b W (x i) (DD ψ i · x) (ψ x)+∑ k : Fin (nK 0), Pr (FF k) ψ i x*ψ x)
    ((it i).add (integrable_finset_sum _ fun k _ => (Pr_bc (FF_bc H k.2) h.bc i).im h.bc.int)) fun x => by
    --> i : Fin 10;  x : Fin 10 → Space
    --> ⊢ 0 ≤ ∫ (y : Space), od a b W (update x i y i) (fun x_1 => DD ψ i x_1 (update x i y)) (ψ (update x i y)) + ∑ k, Pr (FF ↑k) ψ i (update x i y) * ψ (update x i y)
    have tu : Test fun y => ψ (update x i y) := ⟨h.sm.comp (contDiff_update _ x i), h.cs.comp_isClosedEmbedding (isClosedEmbedding_update x i)⟩
    have d : ∀ y k, DD ψ i k (update x i y) = fderiv ℝ (fun y => ψ (update x i y)) y (e3 k) := fun y k => by
      --> y : Space;  k : Fin 3  ⊢ DD ψ i k (update x i y) = (fderiv ℝ (fun y => ψ (update x i y)) y) (e3 k)
      have : HasFDerivAt (fun y => ψ (update x i y)) _ y := (h.d _).hasFDerivAt.comp y (hasFDerivAt_update x y)
      --> this : HasFDerivAt (fun y => ψ (update x i y)) (fderiv ℝ ψ (update x i y) ∘SL ContinuousLinearMap.pi (Pi.single i (ContinuousLinearMap.id ℝ Space))) y
      rw [this.fderiv]; refine congrArg (fderiv ℝ ψ (update x i y)) (funext fun j => ?_)
      --> j : Fin 10
      --> ⊢ ev i k j = ↑(ContinuousLinearMap.pi (Pi.single i (ContinuousLinearMap.id ℝ Space))) (e3 k) j
      by_cases e : j = i
      --> e : j = i
      · subst e; /-> tu : Test fun y => ψ (update x j y);  this : HasFDerivAt (fun y => ψ (update x j y)) (fderiv ℝ ψ (update x j y) ∘SL ContinuousLinearMap.pi (Pi.single j (ContinuousLinearMap.id ℝ Space))) y  ⊢ ev j k j = ↑(ContinuousLinearMap.pi (Pi.single j (ContinuousLinearMap.id ℝ Space))) (e3 k) j -/ simp [ev]
      --> e : ¬j = i
      · simp [ev, e]
    have i1 : ∀ k ∈ (univ : Finset (Fin (nK 0))), Integrable fun y => Pr (FF k) ψ i (update x i y)*ψ (update x i y) := fun k _ => by
      --> k : Fin (nK 0);  x✝ : k ∈ univ
      --> ⊢ Integrable (fun y => Pr (FF ↑k) ψ i (update x i y) * ψ (update x i y)) volume
      simp only [Pr, an, update_idem, update_self, mul_assoc]; /-> ⊢ Integrable (fun y => (∫ (y : Space), FF (↑k) y * ψ (update x i y)) * (FF (↑k) y * ψ (update x i y))) volume -/ exact ((FF_bc H k.2).im tu.bc.int).const_mul _
    have i2 := integrable_finset_sum _ i1
    --> i2 : Integrable (fun a => ∑ i_1, Pr (FF ↑i_1) ψ i (update x i a) * ψ (update x i a)) volume
    simp only [update_self, d]
    --> ⊢ 0 ≤ ∫ (y : Space), od a b W y (fun x_1 => (fderiv ℝ (fun y => ψ (update x i y)) y) (e3 x_1)) (ψ (update x i y)) + …
    by_cases c : Integrable fun y => od a b W y (fun k => fderiv ℝ (fun y => ψ (update x i y)) y (e3 k)) (ψ (update x i y))
    --> c : Integrable (fun y => od a b W y (fun k => (fderiv ℝ (fun y => ψ (update x i y)) y) (e3 k)) (ψ (update x i y))) volume
    · rw [integral_add c i2, integral_finset_sum _ i1]; simp only [Pr_sl]
      --> ⊢ 0 ≤ (∫ (a_1 : Space), od a b W a_1 (fun k => (fderiv ℝ (fun y => ψ (update x i y)) a_1) (e3 k)) (ψ (update x i a_1))) + ∑ x_1, an (FF ↑x_1) ψ i x * an (FF ↑x_1) ψ i x
      simpa only [sum_range, sq, an] using onebody H D tu c
    --> c : ¬Integrable (fun y => od a b W y (fun k => (fderiv ℝ (fun y => ψ (update x i y)) y) (e3 k)) (ψ (update x i y))) volume
    · rw [integral_undef (mt (integrable_add_iff_integrable_left' i2).1 c)]
  --> A : IG (fun x => ∑ i, (od a b W (x i) (fun x_1 => DD ψ i x_1 x) (ψ x) + ∑ k, Pr (FF ↑k) ψ i x * ψ x)) (∑ i, 0)
  have B := A.add (IG.sum univ fun k : Fin (nK 0) => pauli (FF_bc H k.2) st (H.2.2.2.2.2.2.2.2.2.2.2.1 k k.2).1 (FF_norm H k.2))
  --> B : IG (fun x => ∑ i, (od a b W (x i) (fun x_1 => DD ψ i x_1 x) (ψ x) + ∑ k, Pr (FF ↑k) ψ i x * ψ x) + ∑ i, -∑ i_1, Pr (FF ↑i) ψ i_1 x * ψ x) (∑ i, 0 + ∑ i, -(2 * Cn ↑i))
  convert B using 1
  --> ⊢ … = fun x => ∑ i, (od a b W (x i) (fun x_1 => DD ψ i x_1 x) (ψ x) + ∑ k, Pr (FF ↑k) ψ i x * ψ x) + ∑ i, -∑ i_1, Pr (FF ↑i) ψ i_1 x * ψ x
  · funext x; rw [sum_add_distrib, sum_neg_distrib, sum_comm]; /-> x : Cfg  ⊢ … = ∑ x_1, od a b W (x x_1) (fun x_2 => DD ψ x_1 x_2 x) (ψ x) + ∑ y, ∑ x_1, Pr (FF ↑y) ψ x_1 x * ψ x + -∑ x_1, ∑ i, Pr (FF ↑x_1) ψ i x * ψ x -/ ring
  --> ⊢ -(2 * ∑ k ∈ range (nK 0), Cn k) = ∑ i, 0 + ∑ i, -(2 * Cn ↑i)
  · simp [sum_range, mul_sum]
end
noncomputable section
open MeasureTheory Filter Topology Function Real
open Numerics Finset
def GT (n k : ℕ) (x : ℝ) : ℝ := Gd n k x⁻¹*expNegInvGlue x
lemma GT0 (k) : GT 0 k = fun x => x⁻¹^k*expNegInvGlue x := by funext x; rw [GT, Gd]; /-> x : ℝ  ⊢ (if 0 = 0 then x⁻¹ ^ k else Gd (0 - 1) (k + 2) x⁻¹ - ↑k * Gd (0 - 1) (k + 1) x⁻¹) * expNegInvGlue x = x⁻¹ ^ k * expNegInvGlue x -/ rfl
lemma GT1 (n k) : GT (n+1) k = fun x => GT n (k+2) x-k*GT n (k+1) x := by funext x; rw [GT, Gd]; simp [GT]; /-> x : ℝ  ⊢ (Gd n (k + 2) x⁻¹ - ↑k * Gd n (k + 1) x⁻¹) * expNegInvGlue x = Gd n (k + 2) x⁻¹ * expNegInvGlue x - ↑k * (Gd n (k + 1) x⁻¹ * expNegInvGlue x) -/ ring
lemma GT_d (n k x) : HasDerivAt (GT n k) (GT (n+1) k x) x := by
  induction n generalizing k with
  | zero =>
    --> ⊢ HasDerivAt (GT 0 k) (GT (0 + 1) k x) x
    have := expNegInvGlue.hasDerivAt_polynomial_eval_inv_mul (Polynomial.X^k) x
    --> this : HasDerivAt (fun x => Polynomial.eval x⁻¹ (Polynomial.X ^ k) * expNegInvGlue x) (Polynomial.eval x⁻¹ (Polynomial.X ^ 2 * (Polynomial.X ^ k - Polynomial.derivative (Polynomial.X ^ k))) * expNegInvGlue x) x
    simp only [Polynomial.eval_pow, Polynomial.eval_X] at this
    --> this : HasDerivAt (fun x => x⁻¹ ^ k * expNegInvGlue x) … x
    simp only [GT1, GT0]; refine this.congr_deriv ?_
    --> ⊢ Polynomial.eval x⁻¹ (Polynomial.X ^ 2 * (Polynomial.X ^ k - Polynomial.derivative (Polynomial.X ^ k))) * expNegInvGlue x = x⁻¹ ^ (k + 2) * expNegInvGlue x - ↑k * (x⁻¹ ^ (k + 1) * expNegInvGlue x)
    rw [Polynomial.derivative_X_pow]; /-> ⊢ Polynomial.eval x⁻¹ (Polynomial.X ^ 2 * (Polynomial.X ^ k - Polynomial.C ↑k * Polynomial.X ^ (k - 1))) * expNegInvGlue x = … -/ cases k <;> simp [-inv_pow, -mul_eq_mul_right_iff] <;> ring
  --> ih : ∀ (k : ℕ), HasDerivAt (GT n k) (GT (n + 1) k x) x
  --> ⊢ HasDerivAt (GT (n + 1) k) (GT (n + 1 + 1) k x) x
  | succ n ih => rw [GT1 (n+1), GT1 n k]; /-> ⊢ HasDerivAt (fun x => GT n (k + 2) x - ↑k * GT n (k + 1) x) ((fun x => GT (n + 1) (k + 2) x - ↑k * GT (n + 1) (k + 1) x) x) x -/ exact (ih _).sub ((ih _).const_mul _)
lemma GT_b (n k x) : |GT n k x| ≤ Gb n k := by
  induction n generalizing k with
  | zero =>
    --> ⊢ |GT 0 k x| ≤ Gb 0 k
    rw [GT0, Gb]; simp only [expNegInvGlue, if_true]; split_ifs with h
    --> h : x ≤ 0  ⊢ |x⁻¹ ^ k * 0| ≤ ↑k.factorial
    · simp
    --> h : ¬x ≤ 0  ⊢ |x⁻¹ ^ k * rexp (-x⁻¹)| ≤ ↑k.factorial
    have h := not_le.1 h
    --> h : 0 < x
    have := pow_div_factorial_le_exp _ (inv_pos.2 h).le k
    --> this : x⁻¹ ^ k / ↑k.factorial ≤ rexp x⁻¹
    rw [abs_of_pos (by positivity), exp_neg, ← div_eq_mul_inv]; /-> ⊢ x⁻¹ ^ k / rexp x⁻¹ ≤ ↑k.factorial -/ rwa [div_le_comm₀ (by positivity) (by positivity)]
  --> ih : ∀ (k : ℕ), |GT n k x| ≤ Gb n k  ⊢ |GT (n + 1) k x| ≤ Gb (n + 1) k
  | succ n ih => rw [GT1, Gb, if_neg (by omega)]; /-> ⊢ |(fun x => GT n (k + 2) x - ↑k * GT n (k + 1) x) x| ≤ Gb (n + 1 - 1) (k + 2) + ↑k * Gb (n + 1 - 1) (k + 1) -/ exact (abs_sub _ _).trans (add_le_add (ih _) (by rw [abs_mul, Nat.abs_cast]; gcongr; /-> ⊢ |GT n (k + 1) x| ≤ Gb (n + 1 - 1) (k + 1) -/ exact ih _))
lemma GG_eq (n x) : GG n x = GT n 0 x := by simp [GG, GT, expNegInvGlue]
lemma ff_d (e n s) : HasDerivAt (ff e n) (ff e (n+1) s) s := by
  unfold ff; simp only [GG_eq]
  --> ⊢ HasDerivAt (fun s => ∑ x ∈ range 12, bc e x * (-bk e x) ^ n * GT n 0 (bk e x * (bR e x - s))) (∑ x ∈ range 12, bc e x * (-bk e x) ^ (n + 1) * GT (n + 1) 0 (bk e x * (bR e x - s))) s
  exact HasDerivAt.fun_sum fun k _ => (((GT_d n 0 _).comp s (((hasDerivAt_id' s).const_sub (bR e k)).const_mul (bk e k))).const_mul _).congr_deriv (by ring)
@[fun_prop] lemma ff_sm (e n) : ContDiff ℝ (⊤:ℕ∞) (ff e n) := contDiff_of_differentiable_iteratedDeriv fun m _ => by
  --> ⊢ Differentiable ℝ (iteratedDeriv m (ff e n))
  have : ∀ m, iteratedDeriv m (ff e n) = ff e (n+m) := fun m => by
    --> x✝ : ↑m✝ ≤ ⊤  ⊢ iteratedDeriv m (ff e n) = ff e (n + m)
    induction m with
    --> ⊢ iteratedDeriv 0 (ff e n) = ff e (n + 0)
    | zero => simp
    --> ih : iteratedDeriv m (ff e n) = ff e (n + m)  ⊢ iteratedDeriv (m + 1) (ff e n) = ff e (n + (m + 1))
    | succ m ih => rw [iteratedDeriv_succ, ih]; /-> ⊢ deriv (ff e (n + m)) = ff e (n + (m + 1)) -/ exact funext fun s => (ff_d _ _ s).deriv
  rw [this]; /-> ⊢ Differentiable ℝ (ff e (n + m)) -/ exact fun s => (ff_d _ _ s).differentiableAt
lemma ff_lip {e n m h B} (b : ∀ s ∈ Metric.closedBall m h, |ff e (n+1) s| ≤ B) {s} (k : s ∈ Metric.closedBall m h) : |ff e n s-ff e n m| ≤ B*h :=
  ((convex_closedBall m h).norm_image_sub_le_of_norm_hasDerivWithin_le (fun x _ => (ff_d e n x).hasDerivWithinAt) b (Metric.mem_closedBall_self (dist_nonneg.trans k)) k).trans
    (mul_le_mul_of_nonneg_left k ((abs_nonneg _).trans (b s k)))
lemma fb_b (d e n m h) : ∀ s ∈ Metric.closedBall m h, |ff e n s| ≤ fb d e n m h := by
  induction d generalizing n with
  --> ⊢ ∀ s ∈ Metric.closedBall m h, |ff e n s| ≤ fb 0 e n m h
  | zero => intro s _; rw [fb, if_pos rfl, sum_mul]; /-> s : ℝ;  a✝ : s ∈ Metric.closedBall m h  ⊢ |ff e n s| ≤ ∑ i ∈ range 12, |bc e i * (-bk e i) ^ n| * Gb n 0 -/ exact (abs_sum_le_sum_abs _ _).trans (sum_le_sum fun k _ => by rw [abs_mul, GG_eq]; gcongr; /-> k : ℕ;  x✝ : k ∈ range 12  ⊢ |GT n 0 (bk e k * (bR e k - s))| ≤ Gb n 0 -/ exact GT_b _ _ _)
  --> ih : ∀ (n : ℕ), ∀ s ∈ Metric.closedBall m h, |ff e n s| ≤ fb d e n m h
  --> ⊢ ∀ s ∈ Metric.closedBall m h, |ff e n s| ≤ fb (d + 1) e n m h
  | succ d ih => intro s k; rw [fb, if_neg (by omega), Nat.add_sub_cancel]; /-> s : ℝ;  k : s ∈ Metric.closedBall m h  ⊢ |ff e n s| ≤ |ff e n m| + fb d e (n + 1) m h * h -/ linarith [ff_lip (ih (n+1)) k, abs_sub_abs_le_abs_sub (ff e n s) (ff e n m)]
def Sr (a r : ℝ) : ℝ := √(r^2+a^2)
lemma Sr_sq (a r) : Sr a r^2 = r^2+a^2 := sq_sqrt (by positivity)
lemma Sr_ge (a r) : r ≤ Sr a r := le_sqrt_of_sq_le (by nlinarith)
lemma Sr_pos {a} (h : 0 < a) (r) : 0 < Sr a r := by unfold Sr; positivity
def P0 (s : ℝ) : ℝ := ff 0 0 s/s
def P1 (s : ℝ) : ℝ := ff 0 1 s/s^2-ff 0 0 s/s^3
def P2 (s : ℝ) : ℝ := ff 0 2 s/s^3-3*(ff 0 1 s/s^4)+3*(ff 0 0 s/s^5)
def P3 (s : ℝ) : ℝ := ff 0 3 s/s^4-6*(ff 0 2 s/s^5)+15*(ff 0 1 s/s^6)-15*(ff 0 0 s/s^7)
def U0 (a s : ℝ) : ℝ := (ff 1 0 s+3*P0 s+(s^2-a^2)*P1 s)/2
def U1 (a s : ℝ) : ℝ := (ff 1 1 s/s+5*P1 s+(s^2-a^2)*P2 s)/2
def U2 (a s : ℝ) : ℝ := (ff 1 2 s/s^2-ff 1 1 s/s^3+7*P2 s+(s^2-a^2)*P3 s)/2
def LU (a r : ℝ) : ℝ := -(3*U1 a (Sr a r)+r^2*U2 a (Sr a r))/2-0.159155*(15/4)*a^4/Sr a r^7
lemma ff_z (H : Facts) {s : ℝ} (h : 1.2735 ≤ s) (e n) (he : e < 2) : ff e n s = 0 := sum_eq_zero fun k m => by
  --> ⊢ bc e k * (-bk e k) ^ n * GG n (bk e k * (bR e k - s)) = 0
  obtain ⟨a, b⟩ := H.2.2.1.1 e he k (mem_range.1 m)
  --> a : 0 < bk e k;  b : bR e k ≤ 1.2735
  rw [GG, if_pos (mul_nonpos_of_nonneg_of_nonpos a.le (by linarith)), mul_zero]
lemma g_eq (s) : ff 1 0 s = ∑ k ∈ range 12, bc 1 k*expNegInvGlue (2*(bk 1 k*(bR 1 k-s)))^2 := sum_congr rfl fun k _ => by
  --> ⊢ bc 1 k * (-bk 1 k) ^ 0 * GG 0 (bk 1 k * (bR 1 k - s)) = bc 1 k * expNegInvGlue (2 * (bk 1 k * (bR 1 k - s))) ^ 2
  generalize bk 1 k*(bR 1 k-s) = x
  --> x : ℝ  ⊢ bc 1 k * (-bk 1 k) ^ 0 * GG 0 x = bc 1 k * expNegInvGlue (2 * x) ^ 2
  simp only [GG_eq, GT0, pow_zero, mul_one, one_mul, expNegInvGlue, show 2*x ≤ 0 ↔ x ≤ 0 by constructor <;> intro <;> linarith]
  --> ⊢ (bc 1 k * if x ≤ 0 then 0 else rexp (-x⁻¹)) = bc 1 k * (if x ≤ 0 then 0 else rexp (-(2 * x)⁻¹)) ^ 2
  split_ifs; simp; rw [sq, ← exp_add]; /-> h✝ : ¬x ≤ 0  ⊢ bc 1 k * rexp (-x⁻¹) = bc 1 k * rexp (-(2 * x)⁻¹ + -(2 * x)⁻¹) -/ ring_nf
lemma g_nn (H : Facts) (s) : 0 ≤ ff 1 0 s := by rw [g_eq]; /-> ⊢ 0 ≤ ∑ k ∈ range 12, bc 1 k * expNegInvGlue (2 * (bk 1 k * (bR 1 k - s))) ^ 2 -/ exact sum_nonneg fun k m => mul_nonneg (H.2.2.1.2.1 k (mem_range.1 m)) (sq_nonneg _)
lemma lin_hi {a b x : ℝ} (p : a ≤ x) (q : x ≤ b) (c : ℝ) : x*c ≤ max (a*c) (b*c) := by
  rcases le_total c 0 with h|h
  exacts [le_max_of_le_left (by nlinarith), le_max_of_le_right (by nlinarith)]
lemma lin_lo {a b x : ℝ} (p : a ≤ x) (q : x ≤ b) (c : ℝ) : min (a*c) (b*c) ≤ x*c := by
  rcases le_total 0 c with h|h
  exacts [min_le_of_left_le (by nlinarith), min_le_of_right_le (by nlinarith)]
structure Bin (a : ℝ) (i : ℕ) (r : ℝ) : Prop where
  H : Facts
  a0 : 0 < a
  a1 : a ≤ 1e-30
  hi : i < nr
  l : rr i ≤ r
  u : r ≤ rr (i+1)
section
variable {a r : ℝ} {i : ℕ} (B : Bin a i r)
include B
lemma Bin.r0 : 0 ≤ r := (r_nn B.H B.hi.le).trans B.l
lemma Bin.sle : Sr a r ≤ r+1e-30 := by
  have := B.r0; have := B.a0
  --> this✝ : 0 ≤ r;  this : 0 < a
  exact le_trans (b := r+a) (sqrt_le_iff.2 ⟨by positivity, by nlinarith⟩) (by linarith [B.a1])
lemma Bin.s : rr i ≤ Sr a r ∧ Sr a r ≤ s1 i := ⟨B.l.trans (Sr_ge _ _), by unfold s1; /-> ⊢ Sr a r ≤ rr (i + 1) + 1e-30 -/ linarith [B.sle, B.u]⟩
lemma Bin.f (e n) (he : e < 2 := by omega) : lo i e n ≤ ff e n (Sr a r) ∧ ff e n (Sr a r) ≤ up i e n := by
  obtain ⟨p, q⟩ := B.s
  --> p : rr i ≤ Sr a r;  q : Sr a r ≤ s1 i
  have : |ff e n (Sr a r)-ff e n ((rr i+s1 i)/2)| ≤ rad i e n := by
    unfold rad; split_ifs with h
    --> h : 1.2735 ≤ rr i  ⊢ |ff e n (Sr a r) - ff e n ((rr i + s1 i) / 2)| ≤ 0
    · rw [ff_z B.H (by linarith) e n he, ff_z B.H (by linarith) e n he]; /-> ⊢ |0 - 0| ≤ 0 -/ simp
    --> h : ¬1.2735 ≤ rr i
    --> ⊢ … ≤ fb 6 e (n + 1) ((rr i + s1 i) / 2) ((s1 i - rr i) / 2) * ((s1 i - rr i) / 2)
    · exact ff_lip (fb_b _ _ _ _ _) (by rw [Real.closedBall_eq_Icc]; /-> ⊢ Sr a r ∈ Set.Icc ((rr i + s1 i) / 2 - (s1 i - rr i) / 2) ((rr i + s1 i) / 2 + (s1 i - rr i) / 2) -/ constructor <;> linarith)
  unfold lo up; /-> ⊢ ff e n ((rr i + s1 i) / 2) - rad i e n ≤ ff e n (Sr a r) ∧ ff e n (Sr a r) ≤ ff e n ((rr i + s1 i) / 2) + rad i e n -/ constructor <;> linarith [(abs_le.1 this).1, (abs_le.1 this).2]
lemma Bin.w : 0 ≤ om i ∧ om i ≤ r/Sr a r ∧ r/Sr a r ≤ 1 := by
  have p := r_nn B.H B.hi.le; have s := Sr_pos B.a0 r
  --> p : 0 ≤ rr i;  s : 0 < Sr a r
  unfold om; refine ⟨by positivity, (div_le_div_iff₀ (by positivity) s).2 ?_, (div_le_one s).2 (Sr_ge _ _)⟩
  --> ⊢ rr i * Sr a r ≤ r * (rr i + 1e-30)
  linarith [mul_le_mul_of_nonneg_left B.sle p, B.l]
lemma Bin.p : pl i ≤ P0 (Sr a r) := by
  obtain ⟨p, q, -⟩ := B.H.2.2.2.1 i B.hi
  --> p : pl i * rr i ≤ lo i 0 0;  q : pl i * s1 i ≤ lo i 0 0
  exact (le_div_iff₀' (Sr_pos B.a0 r)).2 ((lin_hi B.s.1 B.s.2 _).trans (max_le (by linarith [(B.f 0 0).1]) (by linarith [(B.f 0 0).1])))
lemma Bin.slope : sl i ≤ P0 (Sr a r)+P1 (Sr a r)*r^2 := by
  obtain ⟨-, -, p, q, -⟩ := B.H.2.2.2.1 i B.hi
  --> p : sl i ≤ lo i 0 1;  q : sl i ≤ (1 - om i ^ 2) * pl i + om i ^ 2 * lo i 0 1
  obtain ⟨w0, w1, w2⟩ := B.w
  --> w0 : 0 ≤ om i;  w1 : om i ≤ r / Sr a r;  w2 : r / Sr a r ≤ 1
  have s := Sr_pos B.a0 r
  --> s : 0 < Sr a r
  have u : (r/Sr a r)^2 ≤ 1 := pow_le_one₀ (w0.trans w1) w2
  have := le_trans (a := sl i-pl i) (le_min (by linarith) (by linarith)) (lin_lo (pow_le_pow_left₀ w0 w1 2) u (lo i 0 1-pl i))
  --> this : sl i - pl i ≤ (r / Sr a r) ^ 2 * (lo i 0 1 - pl i)
  rw [show P1 (Sr a r)*r^2 = (r/Sr a r)^2*(ff 0 1 (Sr a r)-P0 (Sr a r)) by unfold P1 P0; /-> ⊢ (ff 0 1 (Sr a r) / Sr a r ^ 2 - ff 0 0 (Sr a r) / Sr a r ^ 3) * r ^ 2 = (r / Sr a r) ^ 2 * (ff 0 1 (Sr a r) - ff 0 0 (Sr a r) / Sr a r) -/ field_simp]
  --> ⊢ sl i ≤ P0 (Sr a r) + (r / Sr a r) ^ 2 * (ff 0 1 (Sr a r) - P0 (Sr a r))
  linear_combination this+mul_le_mul_of_nonneg_left B.p (sub_nonneg.2 u)+(r/Sr a r)^2*(B.f 0 1).1
lemma Bin.fa : fl i ≤ r*P0 (Sr a r) ∧ r*P0 (Sr a r) ≤ fh i ∧ |r*P0 (Sr a r)| ≤ 1 := by
  obtain ⟨-, -, -, -, p, q, -⟩ := B.H.2.2.2.1 i B.hi
  --> p : -1 ≤ lo i 0 0;  q : up i 0 0 ≤ 1
  obtain ⟨w0, w1, w2⟩ := B.w
  --> w0 : 0 ≤ om i;  w1 : om i ≤ r / Sr a r;  w2 : r / Sr a r ≤ 1
  obtain ⟨f0, f1⟩ := B.f 0 0
  --> f0 : lo i 0 0 ≤ ff 0 0 (Sr a r);  f1 : ff 0 0 (Sr a r) ≤ up i 0 0
  have w := w0.trans w1
  --> w : 0 ≤ r / Sr a r
  rw [show r*P0 (Sr a r) = r/Sr a r*ff 0 0 (Sr a r) by unfold P0; /-> ⊢ r * (ff 0 0 (Sr a r) / Sr a r) = r / Sr a r * ff 0 0 (Sr a r) -/ ring]
  --> ⊢ fl i ≤ r / Sr a r * ff 0 0 (Sr a r) ∧ r / Sr a r * ff 0 0 (Sr a r) ≤ fh i ∧ |r / Sr a r * ff 0 0 (Sr a r)| ≤ 1
  refine ⟨le_trans (by simpa only [fl, one_mul] using lin_lo w1 w2 (lo i 0 0)) (mul_le_mul_of_nonneg_left f0 w), (mul_le_mul_of_nonneg_left f1 w).trans (by simpa only [fh, one_mul] using lin_hi w1 w2 (up i 0 0)), ?_⟩
  --> ⊢ |r / Sr a r * ff 0 0 (Sr a r)| ≤ 1
  rw [abs_mul, abs_of_nonneg w]; /-> ⊢ r / Sr a r * |ff 0 0 (Sr a r)| ≤ 1 -/ exact mul_le_one₀ w2 (abs_nonneg _) (abs_le.2 ⟨p.trans f0, f1.trans q⟩)
lemma Bin.lu : -lap i/4-1e-9*r^2 ≤ r^2*LU a r := by
  obtain ⟨-, -, -, -, p, -, q, -, o, -⟩ := B.H.2.2.2.1 i B.hi
  --> p : -1 ≤ lo i 0 0;  q : up i 0 1 ≤ 1;  o : 1e-8 < rr i ∨ 0.1591551 ≤ lo i 0 0
  obtain ⟨w0, w1, w2⟩ := B.w
  --> w0 : 0 ≤ om i;  w1 : om i ≤ r / Sr a r;  w2 : r / Sr a r ≤ 1
  have s0 := Sr_pos B.a0 r
  --> s0 : 0 < Sr a r
  have u1 : (r/Sr a r)^2 ≤ 1 := pow_le_one₀ (w0.trans w1) w2
  have u2 := pow_le_pow_left₀ w0 w1 2
  --> u2 : om i ^ 2 ≤ (r / Sr a r) ^ 2
  have u0 := sq_nonneg (r/Sr a r)
  --> u0 : 0 ≤ (r / Sr a r) ^ 2
  have f := fun e n (h : e < 2) => B.f e n h
  --> f : ∀ (e n : ℕ), e < 2 → lo i e n ≤ ff e n (Sr a r) ∧ ff e n (Sr a r) ≤ up i e n
  obtain ⟨sa, sb⟩ := B.s
  --> sa : rr i ≤ Sr a r;  sb : Sr a r ≤ s1 i
  have sq := Sr_sq a r
  --> sq : Sr a r ^ 2 = r ^ 2 + a ^ 2
  unfold LU; generalize Sr a r = s at *
  --> s : ℝ;  w1 : om i ≤ r / s;  w2 : r / s ≤ 1;  s0 : 0 < s;  u1 : (r / s) ^ 2 ≤ 1
  --> u2 : om i ^ 2 ≤ (r / s) ^ 2;  u0 : 0 ≤ (r / s) ^ 2
  --> f : ∀ (e n : ℕ), e < 2 → lo i e n ≤ ff e n s ∧ ff e n s ≤ up i e n;  sa : rr i ≤ s;  sb : s ≤ s1 i
  --> sq : s ^ 2 = r ^ 2 + a ^ 2
  --> ⊢ -lap i / 4 - 1e-9 * r ^ 2 ≤ r ^ 2 * (-(3 * U1 a s + r ^ 2 * U2 a s) / 2 - 0.159155 * (15 / 4) * a ^ 4 / s ^ 7)
  have T : ∀ (c v : ℝ) (k e n), e < 2 → 0 ≤ v → |v-c| ≤ 10*(1-(r/s)^2) → v*(s^k*ff e n s) ≤ term i c k (up i e n) := fun c v k e n he v0 h => by
    --> c v : ℝ;  k e n : ℕ;  he : e < 2;  v0 : 0 ≤ v;  h : |v - c| ≤ 10 * (1 - (r / s) ^ 2)
    --> ⊢ v * (s ^ k * ff e n s) ≤ term i c k (up i e n)
    have a := (mul_le_mul_of_nonneg_left (f e n he).2 (pow_pos s0 k).le).trans (lin_hi (pow_le_pow_left₀ (r_nn B.H B.hi.le) sa k) (pow_le_pow_left₀ s0.le sb k) _)
    --> B : Bin a✝ i r;  sq : s ^ 2 = r ^ 2 + a✝ ^ 2
    --> a : s ^ k * ff e n s ≤ max (rr i ^ k * up i e n) (s1 i ^ k * up i e n)
    unfold term; generalize max (rr i^k*up i e n) (s1 i^k*up i e n) = M at *
    --> M : ℝ;  a : s ^ k * ff e n s ≤ M  ⊢ v * (s ^ k * ff e n s) ≤ c * M + 10 * (1 - om i ^ 2) * |M|
    linear_combination v*a+(le_abs_self _).trans_eq (abs_mul (v-c) M)+|M| * (h+10*u2)
  have S : -1e-9 ≤ 15/4*(a^4/s^7)*(ff 0 0 s-s*ff 0 1 s-0.159155) := by
    have f0 := (f 0 0 two_pos).1
    --> f0 : lo i 0 0 ≤ ff 0 0 s
    have f1 := mul_le_mul_of_nonneg_left ((f 0 1 two_pos).2.trans q) s0.le
    --> f1 : s * ff 0 1 s ≤ s * 1
    have n : 0 ≤ a^4/s^7 := by positivity
    rcases le_total s 1e-8 with h|h
    --> h : s ≤ 1e-8
    · have := o.resolve_left (by linarith only [h, sa])
      --> this : 0.1591551 ≤ lo i 0 0
      exact le_trans (by norm_num) (mul_nonneg (by positivity) (by linarith only [h, this, f0, f1]))
    --> h : 1e-8 ≤ s
    have : a^4/s^7 ≤ 1e-30^4/1e-8^7 := by have := B.a0; gcongr; /-> this : 0 < a  ⊢ a ≤ 1e-30 -/ exact B.a1
    have k : -100 ≤ ff 0 0 s-s*ff 0 1 s-0.159155 := by unfold s1 at sb; /-> sb : s ≤ rr (i + 1) + 1e-30 -/ linarith only [sb, r_64 B.H (i := i+1) B.hi, f0, f1, p]
    linarith only [mul_le_mul_of_nonneg_left k n, this]
  obtain ⟨u, hu⟩ : ∃ u, (r/s)^2 = u := ⟨_, rfl⟩
  rw [hu] at u0 u1 T
  --> T : ∀ (c v : ℝ) (k e n : ℕ), e < 2 → 0 ≤ v → |v - c| ≤ 10 * (1 - u) → …;  u1 : u ≤ 1;  u0 : 0 ≤ u
  have v := sub_nonneg.2 u1
  --> v : 0 ≤ 1 - u
  have b1 := mul_nonneg u0 v; have b2 := mul_nonneg v v; have b3 := mul_nonneg u0 b1; have b4 := mul_nonneg u0 b2
  --> b1 : 0 ≤ u * (1 - u);  b2 : 0 ≤ (1 - u) * (1 - u);  b3 : 0 ≤ u * (u * (1 - u))
  --> b4 : 0 ≤ u * ((1 - u) * (1 - u))
  have t1 := T 4 (10*u^2-6*u^3) 1 0 2 two_pos (by linarith only [b3, sq_nonneg u]) (by rw [abs_le]; /-> ⊢ -(10 * (1 - u)) ≤ 10 * u ^ 2 - 6 * u ^ 3 - 4 ∧ 10 * u ^ 2 - 6 * u ^ 3 - 4 ≤ 10 * (1 - u) -/ constructor <;> linarith only [b1,b2,b3,b4])
  --> t1 : (10 * u ^ 2 - 6 * u ^ 3) * (s ^ 1 * ff 0 2 s) ≤ term i 4 1 (up i 0 2)
  have t2 := T 1 (u^3) 2 0 3 two_pos (by positivity) (by rw [abs_le]; /-> ⊢ -(10 * (1 - u)) ≤ u ^ 3 - 1 ∧ u ^ 3 - 1 ≤ 10 * (1 - u) -/ constructor <;> linarith only [b1,b2,b3,b4])
  --> t2 : u ^ 3 * (s ^ 2 * ff 0 3 s) ≤ term i 1 2 (up i 0 3)
  have t3 := T 1 (u^2) 2 1 2 one_lt_two (by positivity) (by rw [abs_le]; /-> ⊢ -(10 * (1 - u)) ≤ u ^ 2 - 1 ∧ u ^ 2 - 1 ≤ 10 * (1 - u) -/ constructor <;> linarith only [b1,b2,b3,b4])
  --> t3 : u ^ 2 * (s ^ 2 * ff 1 2 s) ≤ term i 1 2 (up i 1 2)
  have t4 := T 2 (3*u-u^2) 1 1 1 one_lt_two (by linarith only [b1,u0]) (by rw [abs_le]; /-> ⊢ -(10 * (1 - u)) ≤ 3 * u - u ^ 2 - 2 ∧ 3 * u - u ^ 2 - 2 ≤ 10 * (1 - u) -/ constructor <;> linarith only [b1,b2,b3,b4])
  --> t4 : (3 * u - u ^ 2) * (s ^ 1 * ff 1 1 s) ≤ term i 2 1 (up i 1 1)
  calc _ ≤ r^2*(15/4*(a^4/s^7)*(ff 0 0 s-s*ff 0 1 s-0.159155))-((10*u^2-6*u^3)*s*ff 0 2 s+u^3*s^2*ff 0 3 s+u^2*s^2*ff 1 2 s+(3*u-u^2)*s*ff 1 1 s)/4 := by
        unfold lap; /-> ⊢ -(term i 4 1 (up i 0 2) + term i 1 2 (up i 0 3) + term i 1 2 (up i 1 2) + term i 2 1 (up i 1 1)) / 4 - 1e-9 * r ^ 2 ≤ … -/ linarith only [t1, t2, t3, t4, mul_le_mul_of_nonneg_left S (sq_nonneg r)]
    _ = _ := by
      rw [U1, U2, P1, P2, P3, ← hu, show a^4 = (a^2)^2 by ring, show a^2 = s^2-r^2 by linarith only [sq]]
      generalize (0.159155:ℝ) = c; field_simp; /-> c : ℝ  ⊢ (long) -/ ring
end
def Rd (F G : ℝ → ℝ) : Prop := ∀ s > 0, HasDerivAt F (s*G s) s
lemma fq_d (e n k : ℕ) {s : ℝ} (h : 0 < s) : HasDerivAt (fun s => ff e n s/s^(k+1)) (ff e (n+1) s/s^(k+1)-(k+1)*ff e n s/s^(k+2)) s :=
  ((ff_d e n s).fun_div (hasDerivAt_pow (k+1) s) (by positivity)).congr_deriv (by simp; field_simp; /-> ⊢ (ff e (n + 1) s * s ^ (k + 1) - ff e n s * (↑k + 1) * s ^ k) * s ^ (k + 2) = s ^ (k + 1) * (ff e (n + 1) s * s ^ (k + 2) - s ^ (k + 1) * ff e n s * (↑k + 1)) -/ ring)
lemma dP0 : Rd P0 P1 := fun s h => ((ff_d 0 0 s).fun_div (hasDerivAt_id' s) h.ne').congr_deriv (by unfold P1; /-> ⊢ (ff 0 (0 + 1) s * s - ff 0 0 s * 1) / s ^ 2 = s * (ff 0 1 s / s ^ 2 - ff 0 0 s / s ^ 3) -/ field_simp)
lemma dP1 : Rd P1 P2 := fun s h => ((fq_d 0 1 1 h).sub (fq_d 0 0 2 h)).congr_deriv (by unfold P2; norm_num; field_simp; /-> ⊢ s * (ff 0 2 s * s - 2 * ff 0 1 s) - (s * ff 0 1 s - 3 * ff 0 0 s) = s * (ff 0 2 s * s - ff 0 1 s * 3) + 3 * ff 0 0 s -/ ring)
lemma dP2 : Rd P2 P3 := fun s h => (((fq_d 0 2 2 h).sub ((fq_d 0 1 3 h).const_mul 3)).add ((fq_d 0 0 4 h).const_mul 3)).congr_deriv (by unfold P3; norm_num; field_simp; /-> ⊢ s * (s * (ff 0 3 s * s - 3 * ff 0 2 s) - 3 * (s * ff 0 2 s - 4 * ff 0 1 s)) + 3 * (s * ff 0 1 s - 5 * ff 0 0 s) = s * (s * (ff 0 3 s * s - ff 0 2 s * 6) + ff 0 1 s * 15) - ff 0 0 s * 15 -/ ring)
lemma dU0 (a) : Rd (U0 a) (U1 a) := fun s h => ((((ff_d 1 0 s).add ((dP0 s h).const_mul 3)).add (((hasDerivAt_pow 2 s).sub_const (a^2)).mul (dP1 s h))).div_const 2).congr_deriv (by unfold U1; norm_num; field_simp; /-> ⊢ ff 1 1 s + 3 * s * P1 s + s * (P1 s * 2 + (s ^ 2 - a ^ 2) * P2 s) = ff 1 1 s + s * P1 s * 5 + s * (s ^ 2 - a ^ 2) * P2 s -/ ring)
lemma dU1 (a) : Rd (U1 a) (U2 a) := fun s h => (((((ff_d 1 1 s).fun_div (hasDerivAt_id' s) h.ne').add ((dP1 s h).const_mul 5)).add (((hasDerivAt_pow 2 s).sub_const (a^2)).mul (dP2 s h))).div_const 2).congr_deriv (by unfold U2; norm_num; field_simp; /-> ⊢ ff 1 2 s * s - ff 1 1 s + s ^ 3 * 5 * P2 s + s ^ 3 * (P2 s * 2 + (s ^ 2 - a ^ 2) * P3 s) = ff 1 2 s * s - ff 1 1 s + s ^ 3 * P2 s * 7 + s ^ 3 * (s ^ 2 - a ^ 2) * P3 s -/ ring)
lemma Rd.sq {F G} (h : Rd F G) {a} (a0 : 0 < a) (r : ℝ) : HasDerivAt (fun q => F √(q+a^2)) (G (Sr a r)/2) (r^2) := by
  have p := Sr_pos a0 r
  --> p : 0 < Sr a r
  exact ((h _ p).comp (r^2) (((hasDerivAt_id' (r^2)).add_const (a^2)).sqrt (by positivity))).congr_deriv (by rw [← Sr]; /-> ⊢ Sr a r * G (Sr a r) * (1 / (2 * Sr a r)) = G (Sr a r) / 2 -/ field_simp)
end
noncomputable section
open MeasureTheory Filter Topology Function Real
open Numerics
def lp1 (w a b : ℝ) : ℝ := (1-w)*a+w*b
lemma lp_pos {w a b : ℝ} (p : 0 ≤ w) (q : w ≤ 1) (h : 0 < a) (k : 0 < b) : 0 < lp1 w a b := by unfold lp1; /-> ⊢ 0 < (1 - w) * a + w * b -/ rcases le_total a b with l|l <;> nlinarith
lemma lp_le {w a b c d : ℝ} (p : 0 ≤ w) (q : w ≤ 1) (h : a ≤ c) (k : b ≤ d) : lp1 w a b ≤ lp1 w c d := by unfold lp1; nlinarith
lemma KK_inv {s D : ℝ} (h : 0 < s) (d : 0 < D) : KK s D ≤ (√D)⁻¹ := by
  have := setIntegral_mono_set (s := .Ioc 0 1) (t := .Ioi 0) (integrable_exp_neg_mul_sq (div_pos d h)).integrableOn (.of_forall fun _ => (exp_pos _).le) Set.Ioc_subset_Ioi_self.eventuallyLE
  --> this : ∫ (x : ℝ) in Set.Ioc 0 1, rexp (-(D / s) * x ^ 2) ≤ ∫ (x : ℝ) in Set.Ioi 0, rexp (-(D / s) * x ^ 2)
  rw [KK, intervalIntegral.integral_of_le zero_le_one]
  --> ⊢ 2 / √(π * s) * ∫ (x : ℝ) in Set.Ioc 0 1, rexp (-(D / s) * x ^ 2) ∂volume ≤ (√D)⁻¹
  refine (mul_le_mul_of_nonneg_left this (by positivity)).trans_eq ?_
  --> ⊢ 2 / √(π * s) * ∫ (x : ℝ) in Set.Ioi 0, rexp (-(D / s) * x ^ 2) = (√D)⁻¹
  rw [integral_gaussian_Ioi, div_div_eq_mul_div, sqrt_div (by positivity)]; /-> ⊢ 2 / √(π * s) * (√(π * s) / √D / 2) = (√D)⁻¹ -/ field_simp
lemma tg_le {M T : ℝ} (m : 0 < M) (t : 0 < T) : tg M T ≤ 1/√T^3 := by
  have : ∀ a > (0:ℝ), ∀ b > (0:ℝ), (5*a^2-3*b^2)/(2*a^5) ≤ 1/b^3 := fun a _ b _ => by
    --> a : ℝ;  x✝¹ : a > 0;  b : ℝ;  x✝ : b > 0  ⊢ (5 * a ^ 2 - 3 * b ^ 2) / (2 * a ^ 5) ≤ 1 / b ^ 3
    rw [div_le_div_iff₀ (by positivity) (by positivity)]; /-> ⊢ (5 * a ^ 2 - 3 * b ^ 2) * b ^ 3 ≤ 1 * (2 * a ^ 5) -/ linarith [show 0 ≤ (a-b)^2*(2*a^3+4*a^2*b+6*a*b^2+3*b^3) by positivity]
  simpa only [sq_sqrt m.le, sq_sqrt t.le, tg] using this _ (sqrt_pos.2 m) _ (sqrt_pos.2 t)
lemma leaf_ok {Q s D0 D1 n0 n1 T0 T1 w : ℝ} (q : 0 ≤ Q) (hs : 0 < s) (a0 : 0 ≤ n0) (nl : n0 ≤ n1) (t0 : 0 < T0) (tl : T0 ≤ T1) (w0 : 0 ≤ w) (w1 : w ≤ 1)
    (h : leaf Q (kup s D0) (kup s D1) D0 D1 n0 n1 T0 T1 = 1) : Q*KK s (lp1 w D0 D1) ≤ lp1 w n0 n1/√(lp1 w T0 T1)^3 := by
  have a1 := a0.trans nl; have t1 := t0.trans_le tl
  --> a1 : 0 ≤ n1;  t1 : 0 < T1
  have T := lp_pos w0 w1 t0 t1
  --> T : 0 < lp1 w T0 T1
  have v := sub_nonneg.2 w1
  --> v : 0 ≤ 1 - w
  simp only [leaf] at h
  --> h : (if Q * kup s D0 ≤ n0 * tg ((T0 + T1) / 2) T0 ∧ Q * kup s D1 ≤ n1 * tg ((T0 + T1) / 2) T1 ∨ Q ^ 2 * T0 < min (n0 / T0) (n1 / T1) ^ 2 * D0 ∧ Q ^ 2 * T1 < min (n0 / T0) (n1 / T1) ^ 2 * D1 then 1 else 0) = 1
  rcases (ite_ne_right_iff.1 (h.trans_ne one_ne_zero)).1 with ⟨h0, h1⟩|⟨h0, h1⟩
  --> h0 : Q * kup s D0 ≤ n0 * tg ((T0 + T1) / 2) T0;  h1 : Q * kup s D1 ≤ n1 * tg ((T0 + T1) / 2) T1
  · have c : KK s (lp1 w D0 D1) ≤ lp1 w (KK s D0) (KK s D1) := by
      have a := KK_tan s (lp1 w D0 D1); unfold lp1 at *; /-> T : 0 < (1 - w) * T0 + w * T1;  a : ∀ (D : ℝ), KK s ((1 - w) * D0 + w * D1) - KD s ((1 - w) * D0 + w * D1) * (D - ((1 - w) * D0 + w * D1)) ≤ KK s D  ⊢ KK s ((1 - w) * D0 + w * D1) ≤ (1 - w) * KK s D0 + w * KK s D1 -/ linear_combination (1-w)*a D0+w*a D1
    replace c := c.trans (lp_le w0 w1 (kup_ok _ _) (kup_ok _ _))
    --> c : KK s (lp1 w D0 D1) ≤ lp1 w (kup s D0) (kup s D1)
    have m := mul_le_mul_of_nonneg_left (tg_le (M := (T0+T1)/2) (by positivity) T) (show 0 ≤ lp1 w n0 n1 by unfold lp1; /-> ⊢ 0 ≤ (1 - w) * n0 + w * n1 -/ positivity)
    --> m : lp1 w n0 n1 * tg ((T0 + T1) / 2) (lp1 w T0 T1) ≤ lp1 w n0 n1 * (1 / √(lp1 w T0 T1) ^ 3)
    rw [mul_one_div] at m; refine le_trans ?_ m
    --> m : lp1 w n0 n1 * tg ((T0 + T1) / 2) (lp1 w T0 T1) ≤ lp1 w n0 n1 / √(lp1 w T0 T1) ^ 3
    --> ⊢ Q * KK s (lp1 w D0 D1) ≤ lp1 w n0 n1 * tg ((T0 + T1) / 2) (lp1 w T0 T1)
    have g : tg ((T0+T1)/2) T1 ≤ tg ((T0+T1)/2) T0 := by unfold tg; /-> ⊢ (5 * ((T0 + T1) / 2) - 3 * T1) / (2 * √((T0 + T1) / 2) ^ 5) ≤ (5 * ((T0 + T1) / 2) - 3 * T0) / (2 * √((T0 + T1) / 2) ^ 5) -/ gcongr
    rw [show tg ((T0+T1)/2) (lp1 w T0 T1) = lp1 w (tg ((T0+T1)/2) T0) (tg ((T0+T1)/2) T1) by unfold tg lp1; /-> ⊢ (5 * ((T0 + T1) / 2) - 3 * ((1 - w) * T0 + w * T1)) / (2 * √((T0 + T1) / 2) ^ 5) = (1 - w) * ((5 * ((T0 + T1) / 2) - 3 * T0) / (2 * √((T0 + T1) / 2) ^ 5)) + w * ((5 * ((T0 + T1) / 2) - 3 * T1) / (2 * √((T0 + T1) / 2) ^ 5)) -/ ring]
    --> ⊢ Q * KK s (lp1 w D0 D1) ≤ lp1 w n0 n1 * lp1 w (tg ((T0 + T1) / 2) T0) (tg ((T0 + T1) / 2) T1)
    have := sub_nonneg.2 nl
    --> this : 0 ≤ n1 - n0
    unfold lp1 at *; /-> T : 0 < (1 - w) * T0 + w * T1;  c : KK s ((1 - w) * D0 + w * D1) ≤ (1 - w) * kup s D0 + w * kup s D1;  m : ((1 - w) * n0 + w * n1) * tg ((T0 + T1) / 2) ((1 - w) * T0 + w * T1) ≤ ((1 - w) * n0 + w * n1) / √((1 - w) * T0 + w * T1) ^ 3  ⊢ Q * KK s ((1 - w) * D0 + w * D1) ≤ ((1 - w) * n0 + w * n1) * ((1 - w) * tg ((T0 + T1) / 2) T0 + w * tg ((T0 + T1) / 2) T1) -/ linear_combination Q*c+(1-w)*h0+w*h1+w*(1-w)*(n1-n0)*g
  --> h0 : Q ^ 2 * T0 < min (n0 / T0) (n1 / T1) ^ 2 * D0
  --> h1 : Q ^ 2 * T1 < min (n0 / T0) (n1 / T1) ^ 2 * D1
  have A0 : 0 ≤ min (n0/T0) (n1/T1) := by positivity
  have l := lp_le w0 w1 ((le_div_iff₀ t0).1 (min_le_left _ (n1/T1) : _ ≤ n0/T0)) ((le_div_iff₀ t1).1 (min_le_right (n0/T0) _ : _ ≤ n1/T1))
  --> l : lp1 w (min (n0 / T0) (n1 / T1) * T0) (min (n0 / T0) (n1 / T1) * T1) ≤ lp1 w n0 n1
  clear h; generalize min (n0/T0) (n1/T1) = A at *
  --> A : ℝ;  h0 : Q ^ 2 * T0 < A ^ 2 * D0;  h1 : Q ^ 2 * T1 < A ^ 2 * D1;  A0 : 0 ≤ A
  --> l : lp1 w (A * T0) (A * T1) ≤ lp1 w n0 n1
  have k : Q^2*lp1 w T0 T1 < A^2*lp1 w D0 D1 := by have := lp_pos w0 w1 (sub_pos.2 h0) (sub_pos.2 h1); unfold lp1 at *; /-> T : 0 < (1 - w) * T0 + w * T1;  l : (1 - w) * (A * T0) + w * (A * T1) ≤ (1 - w) * n0 + w * n1;  this : 0 < (1 - w) * (A ^ 2 * D0 - Q ^ 2 * T0) + w * (A ^ 2 * D1 - Q ^ 2 * T1)  ⊢ Q ^ 2 * ((1 - w) * T0 + w * T1) < A ^ 2 * ((1 - w) * D0 + w * D1) -/ linarith only [this]
  replace l : A*lp1 w T0 T1 ≤ lp1 w n0 n1 := by unfold lp1 at *; /-> T : 0 < (1 - w) * T0 + w * T1;  l : (1 - w) * (A * T0) + w * (A * T1) ≤ (1 - w) * n0 + w * n1;  k : Q ^ 2 * ((1 - w) * T0 + w * T1) < A ^ 2 * ((1 - w) * D0 + w * D1)  ⊢ A * ((1 - w) * T0 + w * T1) ≤ (1 - w) * n0 + w * n1 -/ linarith only [l]
  generalize lp1 w T0 T1 = t at *; generalize lp1 w D0 D1 = D at *
  --> t : ℝ;  T : 0 < t;  l : A * t ≤ lp1 w n0 n1;  D : ℝ;  k : Q ^ 2 * t < A ^ 2 * D
  --> ⊢ Q * KK s D ≤ lp1 w n0 n1 / √t ^ 3
  have d : 0 < D := pos_of_mul_pos_right (lt_of_le_of_lt (by positivity) k) (sq_nonneg A)
  calc _ ≤ Q/√D := mul_le_mul_of_nonneg_left (KK_inv hs d) q
    _ ≤ A/√t := (sq_le_sq₀ (by positivity) (by positivity)).1 (by rw [div_pow, div_pow, sq_sqrt d.le, sq_sqrt T.le, div_le_div_iff₀ d T]; /-> ⊢ Q ^ 2 * t ≤ A ^ 2 * D -/ exact k.le)
    _ = A*√t^2/√t^3 := by field_simp
    _ ≤ _ := by rw [sq_sqrt T.le]; /-> ⊢ A * t / √t ^ 3 ≤ lp1 w n0 n1 / √t ^ 3 -/ gcongr
lemma ok_ok (d : ℕ) {Q s D0 D1 n0 n1 T0 T1 w : ℝ} (q : 0 ≤ Q) (hs : 0 < s) (h : ok d Q s (kup s D0) (kup s D1) D0 D1 n0 n1 T0 T1 = 1)
    (a0 : 0 ≤ n0) (nl : n0 ≤ n1) (t0 : 0 < T0) (tl : T0 ≤ T1) (w0 : 0 ≤ w) (w1 : w ≤ 1) : Q*KK s (lp1 w D0 D1) ≤ lp1 w n0 n1/√(lp1 w T0 T1)^3 := by
  induction d using Nat.strong_induction_on generalizing D0 D1 n0 n1 T0 T1 w with
  | _ d ih =>
  --> ih : ∀ m < d, ∀ {D0 D1 n0 n1 T0 T1 w : ℝ}, ok m Q s (kup s D0) (kup s D1) D0 D1 n0 n1 T0 T1 = 1 → 0 ≤ n0 → n0 ≤ n1 → 0 < T0 → T0 ≤ T1 → 0 ≤ w → w ≤ 1 → Q * KK s (lp1 w D0 D1) ≤ lp1 w n0 n1 / √(lp1 w T0 T1) ^ 3
  rw [ok] at h; (try dsimp only at h); split_ifs at h with l z
  --> l : leaf Q (kup s D0) (kup s D1) D0 D1 n0 n1 T0 T1 = 1;  h : 1 = 1
  · exact leaf_ok q hs a0 nl t0 tl w0 w1 l
  --> l : ¬leaf Q (kup s D0) (kup s D1) D0 D1 n0 n1 T0 T1 = 1;  z : ¬d = 0
  --> h : ok (d - 1) Q s (kup s D0) (kup s ((D0 + D1) / 2)) D0 ((D0 + D1) / 2) n0 ((n0 + n1) / 2) T0 ((T0 + T1) / 2) * ok (d - 1) Q s (kup s ((D0 + D1) / 2)) (kup s D1) ((D0 + D1) / 2) D1 ((n0 + n1) / 2) n1 ((T0 + T1) / 2) T1 = 1
  obtain ⟨h0, h1⟩ := mul_eq_one.1 h
  --> h0 : ok (d - 1) Q s (kup s D0) (kup s ((D0 + D1) / 2)) D0 ((D0 + D1) / 2) n0 ((n0 + n1) / 2) T0 ((T0 + T1) / 2) = 1
  --> h1 : ok (d - 1) Q s (kup s ((D0 + D1) / 2)) (kup s D1) ((D0 + D1) / 2) D1 ((n0 + n1) / 2) n1 ((T0 + T1) / 2) T1 = 1
  rcases le_total w (1/2) with c|c
  --> c : w ≤ 1 / 2
  · simpa only [show ∀ a b, lp1 (2*w) a ((a+b)/2) = lp1 w a b from fun a b => by unfold lp1; ring] using ih (d-1) (by omega) (w := 2*w) h0 a0 (by linarith) t0 (by linarith) (by linarith) (by linarith)
  --> c : 1 / 2 ≤ w
  · simpa only [show ∀ a b, lp1 (2*w-1) ((a+b)/2) b = lp1 w a b from fun a b => by unfold lp1; ring] using ih (d-1) (by omega) (w := 2*w-1) h1 (by linarith) (by linarith) (by linarith) (by linarith) (by linarith) (by linarith)
variable {a : ℝ} {i j : ℕ}
lemma sig_ok {r s} (B : Bin a i r) (C : Bin a j s) (l : i ≤ j) : sig i j*(s-r)^2 ≤ (s*P0 (Sr a s)-r*P0 (Sr a r))*(s-r) := by
  have H := B.H
  --> H : Facts
  refine (mul_le_mul_of_nonneg_right (min_le_right _ _) (sq_nonneg _)).trans ?_
  --> ⊢ (if j ≤ i + 20 then sw i else min ((fl j - fh i) / (rr j - rr (i + 1))) ((fl j - fh i) / (rr (j + 1) - rr i))) * (s - r) ^ 2 ≤ …
  split_ifs with h
  --> h : j ≤ i + 20  ⊢ sw i * (s - r) ^ 2 ≤ (s * P0 (Sr a s) - r * P0 (Sr a r)) * (s - r)
  · have d : ∀ r, HasDerivAt (fun r => r*P0 (Sr a r)) (P0 (Sr a r)+P1 (Sr a r)*r^2) r := fun r =>
      ((hasDerivAt_id' r).fun_mul (HasDerivAt.comp (h := fun r : ℝ => r^2) r (dP0.sq B.a0 r) (hasDerivAt_pow 2 r))).congr_deriv (by simp [Sr]; /-> B : Bin a i r✝  ⊢ r * (P1 √(r ^ 2 + a ^ 2) / 2 * (2 * r)) = P1 √(r ^ 2 + a ^ 2) * r ^ 2 -/ ring)
    have m := (convex_Icc (rr i) (rr (j+1))).mul_sub_le_image_sub_of_le_deriv (fun r _ => (d r).continuousAt.continuousWithinAt) (fun r _ => (d r).differentiableAt.differentiableWithinAt) (C := sw i) fun x m => by
      --> x : ℝ;  m : x ∈ interior (Set.Icc (rr i) (rr (j + 1)))  ⊢ sw i ≤ deriv (fun r => r * P0 (Sr a r)) x
      rw [interior_Icc] at m
      --> m : x ∈ Set.Ioo (rr i) (rr (j + 1))
      obtain ⟨k, hk, p, q⟩ := seq_find (fun k => rr (i+k)) (n := j+1-i) m.1.le (by rw [show i+(j+1-i) = j+1 by omega]; /-> ⊢ x < rr (j + 1) -/ exact m.2)
      --> k : ℕ;  hk : k < j + 1 - i;  p : rr (i + k) ≤ x;  q : x < rr (i + (k + 1))
      have := C.hi
      --> this : j < nr
      rw [(d x).deriv]; /-> ⊢ sw i ≤ P0 (Sr a x) + P1 (Sr a x) * x ^ 2 -/ exact (((H.2.2.2.1 i B.hi).2.2.2.2.2.2.2.2.2.2.2.2.2 k (by omega)).resolve_left (by omega)).trans (Bin.slope ⟨H, B.a0, B.a1, by omega, p, q.le⟩)
    --> m : ∀ x ∈ Set.Icc (rr i) (rr (j + 1)), ∀ y ∈ Set.Icc (rr i) (rr (j + 1)), x ≤ y → sw i * (y - x) ≤ y * P0 (Sr a y) - x * P0 (Sr a x)
    have mr : r ∈ Set.Icc (rr i) (rr (j+1)) := ⟨B.l, B.u.trans (r_le H (by omega) C.hi)⟩
    have ms : s ∈ Set.Icc (rr i) (rr (j+1)) := ⟨(r_le H l C.hi.le).trans C.l, C.u⟩
    rcases le_total r s with c|c
    --> c : r ≤ s
    · nlinarith only [m r mr s ms c, c]
    --> c : s ≤ r
    · nlinarith only [m s ms r mr c, c]
  --> h : ¬j ≤ i + 20  ⊢ … * (s - r) ^ 2 ≤ …
  have g : 0 < rr j-rr (i+1) := sub_pos.2 ((r_lt H (by have := C.hi; omega)).trans_le (r_le H (by omega) C.hi.le))
  have p : rr j-rr (i+1) ≤ s-r := sub_le_sub C.l B.u
  have d := g.trans_le p
  --> d : 0 < s - r
  have := lin_lo (inv_anti₀ d (sub_le_sub C.u B.l)) (inv_anti₀ g p) (fl j-fh i)
  --> this : min ((rr (j + 1) - rr i)⁻¹ * (fl j - fh i)) ((rr j - rr (i + 1))⁻¹ * (fl j - fh i)) ≤ (s - r)⁻¹ * (fl j - fh i)
  simp only [inv_mul_eq_div] at this; rw [min_comm, le_div_iff₀ d] at this
  --> this : min ((fl j - fh i) / (rr j - rr (i + 1))) ((fl j - fh i) / (rr (j + 1) - rr i)) * (s - r) ≤ fl j - fh i
  linear_combination (s-r)*(this+C.fa.1+B.fa.2.1)
def Xa (a : ℝ) (y : Space) : Space := P0 (Sr a ‖y‖) • y
def ga (a : ℝ) (y : Space) : ℝ := ff 1 0 (Sr a ‖y‖)
def Ker (a : ℝ) (x y : Space) : ℝ := (mu+ga a x+ga a y)*‖x-y‖⁻¹+ck (Xa a) x y
lemma Ker_c (x y) : Ker a x y = Ker a y x := by
  simp only [Ker, ck, norm_sub_rev x y]; rw [← inner_neg_neg, neg_sub, neg_sub]; /-> ⊢ (mu + ga a x + ga a y) * ‖y - x‖⁻¹ + inner ℝ (y - x) (Xa a y - Xa a x) / ‖y - x‖ ^ 3 = (mu + ga a y + ga a x) * ‖y - x‖⁻¹ + inner ℝ (y - x) (Xa a y - Xa a x) / ‖y - x‖ ^ 3 -/ ring
def cen (i : ℕ) (y : Space) : Space := (ce i/‖y‖) • y
lemma pair_ok {x y : Space} (B : Bin a i ‖x‖) (C : Bin a j ‖y‖) (x0 : x ≠ 0) (y0 : y ≠ 0) (n : x ≠ y) :
    qq i*qq j*KK (am i+am j) (‖cen i x-cen j y‖^2) ≤ Ker a x y := by
  wlog l : i ≤ j generalizing i j x y
  --> this : ∀ {i j : ℕ} {x y : Space}, Bin a i ‖x‖ → Bin a j ‖y‖ → x ≠ 0 → y ≠ 0 → x ≠ y → i ≤ j → qq i * qq j * KK (am i + am j) (‖cen i x - cen j y‖ ^ 2) ≤ Ker a x y
  --> l : ¬i ≤ j
  · rw [Ker_c, mul_comm (qq i), add_comm, norm_sub_rev]; /-> ⊢ qq j * qq i * KK (am j + am i) (‖cen j y - cen i x‖ ^ 2) ≤ Ker a y x -/ exact this C B y0 x0 n.symm (by omega)
  --> l : i ≤ j
  have H := B.H
  --> H : Facts
  have r0 := norm_pos_iff.2 x0; have s0 := norm_pos_iff.2 y0; have t0 := norm_pos_iff.2 (sub_ne_zero.2 n)
  --> r0 : 0 < ‖x‖;  s0 : 0 < ‖y‖;  t0 : 0 < ‖x - y‖
  obtain ⟨w, w0, w1, hw⟩ : ∃ w : ℝ, 0 ≤ w ∧ w ≤ 1 ∧ inner ℝ x y = ‖x‖*‖y‖*(1-2*w) := by
    have := abs_le.1 (abs_real_inner_div_norm_mul_norm_le_one x y)
    --> this : -1 ≤ inner ℝ x y / (‖x‖ * ‖y‖) ∧ inner ℝ x y / (‖x‖ * ‖y‖) ≤ 1
    exact ⟨(1-inner ℝ x y/(‖x‖*‖y‖))/2, by linarith [this.2], by linarith [this.1], by field_simp; /-> ⊢ inner ℝ x y = ‖x‖ * ‖y‖ - (‖x‖ * ‖y‖ - inner ℝ x y) -/ ring⟩
  have eD : ‖cen i x-cen j y‖^2 = lp1 w ((ce i-ce j)^2) ((ce i+ce j)^2) := by
    simp only [norm_sub_sq_real, cen, norm_smul, mul_pow, Real.norm_eq_abs, sq_abs, real_inner_smul_left, real_inner_smul_right, hw, lp1]; field_simp; /-> ⊢ ce i * (ce i - 2 * ce j * (1 - 2 * w)) + ce j ^ 2 = (1 - w) * (ce i - ce j) ^ 2 + w * (ce i + ce j) ^ 2 -/ ring
  have eT : ‖x-y‖^2 = (‖y‖-‖x‖)^2+4*‖x‖*‖y‖*w := by rw [norm_sub_sq_real, hw]; /-> ⊢ ‖x‖ ^ 2 - 2 * (‖x‖ * ‖y‖ * (1 - 2 * w)) + ‖y‖ ^ 2 = (‖y‖ - ‖x‖) ^ 2 + 4 * ‖x‖ * ‖y‖ * w -/ ring
  have eK : inner ℝ (x-y) (Xa a x-Xa a y) = (‖y‖*P0 (Sr a ‖y‖)-‖x‖*P0 (Sr a ‖x‖))*(‖y‖-‖x‖)+2*‖x‖*‖y‖*w*(P0 (Sr a ‖x‖)+P0 (Sr a ‖y‖)) := by
    simp only [Xa, inner_sub_left, inner_sub_right, real_inner_smul_right, real_inner_self_eq_norm_sq, real_inner_comm x y, hw]; /-> ⊢ P0 (Sr a ‖x‖) * ‖x‖ ^ 2 - P0 (Sr a ‖x‖) * (‖x‖ * ‖y‖ * (1 - 2 * w)) - (P0 (Sr a ‖y‖) * (‖x‖ * ‖y‖ * (1 - 2 * w)) - P0 (Sr a ‖y‖) * ‖y‖ ^ 2) = … -/ ring
  obtain ⟨q1, a1, -⟩ := (H.2.2.2.1 i B.hi).2.2.2.2.2.2.2.2.2.2.2
  --> q1 : 0 ≤ qq i;  a1 : 0 < am i
  obtain ⟨q2, a2, -⟩ := (H.2.2.2.1 j C.hi).2.2.2.2.2.2.2.2.2.2.2
  --> q2 : 0 ≤ qq j;  a2 : 0 < am j
  have h := H.2.2.2.2.1 j C.hi i (by omega)
  --> h : pair i j = 1
  simp only [pair] at h; split_ifs at h with A0
  --> A0 : 0 ≤ mu + lo i 1 0 + lo j 1 0 + sig i j
  have b0 : 0 ≤ (pl i+pl j)/2-sig i j := sub_nonneg.2 (min_le_left _ _)
  have K : (mu+lo i 1 0+lo j 1 0+sig i j)/‖x-y‖+((pl i+pl j)/2-sig i j)*(4*‖x‖*‖y‖)*w/‖x-y‖^3 ≤ Ker a x y := by
    have e : ∀ p q : ℝ, p/‖x-y‖+q/‖x-y‖^3 = (p*‖x-y‖^2+q)/‖x-y‖^3 := fun p q => by field_simp
    rw [Ker, ck, ← div_eq_mul_inv, e, e]; refine div_le_div_of_nonneg_right ?_ (by positivity)
    --> ⊢ … * ‖x - y‖ ^ 2 + … ≤ (mu + ga a x + ga a y) * ‖x - y‖ ^ 2 + inner ℝ (x - y) (Xa a x - Xa a y)
    rw [eK, ga, ga]; /-> ⊢ … ≤ (mu + ff 1 0 (Sr a ‖x‖) + ff 1 0 (Sr a ‖y‖)) * ‖x - y‖ ^ 2 + ((‖y‖ * P0 (Sr a ‖y‖) - ‖x‖ * P0 (Sr a ‖x‖)) * (‖y‖ - ‖x‖) + 2 * ‖x‖ * ‖y‖ * w * (P0 (Sr a ‖x‖) + P0 (Sr a ‖y‖))) -/ linear_combination ‖x-y‖^2*((B.f 1 0).1+(C.f 1 0).1)+sig i j*eT+sig_ok B C l+2*‖x‖*‖y‖*w*(B.p+C.p)
  generalize mu+lo i 1 0+lo j 1 0+sig i j = A at *; generalize (pl i+pl j)/2-sig i j = b at *
  --> A : ℝ;  A0 : 0 ≤ A;  b : ℝ;  b0 : 0 ≤ b
  --> h : ok 40 (qq i * qq j) (am i + am j) (kup (am i + am j) ((ce i - ce j) ^ 2)) (kup (am i + am j) ((ce i + ce j) ^ 2)) ((ce i - ce j) ^ 2) ((ce i + ce j) ^ 2) (A * (rr (j + 1) - rr i) ^ 2) (A * ((rr (j + 1) - rr i) ^ 2 + 4 * rr (i + 1) * rr (j + 1)) + b * (4 * rr i * rr j)) ((rr (j + 1) - rr i) ^ 2) ((rr (j + 1) - rr i) ^ 2 + 4 * rr (i + 1) * rr (j + 1)) = 1
  --> K : A / ‖x - y‖ + b * (4 * ‖x‖ * ‖y‖) * w / ‖x - y‖ ^ 3 ≤ Ker a x y
  have r1 := r_nn H B.hi.le; have r2 := r_nn H C.hi.le; have r3 := r0.trans_le B.u; have r4 := s0.trans_le C.u
  --> r1 : 0 ≤ rr i;  r2 : 0 ≤ rr j;  r3 : 0 < rr (i + 1);  r4 : 0 < rr (j + 1)
  have ij := r_le H l C.hi.le
  --> ij : rr i ≤ rr j
  have d0 := sub_pos.2 (ij.trans_lt (r_lt H C.hi))
  --> d0 : 0 < rr (j + 1) - rr i
  have tl : (rr (j+1)-rr i)^2 ≤ (rr (j+1)-rr i)^2+4*rr (i+1)*rr (j+1) := le_add_of_nonneg_right (by positivity)
  rw [eD]; refine (ok_ok 40 (mul_nonneg q1 q2) (add_pos a1 a2) h (by positivity) (le_add_of_le_of_nonneg (mul_le_mul_of_nonneg_left tl A0) (by positivity)) (by positivity) tl w0 w1).trans (le_trans ?_ K)
  --> ⊢ lp1 w (A * (rr (j + 1) - rr i) ^ 2) (A * ((rr (j + 1) - rr i) ^ 2 + 4 * rr (i + 1) * rr (j + 1)) + b * (4 * rr i * rr j)) / √(lp1 w ((rr (j + 1) - rr i) ^ 2) ((rr (j + 1) - rr i) ^ 2 + 4 * rr (i + 1) * rr (j + 1))) ^ 3 ≤ A / ‖x - y‖ + b * (4 * ‖x‖ * ‖y‖) * w / ‖x - y‖ ^ 3
  rw [show ∀ p q c, lp1 w (A*p) (A*q+c) = A*lp1 w p q+c*w from fun _ _ _ => by unfold lp1; /-> ⊢ (1 - w) * (A * x✝²) + w * (A * x✝¹ + x✝) = A * ((1 - w) * x✝² + w * x✝¹) + x✝ * w -/ ring]
  --> ⊢ (A * lp1 w ((rr (j + 1) - rr i) ^ 2) … + b * (4 * rr i * rr j) * w) / … ≤ …
  have tT : ‖x-y‖^2 ≤ lp1 w ((rr (j+1)-rr i)^2) ((rr (j+1)-rr i)^2+4*rr (i+1)*rr (j+1)) := by
    have : (‖y‖-‖x‖)^2 ≤ (rr (j+1)-rr i)^2 := sq_le_sq' (by linarith only [ij, C.l, B.u, r_le H (i := i+1) (j := j+1) (by omega) C.hi]) (sub_le_sub C.u B.l)
    rw [eT, lp1]; /-> ⊢ (‖y‖ - ‖x‖) ^ 2 + 4 * ‖x‖ * ‖y‖ * w ≤ (1 - w) * (rr (j + 1) - rr i) ^ 2 + w * … -/ linear_combination this+4*w*mul_le_mul B.u C.u s0.le r3.le
  generalize lp1 w ((rr (j+1)-rr i)^2) _ = T at *
  --> T : ℝ;  tT : ‖x - y‖ ^ 2 ≤ T
  --> ⊢ (A * T + b * (4 * rr i * rr j) * w) / √T ^ 3 ≤ A / ‖x - y‖ + b * (4 * ‖x‖ * ‖y‖) * w / ‖x - y‖ ^ 3
  have T0 := (pow_pos t0 2).trans_le tT
  --> T0 : 0 < T
  have := le_sqrt_of_sq_le tT
  --> this : ‖x - y‖ ≤ √T
  calc _ = (A*√T^2+b*(4*rr i*rr j)*w)/√T^3 := by rw [sq_sqrt T0.le]
    _ = A/√T+b*(4*rr i*rr j)*w/√T^3 := by field_simp
    _ ≤ _ := by have := B.l; have := C.l; /-> this✝ : rr i ≤ ‖x‖;  this : rr j ≤ ‖y‖ -/ gcongr
lemma bin_ex (H : Facts) (a0 : 0 < a) (a1 : a ≤ 1e-30) {x : Space} (h : ‖x‖ < 64) : ∃ i, Bin a i ‖x‖ := by
  obtain ⟨i, hi, p, q⟩ := seq_find rr ((r_0 H).trans_le (norm_nonneg x)) (h.trans_eq (r_n H).symm)
  --> i : ℕ;  hi : i < nr;  p : rr i ≤ ‖x‖;  q : ‖x‖ < rr (i + 1)
  exact ⟨i, H, a0, a1, hi, p, q.le⟩
lemma Xa_z (H : Facts) {y : Space} (h : 1.2735 ≤ ‖y‖) : Xa a y = 0 := by simp [Xa, P0, ff_z H (h.trans (Sr_ge a _))]
lemma Ker_nn (H : Facts) (a0 : 0 < a) (a1 : a ≤ 1e-30) {x y : Space} (x0 : x ≠ 0) (y0 : y ≠ 0) (n : x ≠ y) : 0 ≤ Ker a x y := by
  wlog l : ‖x‖ ≤ ‖y‖ generalizing x y
  --> this : ∀ {x y : Space}, x ≠ 0 → y ≠ 0 → x ≠ y → ‖x‖ ≤ ‖y‖ → 0 ≤ Ker a x y;  l : ¬‖x‖ ≤ ‖y‖
  · rw [Ker_c]; /-> ⊢ 0 ≤ Ker a y x -/ exact this y0 x0 n.symm (by linarith)
  --> l : ‖x‖ ≤ ‖y‖
  rcases lt_or_ge ‖y‖ 64 with h|h
  --> h : ‖y‖ < 64
  · obtain ⟨i, B⟩ := bin_ex H a0 a1 (l.trans_lt h); obtain ⟨j, C⟩ := bin_ex H a0 a1 h
    --> i : ℕ;  B : Bin a i ‖x‖;  j : ℕ;  C : Bin a j ‖y‖
    exact (mul_nonneg (mul_nonneg (H.2.2.2.1 i B.hi).2.2.2.2.2.2.2.2.2.2.2.1 (H.2.2.2.1 j C.hi).2.2.2.2.2.2.2.2.2.2.2.1) (KK0 _ _)).trans (pair_ok B C x0 y0 n)
  --> h : 64 ≤ ‖y‖
  have b : ‖Xa a x‖ ≤ ‖x-y‖/10 := by
    rcases le_total 2 ‖x‖ with k|k
    --> k : 2 ≤ ‖x‖
    · rw [Xa_z H (by linarith), norm_zero]; /-> ⊢ 0 ≤ ‖x - y‖ / 10 -/ positivity
    --> k : ‖x‖ ≤ 2
    obtain ⟨i, B⟩ := bin_ex H a0 a1 (x := x) (by linarith)
    --> i : ℕ;  B : Bin a i ‖x‖
    have := B.fa.2.2; rw [abs_mul, abs_norm] at this
    --> this : ‖x‖ * |P0 (Sr a ‖x‖)| ≤ 1
    rw [Xa, norm_smul, Real.norm_eq_abs, norm_sub_rev]; /-> ⊢ |P0 (Sr a ‖x‖)| * ‖x‖ ≤ ‖y - x‖ / 10 -/ linarith [norm_sub_norm_le y x]
  have t0 := norm_pos_iff.2 (sub_ne_zero.2 n)
  --> t0 : 0 < ‖x - y‖
  have g : 1/10 ≤ mu+ga a x+ga a y := by unfold ga; /-> ⊢ 1 / 10 ≤ mu + ff 1 0 (Sr a ‖x‖) + ff 1 0 (Sr a ‖y‖) -/ linarith [H.2.2.1.2.2.1, g_nn H (Sr a ‖x‖), g_nn H (Sr a ‖y‖)]
  rw [Ker, ck, Xa_z H (y := y) (by linarith), sub_zero, show ∀ p q : ℝ, p*‖x-y‖⁻¹+q/‖x-y‖^3 = (p*‖x-y‖^2+q)/‖x-y‖^3 from fun p q => by field_simp]
  --> ⊢ 0 ≤ ((mu + ga a x + ga a y) * ‖x - y‖ ^ 2 + inner ℝ (x - y) (Xa a x)) / ‖x - y‖ ^ 3
  exact div_nonneg (by linear_combination ‖x-y‖^2*g+‖x-y‖*b+(abs_le.1 (abs_real_inner_le_norm (x-y) (Xa a x))).1) (by positivity)
end
noncomputable section
open MeasureTheory Filter Topology Function Real
open Numerics
lemma mh_ok {a b c d x y : ℝ} (p : a ≤ x) (q : x ≤ b) (r : c ≤ y) (s : y ≤ d) : x*y ≤ mh a b c d :=
  (lin_hi p q y).trans (max_le_max (by simpa only [mul_comm a] using lin_hi r s a) (by simpa only [mul_comm b] using lin_hi r s b))
lemma ml_ok {a b c d x y : ℝ} (p : a ≤ x) (q : x ≤ b) (r : c ≤ y) (s : y ≤ d) : ml a b c d ≤ x*y :=
  le_trans (min_le_min (by simpa only [mul_comm a] using lin_lo r s a) (by simpa only [mul_comm b] using lin_lo r s b)) (lin_lo p q y)
def Dn (r z : ℝ) : ℝ := r^2+2*r*z+1.623076
lemma Dlo_ok {a b r : ℝ} (p : a ≤ r) (q : r ≤ b) (z) : Dlo a b z ≤ Dn r z := by
  have := pow_le_pow_left₀ (le_max_left 0 (max (a+z) (-(b+z)))) (max_le (abs_nonneg (r+z)) (max_le (by linarith [le_abs_self (r+z)]) (by linarith [neg_abs_le (r+z)]))) 2
  --> this : max 0 (max (a + z) (-(b + z))) ^ 2 ≤ |r + z| ^ 2
  rw [sq_abs] at this; unfold Dlo Dn; /-> this : max 0 (max (a + z) (-(b + z))) ^ 2 ≤ (r + z) ^ 2  ⊢ max 0 (max (a + z) (-(b + z))) ^ 2 + 1.623076 - z ^ 2 ≤ r ^ 2 + 2 * r * z + 1.623076 -/ linarith
lemma Dhi_ok {a b r : ℝ} (p : a ≤ r) (q : r ≤ b) (z) : Dn r z ≤ Dhi a b z := by
  have := sq_le_sq' (a := r+z) (b := max (-(a+z)) (b+z)) (by linarith [le_max_left (-(a+z)) (b+z)]) (le_max_of_le_right (by linarith))
  --> this : (r + z) ^ 2 ≤ max (-(a + z)) (b + z) ^ 2
  unfold Dhi Dn; /-> ⊢ r ^ 2 + 2 * r * z + 1.623076 ≤ max (-(a + z)) (b + z) ^ 2 + 1.623076 - z ^ 2 -/ linarith
lemma Dlo_nn (a b) {x : ℝ} (h : -1 ≤ x ∧ x ≤ 1) {d : ℝ} (e : d^2 = 1.623076) : 0 ≤ Dlo a b (d*x) := by
  rw [Dlo, mul_pow, e]; /-> ⊢ 0 ≤ max 0 (max (a + d * x) (-(b + d * x))) ^ 2 + 1.623076 - 1.623076 * x ^ 2 -/ nlinarith [h.1, h.2, sq_nonneg (max 0 (max (a+d*x) (-(b+d*x))))]
lemma isq_cvx {w p q : ℝ} (w0 : 0 ≤ w) (w1 : w ≤ 1) (p0 : 0 < p) (q0 : 0 < q) : 1/√(lp1 w p q) ≤ lp1 w (1/√p) (1/√q) := by
  have m := lp_pos w0 w1 p0 q0
  --> m : 0 < lp1 w p q
  have : ∀ a > (0:ℝ), ∀ b > (0:ℝ), (3*a^2-b^2)/(2*a^3) ≤ 1/b := fun a _ b _ => by
    --> a : ℝ;  x✝¹ : a > 0;  b : ℝ;  x✝ : b > 0  ⊢ (3 * a ^ 2 - b ^ 2) / (2 * a ^ 3) ≤ 1 / b
    rw [div_le_div_iff₀ (by positivity) (by positivity)]; /-> ⊢ (3 * a ^ 2 - b ^ 2) * b ≤ 1 * (2 * a ^ 3) -/ linarith [show 0 ≤ (a-b)^2*(2*a+b) by positivity]
  refine le_trans (le_of_eq ?_) (lp_le w0 w1 (this _ (sqrt_pos.2 m) _ (sqrt_pos.2 p0)) (this _ (sqrt_pos.2 m) _ (sqrt_pos.2 q0)))
  --> ⊢ 1 / √(lp1 w p q) = lp1 w ((3 * √(lp1 w p q) ^ 2 - √p ^ 2) / (2 * √(lp1 w p q) ^ 3)) ((3 * √(lp1 w p q) ^ 2 - √q ^ 2) / (2 * √(lp1 w p q) ^ 3))
  have e := sq_sqrt m.le; have n := sqrt_pos.2 m
  --> e : √(lp1 w p q) ^ 2 = lp1 w p q;  n : 0 < √(lp1 w p q)
  generalize √(lp1 w p q) = a at *; rw [sq_sqrt p0.le, sq_sqrt q0.le]; unfold lp1 at *; field_simp; /-> m : 0 < (1 - w) * p + w * q;  a : ℝ;  e : a ^ 2 = (1 - w) * p + w * q;  n : 0 < a  ⊢ a ^ 2 * 2 = (1 - w) * (a ^ 2 * 3 - p) + w * (a ^ 2 * 3 - q) -/ linarith
def Y0 (i j : ℕ) (r x : ℝ) : ℝ := base i j-o1 i j*(x-xm j)-6*(mu+up i 1 0)*(1/√(Dn r (1.274*x)+9e-14)+1/√(Dn r (-1.274*x)+9e-14))
lemma w1_ok (i j) {a b r : ℝ} (p : a ≤ r) (q : r ≤ b) (y) : w1 i j a b y ≤ r^2*y-al i j*zet (rr i) (rr (i+1)) r := by
  have l := lin_lo p q ((a+b)*y-2*al i j/(rr (i+1)-rr i))
  --> l : min (a * ((a + b) * y - 2 * al i j / (rr (i + 1) - rr i))) (b * ((a + b) * y - 2 * al i j / (rr (i + 1) - rr i))) ≤ r * ((a + b) * y - 2 * al i j / (rr (i + 1) - rr i))
  have m := mul_le_mul (le_max_left y 0) (show (r-a)*(b-r) ≤ (b-a)^2 by nlinarith) (by nlinarith) (le_max_right _ _)
  --> m : y * ((r - a) * (b - r)) ≤ max y 0 * (b - a) ^ 2
  rw [w1, sub_le_iff_le_add]; unfold zt zet
  --> ⊢ min (a ^ 2 * y - al i j * ((2 * a - rr i - rr (i + 1)) / (rr (i + 1) - rr i))) (b ^ 2 * y - al i j * ((2 * b - rr i - rr (i + 1)) / (rr (i + 1) - rr i))) ≤ r ^ 2 * y - al i j * ((2 * r - rr i - rr (i + 1)) / (rr (i + 1) - rr i)) + max y 0 * (b - a) ^ 2
  rcases min_le_iff.1 l with l|l
  --> l : a * ((a + b) * y - 2 * al i j / (rr (i + 1) - rr i)) ≤ r * ((a + b) * y - 2 * al i j / (rr (i + 1) - rr i))
  · exact min_le_of_left_le (by linear_combination l+m)
  --> l : b * ((a + b) * y - 2 * al i j / (rr (i + 1) - rr i)) ≤ r * ((a + b) * y - 2 * al i j / (rr (i + 1) - rr i))
  · exact min_le_of_right_le (by linear_combination l+m)
lemma wm_ok (H : Facts) (d) {i j} (hj : j < nx) (g : 0 ≤ mu+up i 1 0) {a b r x : ℝ} (x0 : xx j ≤ x) (x1 : x ≤ xx (j+1)) (p : a ≤ r) (q : r ≤ b) :
    wm d i j a b ≤ r^2*Y0 i j r x-al i j*zet (rr i) (rr (i+1)) r-be i j*zet (xx j) (xx (j+1)) x := by
  induction d generalizing a b with
  | succ d ih =>
    --> ih : ∀ {a b : ℝ}, a ≤ r → r ≤ b → wm d i j a b ≤ r ^ 2 * Y0 i j r x - al i j * zet (rr i) (rr (i + 1)) r - be i j * zet (xx j) (xx (j + 1)) x
    --> ⊢ wm (d + 1) i j a b ≤ …
    rw [wm, if_neg (by omega)]; rcases le_total r ((a+b)/2) with h|h
    --> h : r ≤ (a + b) / 2
    --> ⊢ min (wm (d + 1 - 1) i j a ((a + b) / 2)) (wm (d + 1 - 1) i j ((a + b) / 2) b) ≤ …
    exacts [min_le_of_left_le (ih p h), min_le_of_right_le (ih h q)]
  | zero =>
    --> ⊢ wm 0 i j a b ≤ r ^ 2 * Y0 i j r x - al i j * zet (rr i) (rr (i + 1)) r - be i j * zet (xx j) (xx (j + 1)) x
    rw [wm, if_pos rfl]
    --> ⊢ w2 i j a b ≤ r ^ 2 * Y0 i j r x - al i j * zet (rr i) (rr (i + 1)) r - be i j * zet (xx j) (xx (j + 1)) x
    have h := sub_pos.2 (x_lt H hj)
    --> h : 0 < xx (j + 1) - xx j
    obtain ⟨w, w0, w1, e⟩ : ∃ w, 0 ≤ w ∧ w ≤ 1 ∧ x = lp1 w (xx j) (xx (j+1)) :=
      ⟨(x-xx j)/(xx (j+1)-xx j), div_nonneg (by linarith) h.le, (div_le_one h).2 (by linarith), by unfold lp1; field_simp; /-> ⊢ x * (xx (j + 1) - xx j) = xx j * (xx (j + 1) - xx j - (x - xx j)) + (x - xx j) * xx (j + 1) -/ ring⟩
    have c : ∀ d : ℝ, d^2 = 1.623076 → 1/√(Dn r (d*x)+9e-14) ≤ lp1 w (1/√(Dlo a b (d*xx j)+9e-14)) (1/√(Dlo a b (d*xx (j+1))+9e-14)) := fun d hd => by
      --> d : ℝ;  hd : d ^ 2 = 1.623076
      --> ⊢ 1 / √(Dn r (d * x) + 9e-14) ≤ lp1 w (1 / √(Dlo a b (d * xx j) + 9e-14)) (1 / √(Dlo a b (d * xx (j + 1)) + 9e-14))
      have n0 : 0 < Dlo a b (d*xx j)+9e-14 := by linarith [Dlo_nn a b (x_b H hj.le) hd]
      have n1 : 0 < Dlo a b (d*xx (j+1))+9e-14 := by linarith [Dlo_nn a b (x_b H (j := j+1) hj) hd]
      refine le_trans (one_div_le_one_div_of_le (sqrt_pos.2 (lp_pos w0 w1 n0 n1)) (sqrt_le_sqrt ?_)) (isq_cvx w0 w1 n0 n1)
      --> ⊢ lp1 w (Dlo a b (d * xx j) + 9e-14) (Dlo a b (d * xx (j + 1)) + 9e-14) ≤ Dn r (d * x) + 9e-14
      have := lp_le w0 w1 (Dlo_ok p q (d*xx j)) (Dlo_ok p q (d*xx (j+1)))
      --> this : lp1 w (Dlo a b (d * xx j)) (Dlo a b (d * xx (j + 1))) ≤ lp1 w (Dn r (d * xx j)) (Dn r (d * xx (j + 1)))
      simp only [e, lp1, Dn] at this ⊢; /-> this : (1 - w) * Dlo a b (d * xx j) + w * Dlo a b (d * xx (j + 1)) ≤ (1 - w) * (r ^ 2 + 2 * r * (d * xx j) + 1.623076) + w * (r ^ 2 + 2 * r * (d * xx (j + 1)) + 1.623076)  ⊢ (1 - w) * (Dlo a b (d * xx j) + 9e-14) + w * (Dlo a b (d * xx (j + 1)) + 9e-14) ≤ r ^ 2 + 2 * r * (d * ((1 - w) * xx j + w * xx (j + 1))) + 1.623076 + 9e-14 -/ linarith only [this]
    have y : Y0 i j r x ≥ lp1 w (yy i j a b (xx j)) (yy i j a b (xx (j+1))) := by
      have := mul_le_mul_of_nonneg_left (add_le_add (c 1.274 (by norm_num)) (c (-1.274) (by norm_num))) g
      --> this : (mu + up i 1 0) * (1 / √(Dn r (1.274 * x) + 9e-14) + 1 / √(Dn r (-1.274 * x) + 9e-14)) ≤ (mu + up i 1 0) * (lp1 w (1 / √(Dlo a b (1.274 * xx j) + 9e-14)) (1 / √(Dlo a b (1.274 * xx (j + 1)) + 9e-14)) + lp1 w (1 / √(Dlo a b (-1.274 * xx j) + 9e-14)) (1 / √(Dlo a b (-1.274 * xx (j + 1)) + 9e-14)))
      simp only [Y0, yy, lp1] at this e ⊢; /-> e : x = (1 - w) * xx j + w * xx (j + 1);  this : … ≤ (mu + up i 1 0) * ((1 - w) * … + w * … + ((1 - w) * … + w * …))  ⊢ (long) -/ linear_combination 6*this+o1 i j*e
    have k := lp_le w0 w1 (a := w2 i j a b) (b := w2 i j a b) ((min_le_left _ _).trans (add_le_add (w1_ok i j p q _) le_rfl)) ((min_le_right _ _).trans (sub_le_sub_right (w1_ok i j p q _) _))
    --> k : lp1 w (w2 i j a b) (w2 i j a b) ≤ lp1 w (r ^ 2 * yy i j a b (xx j) - al i j * zet (rr i) (rr (i + 1)) r + be i j) (r ^ 2 * yy i j a b (xx (j + 1)) - al i j * zet (rr i) (rr (i + 1)) r - be i j)
    rw [show zet (xx j) (xx (j+1)) x = 2*w-1 by rw [e, zet, lp1]; field_simp; /-> ⊢ 2 * ((1 - w) * xx j + w * xx (j + 1)) - xx j - xx (j + 1) = (xx (j + 1) - xx j) * (2 * w - 1) -/ ring]
    --> ⊢ w2 i j a b ≤ r ^ 2 * Y0 i j r x - al i j * zet (rr i) (rr (i + 1)) r - be i j * (2 * w - 1)
    unfold lp1 at y k; /-> y : Y0 i j r x ≥ (1 - w) * yy i j a b (xx j) + w * yy i j a b (xx (j + 1));  k : (1 - w) * w2 i j a b + w * w2 i j a b ≤ (1 - w) * … + w * … -/ linear_combination k+r^2*y
def ckr (a : ℝ) (y : Space) (n : Bool) : ℝ := inner ℝ (y-Rn n) (Xa a y)/max ‖y-Rn n‖ 1e-7^3
def Ons : Space → ℝ := pw fun i j y => o0 i j-o1 i j*(xc y-xm j)
def Wsm (a : ℝ) (y : Space) : ℝ := th+LU a ‖y‖-6*∑ n, ((mu+ga a y)*(1/√(‖y-Rn n‖^2+9e-14))+ckr a y n)
def Wa (a : ℝ) (y : Space) : ℝ := Wsm a y+Ons y+1e-6*‖y‖⁻¹^2
def Aa (a : ℝ) (y : Space) : ℝ := (mu+ga a y)/2-0.00001+P0 (Sr a ‖y‖)
def Ba (a : ℝ) (y : Space) : ℝ := P1 (Sr a ‖y‖)
lemma Rn_n (n) : ‖Rn n‖ = 1.274 := (sq_eq_sq₀ (norm_nonneg _) (by norm_num)).1 (by rw [nsq]; /-> ⊢ (Rn n).ofLp 0 ^ 2 + (Rn n).ofLp 1 ^ 2 + (Rn n).ofLp 2 ^ 2 = 1.274 ^ 2 -/ cases n <;> simp [Rn])
def dn (n : Bool) : ℝ := if n then 1.274 else -1.274
lemma Rn_i {y : Space} (h : 0 < ‖y‖) (n) : inner ℝ y (Rn n) = -(‖y‖*(dn n*xc y)) := by rw [inn]; /-> ⊢ y.ofLp 0 * (Rn n).ofLp 0 + y.ofLp 1 * (Rn n).ofLp 1 + y.ofLp 2 * (Rn n).ofLp 2 = -(‖y‖ * (dn n * xc y)) -/ cases n <;> simp [Rn, dn, xc] <;> field_simp
lemma Rn_d {y : Space} (h : 0 < ‖y‖) (n) : ‖y-Rn n‖^2 = Dn ‖y‖ (dn n*xc y) := by rw [norm_sub_sq_real, Rn_i h, Rn_n, Dn]; /-> ⊢ ‖y‖ ^ 2 - 2 * -(‖y‖ * (dn n * xc y)) + 1.274 ^ 2 = ‖y‖ ^ 2 + 2 * ‖y‖ * (dn n * xc y) + 1.623076 -/ ring
lemma force_ok {a i} {y : Space} (B : Bin a i ‖y‖) (h : 0 < ‖y‖) (n) {u v} (p : u ≤ dn n*xc y) (q : dn n*xc y ≤ v) : ckr a y n ≤ force i u v := by
  have e : ckr a y n = ‖y‖*P0 (Sr a ‖y‖)*(‖y‖+dn n*xc y)*(1/max √(Dn ‖y‖ (dn n*xc y)) 1e-7^3) := by
    rw [← Rn_d h, sqrt_sq (norm_nonneg _), ckr, Xa, real_inner_smul_right, real_inner_comm, inner_sub_right, Rn_i h, real_inner_self_eq_norm_sq]; /-> ⊢ P0 (Sr a ‖y‖) * (‖y‖ ^ 2 - -(‖y‖ * (dn n * xc y))) / max ‖y - Rn n‖ 1e-7 ^ 3 = … * (1 / max ‖y - Rn n‖ 1e-7 ^ 3) -/ ring
  rw [e]; refine mh_ok (ml_ok B.fa.1 B.fa.2.1 (add_le_add B.l p) (add_le_add B.u q)) (mh_ok B.fa.1 B.fa.2.1 (add_le_add B.l p) (add_le_add B.u q)) ?_ ?_ <;> gcongr
  --> ⊢ Dn ‖y‖ (dn n * xc y) ≤ max (Dhi (rr i) (rr (i + 1)) u) (Dhi (rr i) (rr (i + 1)) v)
  · exact le_max_of_le_right (le_trans (by unfold Dn; gcongr) (Dhi_ok B.l B.u v))
  --> ⊢ Dlo (rr i) (rr (i + 1)) u ≤ Dn ‖y‖ (dn n * xc y)
  · exact (Dlo_ok B.l B.u u).trans (by unfold Dn; /-> ⊢ ‖y‖ ^ 2 + 2 * ‖y‖ * u + 1.623076 ≤ ‖y‖ ^ 2 + 2 * ‖y‖ * (dn n * xc y) + 1.623076 -/ gcongr)
lemma dom_ok (H : Facts) {a : ℝ} (a0 : 0 < a) (a1 : a ≤ 1e-30) : Dom (Aa a) (Ba a) (Wa a) := by
  obtain ⟨m0, m1, m2⟩ := H.2.2.1.2.2
  --> m0 : 0.1 ≤ mu;  m1 : mu ≤ 1;  m2 : mu / 5 + 1e-5 ≤ th
  constructor
  --> ⊢ ∀ i < nr, ∀ j < nx, ∀ (y : Space), InC i j y → Bt i ≤ Aa a y ∧ Br i ≤ Aa a y + Ba a y * ‖y‖ ^ 2 ∧ ww i j + be i j * zet (xx j) (xx (j + 1)) (xc y) + al i j * zet (rr i) (rr (i + 1)) ‖y‖ ≤ ‖y‖ ^ 2 * Wa a y
  · intro i hi j hj y m
    --> i : ℕ;  hi : i < nr;  j : ℕ;  hj : j < nx;  y : Space;  m : InC i j y
    have B : Bin a i ‖y‖ := ⟨H, a0, a1, hi, m.1.le, m.2.1.le⟩
    have h := (r_nn H hi.le).trans_lt m.1
    --> h : 0 < ‖y‖
    obtain ⟨g0, g1⟩ := B.f 1 0
    --> g0 : lo i 1 0 ≤ ff 1 0 (Sr a ‖y‖);  g1 : ff 1 0 (Sr a ‖y‖) ≤ up i 1 0
    refine ⟨by unfold Bt Aa ga; linarith [B.p], by unfold Br Aa Ba ga; linarith [B.slope], ?_⟩
    --> ⊢ ww i j + be i j * zet (xx j) (xx (j + 1)) (xc y) + al i j * zet (rr i) (rr (i + 1)) ‖y‖ ≤ ‖y‖ ^ 2 * Wa a y
    obtain ⟨x0, x1⟩ := m.2.2
    --> x0 : xx j < xc y;  x1 : xc y < xx (j + 1)
    have w := wm_ok H (dep i) (i := i) hj (by linarith [g_nn H (Sr a ‖y‖)]) x0.le x1.le B.l B.u
    --> w : wm (dep i) i j (rr i) (rr (i + 1)) ≤ ‖y‖ ^ 2 * Y0 i j ‖y‖ (xc y) - al i j * zet (rr i) (rr (i + 1)) ‖y‖ - be i j * zet (xx j) (xx (j + 1)) (xc y)
    have d1 : dn true = 1.274 := rfl
    have d2 : dn false = -1.274 := rfl
    have f1 := force_ok B h true (u := 1.274*xx j) (v := 1.274*xx (j+1)) (by rw [d1]; linarith) (by rw [d1]; /-> ⊢ 1.274 * xc y ≤ 1.274 * xx (j + 1) -/ linarith)
    --> f1 : ckr a y true ≤ force i (1.274 * xx j) (1.274 * xx (j + 1))
    have f2 := force_ok B h false (u := -1.274*xx (j+1)) (v := -1.274*xx j) (by rw [d2]; linarith) (by rw [d2]; /-> ⊢ -1.274 * xc y ≤ -1.274 * xx j -/ linarith)
    --> f2 : ckr a y false ≤ force i (-1.274 * xx (j + 1)) (-1.274 * xx j)
    have k : Y0 i j ‖y‖ (xc y)+1e-9+LU a ‖y‖ ≤ Wsm a y+Ons y := by
      rw [Ons, pw_in H _ hi hj m]; simp only [Y0, base, Wsm, Fintype.sum_bool, Rn_d h, d1, d2, ga]
      linear_combination 6*f1+6*f2+6*(1/√(Dn ‖y‖ (1.274*xc y)+9e-14)+1/√(Dn ‖y‖ (-1.274*xc y)+9e-14))*g1
    have o : ‖y‖^2*‖y‖⁻¹^2 = 1 := by field_simp
    unfold ww Wa; /-> ⊢ wm (dep i) i j (rr i) (rr (i + 1)) + 1e-6 - lap i / 4 + … + … ≤ ‖y‖ ^ 2 * (Wsm a y + Ons y + 1e-6 * ‖y‖⁻¹ ^ 2) -/ linarith only [w, mul_le_mul_of_nonneg_left k (sq_nonneg ‖y‖), o, B.lu]
  --> ⊢ ∀ (y : Space), 64 ≤ ‖y‖ → 0 ≤ Aa a y ∧ 0 ≤ Ba a y ∧ 0 ≤ Wa a y
  intro y h
  --> y : Space;  h : 64 ≤ ‖y‖
  have s := h.trans (Sr_ge a _)
  --> s : 64 ≤ Sr a ‖y‖
  have z := ff_z H (s := Sr a ‖y‖) (by linarith)
  --> z : ∀ (e n : ℕ), e < 2 → ff e n (Sr a ‖y‖) = 0
  refine ⟨by simp [Aa, ga, P0, z]; linarith, by simp [Ba, P1, z], ?_⟩
  --> ⊢ 0 ≤ Wa a y
  have c : ∀ n, mu*(1/√(‖y-Rn n‖^2+9e-14)) ≤ mu*(1/60) := fun n => mul_le_mul_of_nonneg_left (one_div_le_one_div_of_le (by norm_num) (le_sqrt_of_sq_le (by
    --> n : Bool  ⊢ 60 ^ 2 ≤ ‖y - Rn n‖ ^ 2 + 9e-14
    have := norm_sub_norm_le y (Rn n); rw [Rn_n] at this; nlinarith only [this, h]))) (by linarith)
  have : a^4/Sr a ‖y‖^7 ≤ 1e-30^4/64^7 := by gcongr
  simp only [Wa, Wsm, Ons, pw_far H _ h, LU, U1, U2, P1, P2, P3, ckr, Xa_z H (y := y) (by linarith), ga, z 0 _ two_pos, z 1 _ one_lt_two, inner_zero_right, zero_div, Fintype.sum_bool, mul_div_assoc]
  --> ⊢ 0 ≤ th + (-(3 * ((0 + 5 * (0 - 0) + (Sr a ‖y‖ ^ 2 - a ^ 2) * (0 - 3 * 0 + 3 * 0)) / 2) + ‖y‖ ^ 2 * ((0 - 0 + 7 * (0 - 3 * 0 + 3 * 0) + (Sr a ‖y‖ ^ 2 - a ^ 2) * (0 - 6 * 0 + 15 * 0 - 15 * 0)) / 2)) / 2 - 0.159155 * (15 / 4) * (a ^ 4 / Sr a ‖y‖ ^ 7)) - 6 * ((mu + 0) * (1 / √(‖y - Rn true‖ ^ 2 + 9e-14)) + 0 + ((mu + 0) * (1 / √(‖y - Rn false‖ ^ 2 + 9e-14)) + 0)) + 0 + 1e-6 * ‖y‖⁻¹ ^ 2
  linarith only [c true, c false, this, m2, sq_nonneg ‖y‖⁻¹]
lemma Ons_bc (H : Facts) : BC Ons := pw_bc H _ (fun _ _ => by unfold xc; fun_prop) fun i _ j _ => by
  --> ⊢ ∃ C, ∀ (y : Space), InC i j y → ‖o0 i j - o1 i j * (xc y - xm j)‖ ≤ C
  obtain ⟨C, h⟩ := (isCompact_Icc (a := xx j) (b := xx (j+1))).exists_bound_of_continuousOn (f := fun x => o0 i j-o1 i j*(x-xm j)) (by fun_prop)
  --> C : ℝ;  h : ∀ x ∈ Set.Icc (xx j) (xx (j + 1)), ‖o0 i j - o1 i j * (x - xm j)‖ ≤ C
  exact ⟨C, fun y m => h _ ⟨m.2.2.1.le, m.2.2.2.le⟩⟩
lemma onsager (H : Facts) {a : ℝ} (a0 : 0 < a) (a1 : a ≤ 1e-30) (x : Cfg) (x0 : ∀ i, x i ≠ 0) (x1 : ∀ i j, i ≠ j → x i ≠ x j) :
    2*∑ i, Ons (x i) ≤ ∑ i, ∑ j, Ker a (x i) (x j)+SS := by
  have sg := fun k : Fin ns => H.2.2.2.2.2.1 k k.2
  --> sg : ∀ (k : Fin ns), 0 ≤ sq0 ↑k ∧ 0 < sa ↑k
  have : ∀ y : Space, ∃ (q s : ℝ) (P : Space), 0 < s ∧ Ons y ≤ ∑ k : Fin ns, q*sq0 k*KK (s+sa k) (‖P-sz k • e3 2‖^2)-q*q*KK (s+s) 0/2 ∧ (q = 0 ∨ ∃ i, Bin a i ‖y‖ ∧ q = qq i ∧ am i ≤ s ∧ P = cen i y) := fun y => by
    --> y : Space
    --> ⊢ ∃ q s P, 0 < s ∧ Ons y ≤ ∑ k, q * sq0 ↑k * KK (s + sa ↑k) (‖P - sz ↑k • e3 2‖ ^ 2) - q * q * KK (s + s) 0 / 2 ∧ (q = 0 ∨ ∃ i, Bin a i ‖y‖ ∧ q = qq i ∧ am i ≤ s ∧ P = cen i y)
    by_cases h : ∃ i < nr, ∃ j < nx, InC i j y
    swap; /-> h : ¬∃ i < nr, ∃ j < nx, InC i j y -/ exact ⟨0, 1, 0, one_pos, by simp [Ons, pw_out _ h], .inl rfl⟩
    --> h : ∃ i < nr, ∃ j < nx, InC i j y
    obtain ⟨i, hi, j, hj, m⟩ := h
    --> i : ℕ;  hi : i < nr;  j : ℕ;  hj : j < nx;  m : InC i j y
    refine ⟨qq i, aa i j, cen i y, lt_max_of_lt_left (H.2.2.2.1 i hi).2.2.2.2.2.2.2.2.2.2.2.2.1, ?_, .inr ⟨i, ⟨H, a0, a1, hi, m.1.le, m.2.1.le⟩, rfl, le_max_left _ _, rfl⟩⟩
    --> ⊢ Ons y ≤ ∑ k, qq i * sq0 ↑k * KK (aa i j + sa ↑k) (‖cen i y - sz ↑k • e3 2‖ ^ 2) - qq i * qq i * KK (aa i j + aa i j) 0 / 2
    rw [Ons, pw_in H _ hi hj m, o0, o1, sub_right_comm]; simp only [kk_eq, Finset.sum_range, Finset.mul_sum, Finset.sum_mul, ← Finset.sum_sub_distrib]
    --> ⊢ ∑ x, (qq i * (sq0 ↑x * klo (aa i j + sa ↑x) (ce i ^ 2 + sz ↑x ^ 2 + 2 * ce i * sz ↑x * xm j)) - qq i * (sq0 ↑x * kd (aa i j + sa ↑x) (ce i ^ 2 + sz ↑x ^ 2 + 2 * ce i * sz ↑x * xm j) * (2 * ce i * sz ↑x)) * (xc y - xm j)) - … ≤ ∑ k, qq i * sq0 ↑k * KK (aa i j + sa ↑k) (‖cen i y - sz ↑k • e3 2‖ ^ 2) - qq i * qq i * KK (aa i j + aa i j) 0 / 2
    refine sub_le_sub_right (Finset.sum_le_sum fun k _ => ?_) _
    --> k : Fin ns;  x✝ : k ∈ Finset.univ
    --> ⊢ qq i * (sq0 ↑k * klo (aa i j + sa ↑k) (ce i ^ 2 + sz ↑k ^ 2 + 2 * ce i * sz ↑k * xm j)) - qq i * (sq0 ↑k * kd (aa i j + sa ↑k) (ce i ^ 2 + sz ↑k ^ 2 + 2 * ce i * sz ↑k * xm j) * (2 * ce i * sz ↑k)) * (xc y - xm j) ≤ …
    have h := (r_nn H hi.le).trans_lt m.1
    --> h : 0 < ‖y‖
    have e : ‖cen i y-sz k • e3 2‖^2 = ce i^2+sz k^2+2*ce i*sz k*xc y := by
      simp only [norm_sub_sq_real, cen, norm_smul, mul_pow, Real.norm_eq_abs, sq_abs, inn, xc]; simp; field_simp; /-> ⊢ ce i * (ce i * ‖y‖ - 2 * y.ofLp 2 * sz ↑k) + ‖y‖ * sz ↑k ^ 2 = ‖y‖ * (ce i ^ 2 + sz ↑k ^ 2) + -(ce i * 2 * y.ofLp 2 * sz ↑k) -/ ring
    rw [e]; /-> ⊢ … ≤ qq i * sq0 ↑k * KK (aa i j + sa ↑k) (ce i ^ 2 + sz ↑k ^ 2 + 2 * ce i * sz ↑k * xc y) -/ exact le_trans (le_of_eq (by ring)) (mul_le_mul_of_nonneg_left (klo_ok _ (ce i^2+sz k^2+2*ce i*sz k*xm j) _) (mul_nonneg (H.2.2.2.1 i hi).2.2.2.2.2.2.2.2.2.2.2.1 (sg k).1))
  choose q s P s0 hO hT using fun i => this (x i)
  --> q s : Fin 10 → ℝ;  P : Fin 10 → Space;  s0 : ∀ (i : Fin 10), 0 < s i
  --> hO : ∀ (i : Fin 10), Ons (x i) ≤ ∑ k, q i * sq0 ↑k * KK (s i + sa ↑k) (‖P i - sz ↑k • e3 2‖ ^ 2) - q i * q i * KK (s i + s i) 0 / 2
  --> hT : ∀ (i : Fin 10), q i = 0 ∨ ∃ i_1, Bin a i_1 ‖x i‖ ∧ q i = qq i_1 ∧ am i_1 ≤ s i ∧ P i = cen i_1 (x i)
  have p := KK_psd (Sum.elim q fun k : Fin ns => -sq0 k) (Sum.elim s fun k => sa k) (Sum.elim P fun k => sz k • e3 2) (Sum.forall.2 ⟨s0, fun k => (sg k).2⟩)
  --> p : 0 ≤ ∑ i, ∑ j, Sum.elim q (fun k => -sq0 ↑k) i * Sum.elim q (fun k => -sq0 ↑k) j * KK (Sum.elim s (fun k => sa ↑k) i + Sum.elim s (fun k => sa ↑k) j) (‖Sum.elim P (fun k => sz ↑k • e3 2) i - Sum.elim P (fun k => sz ↑k • e3 2) j‖ ^ 2)
  simp only [Fintype.sum_sum_type, Sum.elim_inl, Sum.elim_inr, Finset.sum_add_distrib, mul_neg, neg_mul, neg_neg, Finset.sum_neg_distrib] at p
  --> p : 0 ≤ ∑ a₁, ∑ a₁_1, q a₁ * q a₁_1 * KK (s a₁ + s a₁_1) (‖P a₁ - P a₁_1‖ ^ 2) + -∑ x, ∑ x_1, sq0 ↑x * q x_1 * KK (sa ↑x + s x_1) (‖sz ↑x • e3 2 - P x_1‖ ^ 2) + -(∑ a₁, ∑ x, q a₁ * sq0 ↑x * KK (s a₁ + sa ↑x) (‖P a₁ - sz ↑x • e3 2‖ ^ 2) + -∑ x, ∑ x_1, sq0 ↑x * sq0 ↑x_1 * KK (sa ↑x + sa ↑x_1) (‖sz ↑x • e3 2 - sz ↑x_1 • e3 2‖ ^ 2))
  have e1 : ∑ k : Fin ns, ∑ i, sq0 k*q i*KK (sa k+s i) (‖sz k • e3 2-P i‖^2) = ∑ i, ∑ k : Fin ns, q i*sq0 k*KK (s i+sa k) (‖P i-sz k • e3 2‖^2) := by
    rw [Finset.sum_comm]; /-> ⊢ ∑ y, ∑ x, sq0 ↑x * q y * KK (sa ↑x + s y) (‖sz ↑x • e3 2 - P y‖ ^ 2) = … -/ simp only [mul_comm (sq0 _), add_comm (sa _), norm_sub_rev _ (P _)]
  have e2 : SS = ∑ k : Fin ns, ∑ l : Fin ns, sq0 k*sq0 l*KK (sa k+sa l) (‖sz k • e3 2-sz l • e3 2‖^2) := by simp [SS, Finset.sum_range, kk_eq, nsq]
  have k : ∀ i j, q i*q j*KK (s i+s j) (‖P i-P j‖^2) ≤ Ker a (x i) (x j)+if i = j then q i*q i*KK (s i+s i) 0 else 0 := fun i j => by
    --> i j : Fin 10
    --> ⊢ q i * q j * KK (s i + s j) (‖P i - P j‖ ^ 2) ≤ Ker a (x i) (x j) + if i = j then q i * q i * KK (s i + s i) 0 else 0
    split_ifs with e
    --> e : i = j
    --> ⊢ q i * q j * KK (s i + s j) (‖P i - P j‖ ^ 2) ≤ Ker a (x i) (x j) + q i * q i * KK (s i + s i) 0
    · simp [e, Ker, ck]
    --> e : ¬i = j  ⊢ q i * q j * KK (s i + s j) (‖P i - P j‖ ^ 2) ≤ Ker a (x i) (x j) + 0
    have n := Ker_nn H a0 a1 (x0 i) (x0 j) (x1 i j e)
    --> n : 0 ≤ Ker a (x i) (x j)
    obtain z|⟨k, B, q1, s1, p1⟩ := hT i; /-> z : q i = 0 -/ simpa [z] using n
    --> k : ℕ;  B : Bin a k ‖x i‖;  q1 : q i = qq k;  s1 : am k ≤ s i;  p1 : P i = cen k (x i)
    obtain z|⟨l, C, q2, s2, p2⟩ := hT j; /-> z : q j = 0 -/ simpa [z] using n
    --> l : ℕ;  C : Bin a l ‖x j‖;  q2 : q j = qq l;  s2 : am l ≤ s j;  p2 : P j = cen l (x j)
    obtain ⟨u1, u2, -⟩ := (H.2.2.2.1 k B.hi).2.2.2.2.2.2.2.2.2.2.2
    --> u1 : 0 ≤ qq k;  u2 : 0 < am k
    obtain ⟨v1, v2, -⟩ := (H.2.2.2.1 l C.hi).2.2.2.2.2.2.2.2.2.2.2
    --> v1 : 0 ≤ qq l;  v2 : 0 < am l
    rw [q1, q2, p1, p2, add_zero]
    --> ⊢ qq k * qq l * KK (s i + s j) (‖cen k (x i) - cen l (x j)‖ ^ 2) ≤ Ker a (x i) (x j)
    exact (mul_le_mul_of_nonneg_left (KK_s (add_pos u2 v2) (add_le_add s1 s2) _) (mul_nonneg u1 v1)).trans (pair_ok B C (x0 i) (x0 j) (x1 i j e))
  have k := Finset.sum_le_sum (s := .univ) fun i _ => Finset.sum_le_sum (s := .univ) fun j _ => k i j
  --> k : ∑ i, ∑ i_1, q i * q i_1 * KK (s i + s i_1) (‖P i - P i_1‖ ^ 2) ≤ ∑ i, ∑ i_1, (Ker a (x i) (x i_1) + if i = i_1 then q i * q i * KK (s i + s i) 0 else 0)
  have o := Finset.sum_le_sum (s := .univ) fun i _ => hO i
  --> o : ∑ i, Ons (x i) ≤ ∑ i, (∑ k, q i * sq0 ↑k * KK (s i + sa ↑k) (‖P i - sz ↑k • e3 2‖ ^ 2) - q i * q i * KK (s i + s i) 0 / 2)
  simp only [Finset.sum_add_distrib, Finset.sum_sub_distrib, ← Finset.sum_div, Finset.sum_ite_eq, Finset.mem_univ, if_true] at k o
  --> k : … ≤ ∑ x_1, ∑ x_2, Ker a (x x_1) (x x_2) + ∑ x, q x * q x * KK (s x + s x) 0
  --> o : ∑ i, Ons (x i) ≤ ∑ x, ∑ k, q x * sq0 ↑k * KK (s x + sa ↑k) (‖P x - sz ↑k • e3 2‖ ^ 2) - (∑ i, q i * q i * KK (s i + s i) 0) / 2
  linarith only [p, e1, e2, k, o]
end
noncomputable section
open MeasureTheory Filter Topology Function Real
open Numerics
section
variable {a : ℝ}
lemma Sr_sm (a0 : 0 < a) : ContDiff ℝ (⊤:ℕ∞) fun y : Space => Sr a ‖y‖ := ((contDiff_norm_sq ℝ).add contDiff_const).sqrt fun _ => by positivity
lemma rad_test (a0 : 0 < a) (F : ℝ → ℝ) (c : ∀ s > 0, ContDiffAt ℝ (⊤:ℕ∞) F s) (z : ∀ s ≥ 1.2735, F s = 0) : Test fun y : Space => F (Sr a ‖y‖) :=
  ⟨contDiff_iff_contDiffAt.2 fun y => (c _ (Sr_pos a0 _)).comp y (Sr_sm a0).contDiffAt, .intro (isCompact_closedBall 0 1.2735) fun y h => z _ ((not_le.1 (mt mem_closedBall_zero_iff.2 h)).le.trans (Sr_ge _ _))⟩
lemma Rd.fd {F G} (h : Rd F G) (a0 : 0 < a) (y : Space) : HasFDerivAt (fun y : Space => F (Sr a ‖y‖)) (G (Sr a ‖y‖) • innerSL ℝ y) y :=
  by
  have k := (h.sq a0 ‖y‖).comp_hasFDerivAt y (hasStrictFDerivAt_norm_sq y).hasFDerivAt
  --> k : HasFDerivAt ((fun q => F √(q + a ^ 2)) ∘ fun x => ‖x‖ ^ 2) ((G (Sr a ‖y‖) / 2) • 2 • (innerSL ℝ) y) y
  exact k.congr_fderiv (by ext v; simp; /-> v : Space  ⊢ G (Sr a ‖y‖) / 2 * (2 * inner ℝ y v) = G (Sr a ‖y‖) * inner ℝ y v -/ ring)
lemma ae_lin (L : Cfg →ₗ[ℝ] Space) (x) (h : L x ≠ 0) : ∀ᵐ x, L x ≠ 0 := …  -- left out, as it's much like another proof
lemma reg_inv {r : ℝ} (h : 0 ≤ r) : r⁻¹ ≤ 1/√(r^2+9e-14)+1e-7*r⁻¹^2 := by
  rcases h.eq_or_lt with rfl|h
  --> h : 0 ≤ 0  ⊢ 0⁻¹ ≤ 1 / √(0 ^ 2 + 9e-14) + 1e-7 * 0⁻¹ ^ 2
  · rw [inv_zero]; /-> ⊢ 0 ≤ 1 / √(0 ^ 2 + 9e-14) + 1e-7 * 0 ^ 2 -/ positivity
  --> h : 0 < r
  have p : 0 < √(r^2+9e-14) := by positivity
  have k : (r-1e-7)*√(r^2+9e-14) ≤ 1*r^2 := by
    rcases le_total (r-1e-7) 0 with u|u
    --> u : r - 1e-7 ≤ 0
    · exact (mul_nonpos_of_nonpos_of_nonneg u p.le).trans (by positivity)
    --> u : 0 ≤ r - 1e-7
    refine (sq_le_sq₀ (mul_nonneg u p.le) (by positivity)).1 ?_
    --> ⊢ ((r - 1e-7) * √(r ^ 2 + 9e-14)) ^ 2 ≤ (1 * r ^ 2) ^ 2
    rw [mul_pow, sq_sqrt (by positivity)]; /-> ⊢ (r - 1e-7) ^ 2 * (r ^ 2 + 9e-14) ≤ (1 * r ^ 2) ^ 2 -/ linarith [mul_nonneg u (sq_nonneg (r-2e-7))]
  have l := (div_le_div_iff₀ (pow_pos h 2) p).2 k
  --> l : (r - 1e-7) / r ^ 2 ≤ 1 / √(r ^ 2 + 9e-14)
  have e : ∀ c : ℝ, (r-c)/r^2 = r⁻¹-c*r⁻¹^2 := fun c => by field_simp
  rw [e] at l; /-> l : r⁻¹ - 1e-7 * r⁻¹ ^ 2 ≤ 1 / √(r ^ 2 + 9e-14) -/ linarith
lemma ckr_eq (H : Facts) (y n) : ckr a y n = ck (Xa a) y (Rn n) := by
  rw [ckr, ck, Xa_z H (y := Rn n) (by rw [Rn_n]; norm_num), sub_zero]
  --> ⊢ inner ℝ (y - Rn n) (Xa a y) / max ‖y - Rn n‖ 1e-7 ^ 3 = inner ℝ (y - Rn n) (Xa a y) / ‖y - Rn n‖ ^ 3
  rcases le_total 1e-7 ‖y-Rn n‖ with h|h
  --> h : 1e-7 ≤ ‖y - Rn n‖
  · rw [max_eq_left h]
  --> h : ‖y - Rn n‖ ≤ 1e-7
  · rw [Xa_z H (by linarith [norm_sub_norm_le (Rn n) y, norm_sub_rev y (Rn n), Rn_n n])]; /-> ⊢ inner ℝ (y - Rn n) 0 / max ‖y - Rn n‖ 1e-7 ^ 3 = inner ℝ (y - Rn n) 0 / ‖y - Rn n‖ ^ 3 -/ simp
def Mk (n : ℕ) (a : ℝ) (ψ : Cfg → ℝ) : ℝ := ∫ x, (∑ i, 1/Sr a ‖x i‖^n)*ψ x^2
lemma Mk_int {ψ : Cfg → ℝ} (h : Test ψ) (a0 : 0 < a) (n : ℕ) : Integrable fun x : Cfg => (∑ i, 1/Sr a ‖x i‖^n)*ψ x^2 := h.ic (by unfold Sr; /-> ⊢ Continuous fun x => ∑ i, 1 / √(‖x i‖ ^ 2 + a ^ 2) ^ n -/ fun_prop (disch := intros; /-> i : Fin 10;  a✝ : i ∈ Finset.univ;  x✝ : Cfg  ⊢ √(‖x✝ i‖ ^ 2 + a ^ 2) ^ n ≠ 0 -/ positivity))
lemma od_int (H : Facts) {ψ : Cfg → ℝ} (h : Test ψ) (a0 : 0 < a) (i) : Integrable fun x : Cfg => od (Aa a) (Ba a) (Wa a) (x i) (DD ψ i · x) (ψ x) := by
  have cf := fun e n => (ff_sm e n).continuous
  --> cf : ∀ (e n : ℕ), Continuous (ff e n)
  have c0 : Continuous fun y : Space => P0 (Sr a ‖y‖) := by unfold P0 Sr; /-> ⊢ Continuous fun y => ff 0 0 √(‖y‖ ^ 2 + a ^ 2) / √(‖y‖ ^ 2 + a ^ 2) -/ fun_prop (disch := intros; /-> x✝ : Space  ⊢ √(‖x✝‖ ^ 2 + a ^ 2) ≠ 0 -/ positivity)
  have cg : Continuous (ga a) := by unfold ga Sr; /-> ⊢ Continuous fun y => ff 1 0 √(‖y‖ ^ 2 + a ^ 2) -/ fun_prop
  have c1 : Continuous (Aa a) := Continuous.add (by fun_prop) c0
  have c2 : Continuous (Ba a) := by unfold Ba P1 Sr; /-> ⊢ Continuous fun y => ff 0 1 √(‖y‖ ^ 2 + a ^ 2) / √(‖y‖ ^ 2 + a ^ 2) ^ 2 - ff 0 0 √(‖y‖ ^ 2 + a ^ 2) / √(‖y‖ ^ 2 + a ^ 2) ^ 3 -/ fun_prop (disch := intros; positivity)
  have cX : Continuous (Xa a) := c0.smul continuous_id
  have cL : Continuous (LU a) := by unfold LU U1 U2 P1 P2 P3 Sr; fun_prop (disch := intros; positivity)
  have c3 : Continuous (Wsm a) := by unfold Wsm ckr; /-> ⊢ Continuous fun y => th + LU a ‖y‖ - 6 * ∑ n, ((mu + ga a y) * (1 / √(‖y - Rn n‖ ^ 2 + 9e-14)) + inner ℝ (y - Rn n) (Xa a y) / max ‖y - Rn n‖ 1e-7 ^ 3) -/ fun_prop (disch := intros; positivity)
  have i1 : Integrable fun x : Cfg => od (Aa a) (Ba a) (Wsm a) (x i) (DD ψ i · x) (ψ x) := by unfold od; /-> ⊢ Integrable (fun x => Aa a (x i) * ∑ k, (fun x_1 => DD ψ i x_1 x) k ^ 2 + Ba a (x i) * (∑ k, (x i).ofLp k * (fun x_1 => DD ψ i x_1 x) k) ^ 2 + Wsm a (x i) * ψ x ^ 2) volume -/ tint h
  obtain ⟨C, b⟩ := (Ons_bc H).b
  --> C : ℝ;  b : ∀ (x : Space), ‖Ons x‖ ≤ C
  have i2 := h.i2.bdd_mul ((Ons_bc H).m.comp (measurable_pi_apply i)).aestronglyMeasurable (.of_forall fun x => b (x i))
  --> i2 : Integrable (fun x => (Ons ∘ fun x => x i) x * ψ x ^ 2) volume
  exact ((i1.add i2).add ((((h.iTi i).const_mul 4).sub (h.hardyN i 0).1).const_mul 1e-6)).congr (.of_forall fun x => by simp only [Pi.add_apply, Pi.sub_apply, comp_apply, od, Wa, sub_zero]; /-> x : Cfg  ⊢ Aa a (x i) * ∑ x_1, DD ψ i x_1 x ^ 2 + Ba a (x i) * (∑ x_1, (x i).ofLp x_1 * DD ψ i x_1 x) ^ 2 + Wsm a (x i) * ψ x ^ 2 + Ons (x i) * ψ x ^ 2 + 1e-6 * (4 * Ti ψ i x - (4 * Ti ψ i x - ‖x i‖⁻¹ ^ 2 * ψ x ^ 2)) = Aa a (x i) * ∑ x_1, DD ψ i x_1 x ^ 2 + Ba a (x i) * (∑ x_1, (x i).ofLp x_1 * DD ψ i x_1 x) ^ 2 + (Wsm a (x i) + Ons (x i) + 1e-6 * ‖x i‖⁻¹ ^ 2) * ψ x ^ 2 -/ ring)
def Bnd : ℝ := mu*Eup+SS/2+10*th+2*∑ k ∈ Finset.range (nK 0), Cn k
set_option maxHeartbeats 1000000 in
lemma key (H : Facts) (a0 : 0 < a) (a1 : a ≤ 1e-30) {B : ℝ} (hB : Bnd < B) : ∀ᶠ ψ in NM, 0.159155*(15/4)*a^4*Mk 7 a ψ ≤ B := by
  obtain ⟨m0, m1, -⟩ := H.2.2.1.2.2
  --> m0 : 0.1 ≤ mu;  m1 : mu ≤ 1
  have mp : 0 ≤ mu := by linarith
  have tp := rad_test a0 P0 (fun s h => by unfold P0; fun_prop (disch := positivity)) fun s h => by simp [P0, ff_z H h]
  --> tp : Test fun y => P0 (Sr a ‖y‖)
  have tU := rad_test a0 (U0 a) (fun s h => by unfold U0 P0 P1; fun_prop (disch := positivity)) fun s h => by simp [U0, P0, P1, ff_z H h]
  --> tU : Test fun y => U0 a (Sr a ‖y‖)
  have fX : Fld (Xa a) := ⟨tp.sm.smul contDiff_id, tp.cs.smul_right, fun n => Xa_z H (by rw [Rn_n]; /-> n : Bool  ⊢ 1.2735 ≤ 1.274 -/ norm_num)⟩
  have J : ∀ l k y, JX (Xa a) l k y = (if l = k then P0 (Sr a ‖y‖) else 0)+P1 (Sr a ‖y‖)*y k*y l := fun l k y => by
    --> l k : Fin 3;  y : Space
    --> ⊢ JX (Xa a) l k y = (if l = k then P0 (Sr a ‖y‖) else 0) + P1 (Sr a ‖y‖) * y.ofLp k * y.ofLp l
    have : HasFDerivAt (Xa a) _ y := (dP0.fd a0 y).smul (hasFDerivAt_id y)
    --> this : HasFDerivAt (Xa a) (P0 (Sr a ‖y‖) • ContinuousLinearMap.id ℝ Space + (P1 (Sr a ‖y‖) • (innerSL ℝ) y).smulRight y) y
    simp [JX, this.fderiv, EuclideanSpace.inner_single_right]
  have dU : ∀ k y, fderiv ℝ (fun y : Space => U0 a (Sr a ‖y‖)) y (e3 k) = U1 a (Sr a ‖y‖)*y k := fun k y => by
    --> k : Fin 3;  y : Space  ⊢ (fderiv ℝ (fun y => U0 a (Sr a ‖y‖)) y) (e3 k) = U1 a (Sr a ‖y‖) * y.ofLp k
    simp [((dU0 a).fd a0 y).fderiv, EuclideanSpace.inner_single_right]
  have η := half_pos (sub_pos.2 hB)
  --> η : 0 < (B - Bnd) / 2
  filter_upwards [NM_st, NM_Q η, fX.virial tU η] with ψ st q v
  --> ψ : Cfg → ℝ;  st : Mol.IsState ψ;  q : QQ ψ < (B - Bnd) / 2
  --> v : IG (fun x => -vir (Xa a) (fun y => U0 a (Sr a ‖y‖)) ψ x) (-((B - Bnd) / 2))
  have h := stT st
  --> h : Test ψ
  have cf := fun e n => (ff_sm e n).continuous
  --> cf : ∀ (e n : ℕ), Continuous (ff e n)
  have I1 : ∀ i, IG (fun x => ga a (x i)*eo ψ i x) 0 := fun i => by
    --> i : Fin 10  ⊢ IG (fun x => ga a (x i) * eo ψ i x) 0
    have := IG.sum .univ fun k : Fin 12 => (ion_g h st.2.2.1 (rad_test a0 (fun s => expNegInvGlue (2*(bk 1 k*(bR 1 k-s))))
      (fun s _ => (expNegInvGlue.contDiff.comp (by fun_prop)).contDiffAt) fun s hs => expNegInvGlue.zero_of_nonpos (by
        --> k : Fin 12;  s : ℝ;  hs : s ≥ 1.2735  ⊢ 2 * (bk 1 ↑k * (bR 1 ↑k - s)) ≤ 0
        obtain ⟨p, q⟩ := H.2.2.1.1 1 one_lt_two k k.2; nlinarith only [p, q, hs])) i).mul (bc 1 k) (H.2.2.1.2.1 k k.2)
    --> this : IG (fun x => ∑ i_1, bc 1 ↑i_1 * (expNegInvGlue (2 * (bk 1 ↑i_1 * (bR 1 ↑i_1 - Sr a ‖x i‖))) ^ 2 * eo ψ i x)) (∑ i, bc 1 ↑i * 0)
    simpa only [ga, g_eq, Finset.sum_range, Finset.sum_mul, mul_assoc, mul_zero, Finset.sum_const_zero] using this
  have I2 := fun i k => h.ibp i k (f := fun x => -1/2*(U1 a (Sr a ‖x i‖)*x i k)) (f' := fun x => -1/2*(U1 a (Sr a ‖x i‖)+U2 a (Sr a ‖x i‖)*x i k^2))
    (by unfold U1 P1 P2 Sr; fun_prop (disch := intros; positivity)) (by unfold U1 U2 P1 P2 P3 Sr; fun_prop (disch := intros; positivity)) fun x =>
    by
      --> i : Fin 10;  k : Fin 3;  x : Cfg
      --> ⊢ HasLineDerivAt ℝ (fun x => -1 / 2 * (U1 a (Sr a ‖x i‖) * (x i).ofLp k)) (-1 / 2 * (U1 a (Sr a ‖x i‖) + U2 a (Sr a ‖x i‖) * (x i).ofLp k ^ 2)) x (ev i k)
      have d1 := ((dU1 a).fd a0 (x i)).fun_mul ((EuclideanSpace.proj (𝕜 := ℝ) k).hasFDerivAt (x := x i))
      --> d1 : HasFDerivAt (fun i => U1 a (Sr a ‖i‖) * (EuclideanSpace.proj k) i) (U1 a (Sr a ‖x i‖) • EuclideanSpace.proj k + (EuclideanSpace.proj k) (x i) • U2 a (Sr a ‖x i‖) • (innerSL ℝ) (x i)) (x i)
      have d2 := ((HasFDerivAt.comp (f := fun x : Cfg => x i) x d1 (hasFDerivAt_apply i x)).const_mul (-1/2 : ℝ)).hasLineDerivAt (ev i k)
      --> d2 : HasLineDerivAt ℝ (fun y => -1 / 2 * ((fun i => U1 a (Sr a ‖i‖) * (EuclideanSpace.proj k) i) ∘ fun x => x i) y) (((-1 / 2) • (U1 a (Sr a ‖x i‖) • EuclideanSpace.proj k + (EuclideanSpace.proj k) (x i) • U2 a (Sr a ‖x i‖) • (innerSL ℝ) (x i)) ∘SL ContinuousLinearMap.proj i) (ev i k)) x (ev i k)
      exact HasDerivAt.congr_deriv d2 (by simp [ev, EuclideanSpace.inner_single_right]; /-> ⊢ -1 / 2 * U1 a (Sr a ‖x i‖) + -1 / 2 * ((x i).ofLp k * (U2 a (Sr a ‖x i‖) * (x i).ofLp k)) = -1 / 2 * … -/ ring)
  --> I2 : ∀ (i : Fin 10) (k : Fin 3), IG (fun x => -(-1 / 2 * (U1 a (Sr a ‖x i‖) + U2 a (Sr a ‖x i‖) * (x i).ofLp k ^ 2) * ψ x ^ 2 + -1 / 2 * (U1 a (Sr a ‖x i‖) * (x i).ofLp k) * (2 * ψ x * DD ψ i k x))) 0
  have I3 := fun i => (((I1 i).add (IG.sum .univ (I2 i))).add ((IG.sum .univ fun n => h.hardyN i (Rn n)).mul 6e-7 (by norm_num))).add ((h.hardyN i 0).mul 1e-6 (by norm_num))
  --> I3 : ∀ (i : Fin 10), IG (fun x => ga a (x i) * eo ψ i x + ∑ i_1, -(-1 / 2 * (U1 a (Sr a ‖x i‖) + U2 a (Sr a ‖x i‖) * (x i).ofLp i_1 ^ 2) * ψ x ^ 2 + -1 / 2 * (U1 a (Sr a ‖x i‖) * (x i).ofLp i_1) * (2 * ψ x * DD ψ i i_1 x)) + 6e-7 * ∑ i_1, (4 * Ti ψ i x - ‖x i - Rn i_1‖⁻¹ ^ 2 * ψ x ^ 2) + 1e-6 * (4 * Ti ψ i x - ‖x i - 0‖⁻¹ ^ 2 * ψ x ^ 2)) (0 + ∑ i, 0 + 6e-7 * ∑ i, 0 + 1e-6 * 0)
  have I4 : ∀ i, ∃ f, IG f 0 ∧ ∀ x, f x+od (Aa a) (Ba a) (Wa a) (x i) (DD ψ i · x) (ψ x)+0.159155*(15/4)*a^4*ψ x^2*(1/Sr a ‖x i‖^7) ≤
      en ψ x*ga a (x i)+vk (Xa a) (fun y => U0 a (Sr a ‖y‖)) ψ i x+mu/2*Ti ψ i x+ψ x^2*(th+Ons (x i)-ga a (x i)*ve i x-6*mu*vn (x i)-6*∑ n, ck (Xa a) (x i) (Rn n)) := fun i => by
    --> i : Fin 10
    --> ⊢ ∃ f, IG f 0 ∧ ∀ (x : Cfg), f x + od (Aa a) (Ba a) (Wa a) (x i) (fun x_1 => DD ψ i x_1 x) (ψ x) + 0.159155 * (15 / 4) * a ^ 4 * ψ x ^ 2 * (1 / Sr a ‖x i‖ ^ 7) ≤ en ψ x * ga a (x i) + vk (Xa a) (fun y => U0 a (Sr a ‖y‖)) ψ i x + mu / 2 * Ti ψ i x + ψ x ^ 2 * (th + Ons (x i) - ga a (x i) * ve i x - 6 * mu * vn (x i) - 6 * ∑ n, ck (Xa a) (x i) (Rn n))
    have I := I3 i
    --> I : IG (fun x => ga a (x i) * eo ψ i x + ∑ i_1, -(-1 / 2 * (U1 a (Sr a ‖x i‖) + U2 a (Sr a ‖x i‖) * (x i).ofLp i_1 ^ 2) * ψ x ^ 2 + -1 / 2 * (U1 a (Sr a ‖x i‖) * (x i).ofLp i_1) * (2 * ψ x * DD ψ i i_1 x)) + 6e-7 * ∑ i_1, (4 * Ti ψ i x - ‖x i - Rn i_1‖⁻¹ ^ 2 * ψ x ^ 2) + 1e-6 * (4 * Ti ψ i x - ‖x i - 0‖⁻¹ ^ 2 * ψ x ^ 2)) (0 + ∑ i, 0 + 6e-7 * ∑ i, 0 + 1e-6 * 0)
    simp only [Finset.sum_const_zero, mul_zero, add_zero] at I
    --> I : IG (fun x => ga a (x i) * eo ψ i x + ∑ x_1, -(-1 / 2 * (U1 a (Sr a ‖x i‖) + U2 a (Sr a ‖x i‖) * (x i).ofLp x_1 ^ 2) * ψ x ^ 2 + -1 / 2 * (U1 a (Sr a ‖x i‖) * (x i).ofLp x_1) * (2 * ψ x * DD ψ i x_1 x)) + … + …) 0
    refine ⟨_, I, fun x => ?_⟩
    --> x : Cfg
    --> ⊢ ga a (x i) * eo ψ i x + ∑ x_1, -(-1 / 2 * (U1 a (Sr a ‖x i‖) + U2 a (Sr a ‖x i‖) * (x i).ofLp x_1 ^ 2) * ψ x ^ 2 + -1 / 2 * (U1 a (Sr a ‖x i‖) * (x i).ofLp x_1) * (2 * ψ x * DD ψ i x_1 x)) + 6e-7 * ∑ i_1, (4 * Ti ψ i x - ‖x i - Rn i_1‖⁻¹ ^ 2 * ψ x ^ 2) + 1e-6 * (4 * Ti ψ i x - ‖x i - 0‖⁻¹ ^ 2 * ψ x ^ 2) + … + … ≤ …
    have g0 : 0 ≤ mu+ga a (x i) := add_nonneg mp (g_nn H _)
    have g1 : mu+ga a (x i) ≤ 1 := by
      rcases lt_or_ge ‖x i‖ 64 with l|l
      --> l : ‖x i‖ < 64
      · obtain ⟨k, b⟩ := bin_ex H a0 a1 l; /-> k : ℕ;  b : Bin a k ‖x i‖ -/ exact (add_le_add le_rfl (b.f 1 0).2).trans (H.2.2.2.1 k b.hi).2.2.2.2.2.2.2.1
      --> l : 64 ≤ ‖x i‖
      · rwa [ga, ff_z H (by linarith only [l, Sr_ge a ‖x i‖]) _ _ one_lt_two, add_zero]
    have r : ∀ n, (mu+ga a (x i))*‖x i-Rn n‖⁻¹ ≤ (mu+ga a (x i))*(1/√(‖x i-Rn n‖^2+9e-14))+1e-7*‖x i-Rn n‖⁻¹^2 := fun n => by
      --> n : Bool
      --> ⊢ (mu + ga a (x i)) * ‖x i - Rn n‖⁻¹ ≤ (mu + ga a (x i)) * (1 / √(‖x i - Rn n‖ ^ 2 + 9e-14)) + 1e-7 * ‖x i - Rn n‖⁻¹ ^ 2
      linarith only [mul_le_mul_of_nonneg_left (reg_inv (norm_nonneg (x i-Rn n))) g0, mul_le_mul_of_nonneg_left g1 (sq_nonneg ‖x i-Rn n‖⁻¹)]
    have t := Ti0 ψ i x
    --> t : 0 ≤ Ti ψ i x
    simp only [od, Aa, Ba, Wa, Wsm, LU, nsq (x i), eo, vk, J, dU, Ti, vn, ckr_eq H, Fin.sum_univ_three, Fintype.sum_bool, sub_zero, Fin.reduceEq, if_true, if_false] at t ⊢
    --> t : 0 ≤ DD ψ i 0 x ^ 2 + DD ψ i 1 x ^ 2 + DD ψ i 2 x ^ 2  ⊢ (long)
    linear_combination 6*ψ x^2*(r true+r false)+1.2e-6*t
  choose f If hf using I4
  --> f : Fin 10 → Cfg → ℝ;  If : ∀ (i : Fin 10), IG (f i) 0
  --> hf : ∀ (i : Fin 10) (x : Cfg), f i x + od (Aa a) (Ba a) (Wa a) (x i) (fun x_1 => DD ψ i x_1 x) (ψ x) + 0.159155 * (15 / 4) * a ^ 4 * ψ x ^ 2 * (1 / Sr a ‖x i‖ ^ 7) ≤ en ψ x * ga a (x i) + vk (Xa a) (fun y => U0 a (Sr a ‖y‖)) ψ i x + mu / 2 * Ti ψ i x + ψ x ^ 2 * (th + Ons (x i) - ga a (x i) * ve i x - 6 * mu * vn (x i) - 6 * ∑ n, ck (Xa a) (x i) (Rn n))
  have T := (((((IG.sum .univ If).add (manybody H (dom_ok H a0 a1) st (od_int H h a0))).add v).add (IG.of h.ien (-mu))).add (IG.of (Mk_int h a0 7) (0.159155*(15/4)*a^4))).add (IG.of h.i2 (-(mu*E0+SS/2+10*th)))
  have T := T.2.trans (integral_nonpos_of_ae (by
    --> ⊢ (fun x => ∑ i, f i x + ∑ i, od (Aa a) (Ba a) (Wa a) (x i) (fun x_1 => DD ψ i x_1 x) (ψ x) + -vir (Xa a) (fun y => U0 a (Sr a ‖y‖)) ψ x + -mu * en ψ x + 0.159155 * (15 / 4) * a ^ 4 * ((∑ i, 1 / Sr a ‖x i‖ ^ 7) * ψ x ^ 2) + -(mu * E0 + SS / 2 + 10 * th) * ψ x ^ 2) ≤ᵐ[volume] 0
    have n0 : ∀ᵐ x : Cfg, ∀ i, x i ≠ 0 := ae_all_iff.2 fun i => ae_lin (.proj i) (ev i 0) (by simp [ev])
    have n1 : ∀ᵐ x : Cfg, ∀ i j, i ≠ j → x i ≠ x j := ae_all_iff.2 fun i => ae_all_iff.2 fun j => eventually_imp_distrib_left.2 fun n =>
      (ae_lin ((LinearMap.proj i : Cfg →ₗ[ℝ] Space)-(LinearMap.proj j : Cfg →ₗ[ℝ] Space)) (ev j 0) (by simp [ev, n])).mono fun _ h => sub_ne_zero.1 h
    filter_upwards [n0, n1] with x x0 x1
    --> x : Cfg;  x0 : ∀ (i : Fin 10), x i ≠ 0;  x1 : ∀ (i j : Fin 10), i ≠ j → x i ≠ x j
    --> ⊢ ∑ i, f i x + ∑ i, od (Aa a) (Ba a) (Wa a) (x i) (fun x_1 => DD ψ i x_1 x) (ψ x) + -vir (Xa a) (fun y => U0 a (Sr a ‖y‖)) ψ x + -mu * en ψ x + 0.159155 * (15 / 4) * a ^ 4 * ((∑ i, 1 / Sr a ‖x i‖ ^ 7) * ψ x ^ 2) + -(mu * E0 + SS / 2 + 10 * th) * ψ x ^ 2 ≤ 0 x
    have o := onsager H a0 a1 x x0 x1
    --> o : 2 * ∑ i, Ons (x i) ≤ ∑ i, ∑ j, Ker a (x i) (x j) + SS
    have e1 : ∑ i, ∑ j, Ker a (x i) (x j) = mu*∑ i, ve i x+2*∑ i, ga a (x i)*ve i x+∑ i, ∑ j, ck (Xa a) (x i) (x j) := by
      have : ∑ i, ∑ j, ga a (x j)*‖x i-x j‖⁻¹ = ∑ i, ∑ j, ga a (x i)*‖x i-x j‖⁻¹ := by rw [Finset.sum_comm]; /-> ⊢ ∑ y, ∑ x_1, ga a (x y) * ‖x x_1 - x y‖⁻¹ = ∑ i, ∑ j, ga a (x i) * ‖x i - x j‖⁻¹ -/ simp only [norm_sub_rev]
      simp only [Ker, add_mul, Finset.sum_add_distrib, this, ← Finset.mul_sum, ve]; /-> ⊢ mu * ∑ i, ∑ i_1, ‖x i - x i_1‖⁻¹ + ∑ x_1, ga a (x x_1) * ∑ i, ‖x x_1 - x i‖⁻¹ + ∑ x_1, ga a (x x_1) * ∑ i, ‖x x_1 - x i‖⁻¹ + ∑ x_1, ∑ x_2, ck (Xa a) (x x_1) (x x_2) = mu * ∑ i, ∑ j, ‖x i - x j‖⁻¹ + 2 * ∑ i, ga a (x i) * ∑ j, ‖x i - x j‖⁻¹ + ∑ x_1, ∑ x_2, ck (Xa a) (x x_1) (x x_2) -/ ring
    have e2 : 2*∑ i, U0 a (Sr a ‖x i‖)-dv (Xa a) x = ∑ i, ga a (x i) := by
      rw [dv, Finset.mul_sum, ← Finset.sum_sub_distrib]; refine Finset.sum_congr rfl fun i _ => ?_
      --> i : Fin 10;  x✝ : i ∈ Finset.univ  ⊢ 2 * U0 a (Sr a ‖x i‖) - ∑ k, JX (Xa a) k k (x i) = ga a (x i)
      simp only [U0, J, if_true, Sr_sq, nsq, Fin.sum_univ_three, ga]; /-> ⊢ 2 * ((ff 1 0 (Sr a ‖x i‖) + 3 * P0 (Sr a ‖x i‖) + ((x i).ofLp 0 ^ 2 + (x i).ofLp 1 ^ 2 + (x i).ofLp 2 ^ 2 + a ^ 2 - a ^ 2) * P1 (Sr a ‖x i‖)) / 2) - (P0 (Sr a ‖x i‖) + P1 (Sr a ‖x i‖) * (x i).ofLp 0 * (x i).ofLp 0 + (P0 (Sr a ‖x i‖) + P1 (Sr a ‖x i‖) * (x i).ofLp 1 * (x i).ofLp 1) + (P0 (Sr a ‖x i‖) + P1 (Sr a ‖x i‖) * (x i).ofLp 2 * (x i).ofLp 2)) = ff 1 0 (Sr a ‖x i‖) -/ ring
    have s := Finset.sum_le_sum (s := .univ) fun i _ => hf i x
    --> s : ∑ i, (f i x + od (Aa a) (Ba a) (Wa a) (x i) (fun x_1 => DD ψ i x_1 x) (ψ x) + 0.159155 * (15 / 4) * a ^ 4 * ψ x ^ 2 * (1 / Sr a ‖x i‖ ^ 7)) ≤ ∑ i, (en ψ x * ga a (x i) + vk (Xa a) (fun y => U0 a (Sr a ‖y‖)) ψ i x + mu / 2 * Ti ψ i x + ψ x ^ 2 * (th + Ons (x i) - ga a (x i) * ve i x - 6 * mu * vn (x i) - 6 * ∑ n, ck (Xa a) (x i) (Rn n)))
    simp only [Finset.sum_add_distrib, Finset.sum_sub_distrib, ← Finset.mul_sum, Finset.sum_const, Finset.card_univ, Fintype.card_fin, nsmul_eq_mul, Nat.cast_ofNat] at s
    --> s : ∑ x_1, f x_1 x + ∑ x_1, od (Aa a) (Ba a) (Wa a) (x x_1) (fun x_2 => DD ψ x_1 x_2 x) (ψ x) + … * ∑ i, 1 / Sr a ‖x i‖ ^ 7 ≤ en ψ x * ∑ i, ga a (x i) + ∑ x_1, vk (Xa a) (fun y => U0 a (Sr a ‖y‖)) ψ x_1 x + mu / 2 * ∑ i, Ti ψ i x + ψ x ^ 2 * (10 * th + ∑ x_1, Ons (x x_1) - ∑ x_1, ga a (x x_1) * ve x_1 x - 6 * mu * ∑ i, vn (x i) - 6 * ∑ i, ∑ n, ck (Xa a) (x i) (Rn n))
    have e3 : en ψ x = 1/2*∑ i, Ti ψ i x+(1/2*∑ i, ve i x+(-6)*∑ i, vn (x i)-E0)*ψ x^2 := by simp only [en, TT, VV, Finset.sum_add_distrib, ← Finset.mul_sum]
    simp only [vir, e2, V1, Finset.sum_add_distrib, ← Finset.mul_sum, Pi.zero_apply]
    --> ⊢ … + -((∑ i, ga a (x i)) * en ψ x + ∑ i, vk (Xa a) (fun y => U0 a (Sr a ‖y‖)) ψ i x + (1 / 2 * ∑ i, ∑ j, ck (Xa a) (x i) (x j) + -6 * ∑ i, ∑ n, ck (Xa a) (x i) (Rn n)) * ψ x ^ 2) + -mu * en ψ x + … + … ≤ 0
    linear_combination s+ψ x^2/2*(o+e1)-mu*e3))
  --> T : ((∑ i, 0 + -(2 * ∑ k ∈ Finset.range (nK 0), Cn k) + -((B - Bnd) / 2) + -mu * ∫ (x : Cfg), en ψ x) + 0.159155 * (15 / 4) * a ^ 4 * ∫ (x : Cfg), (∑ i, 1 / Sr a ‖x i‖ ^ 7) * ψ x ^ 2) + -(mu * E0 + SS / 2 + 10 * th) * ∫ (x : Cfg), ψ x ^ 2 ≤ 0
  rw [st.2.2.2, Finset.sum_const_zero, ← QQ, ← Mk] at T; unfold Bnd at T q
  --> q : QQ ψ < (B - (mu * Eup + SS / 2 + 10 * th + 2 * ∑ k ∈ Finset.range (nK 0), Cn k)) / 2
  --> T : 0 + … + -((B - (mu * Eup + SS / 2 + 10 * th + 2 * ∑ k ∈ Finset.range (nK 0), Cn k)) / 2) + -mu * QQ ψ + 0.159155 * (15 / 4) * a ^ 4 * Mk 7 a ψ + -(mu * E0 + SS / 2 + 10 * th) * 1 ≤ 0
  linarith only [T, q, mul_le_mul_of_nonneg_right m1 (QQ_st st), mul_le_mul_of_nonneg_left (upperE H).2 mp]
lemma Mk_step {ψ : Cfg → ℝ} (h : Test ψ) {b : ℝ} (a0 : 0 < a) (b0 : 0 < b) : Mk 5 a ψ ≤ Mk 5 b ψ+5/2*(b^2-a^2)*Mk 7 a ψ := by
  have k : ∀ s > (0:ℝ), ∀ t > (0:ℝ), 1/s^5 ≤ 1/t^5+5/2*(t^2-s^2)*(1/s^7) := fun s _ t _ => by
    --> s : ℝ;  x✝¹ : s > 0;  t : ℝ;  x✝ : t > 0
    --> ⊢ 1 / s ^ 5 ≤ 1 / t ^ 5 + 5 / 2 * (t ^ 2 - s ^ 2) * (1 / s ^ 7)
    field_simp; /-> ⊢ s ^ 2 * t ^ 5 * 2 ≤ s ^ 7 * 2 + t ^ 5 * 5 * (t ^ 2 - s ^ 2) -/ linarith [show 0 ≤ (s-t)^2*(2*s^5+4*s^4*t+6*s^3*t^2+8*s^2*t^3+10*s*t^4+5*t^5) by positivity]
  have := (((IG.of (Mk_int h a0 5) 1).add (IG.of (Mk_int h b0 5) (-1))).add (IG.of (Mk_int h a0 7) (-(5/2*(b^2-a^2))))).le fun x => by
    --> x : Cfg
    --> ⊢ 1 * ((∑ i, 1 / Sr a ‖x i‖ ^ 5) * ψ x ^ 2) + -1 * ((∑ i, 1 / Sr b ‖x i‖ ^ 5) * ψ x ^ 2) + -(5 / 2 * (b ^ 2 - a ^ 2)) * ((∑ i, 1 / Sr a ‖x i‖ ^ 7) * ψ x ^ 2) ≤ 0
    have := Finset.sum_le_sum (s := .univ) fun i _ => k _ (Sr_pos a0 ‖x i‖) _ (Sr_pos b0 ‖x i‖)
    --> this : ∑ i, 1 / Sr a ‖x i‖ ^ 5 ≤ ∑ i, (1 / Sr b ‖x i‖ ^ 5 + 5 / 2 * (Sr b ‖x i‖ ^ 2 - Sr a ‖x i‖ ^ 2) * (1 / Sr a ‖x i‖ ^ 7))
    simp only [Sr_sq, add_sub_add_left_eq_sub, Finset.sum_add_distrib, ← Finset.mul_sum] at this
    --> this : ∑ i, 1 / Sr a ‖x i‖ ^ 5 ≤ ∑ x_1, 1 / Sr b ‖x x_1‖ ^ 5 + 5 / 2 * (b ^ 2 - a ^ 2) * ∑ i, 1 / Sr a ‖x i‖ ^ 7
    linear_combination ψ x^2*this
  --> this : ((1 * ∫ (x : Cfg), (∑ i, 1 / Sr a ‖x i‖ ^ 5) * ψ x ^ 2) + -1 * ∫ (x : Cfg), (∑ i, 1 / Sr b ‖x i‖ ^ 5) * ψ x ^ 2) + -(5 / 2 * (b ^ 2 - a ^ 2)) * ∫ (x : Cfg), (∑ i, 1 / Sr a ‖x i‖ ^ 7) * ψ x ^ 2 ≤ 0
  unfold Mk; /-> ⊢ ∫ (x : Cfg), (∑ i, 1 / Sr a ‖x i‖ ^ 5) * ψ x ^ 2 ≤ (∫ (x : Cfg), (∑ i, 1 / Sr b ‖x i‖ ^ 5) * ψ x ^ 2) + 5 / 2 * (b ^ 2 - a ^ 2) * ∫ (x : Cfg), (∑ i, 1 / Sr a ‖x i‖ ^ 7) * ψ x ^ 2 -/ linarith
lemma Mk5 (H : Facts) {B : ℝ} (hB : Bnd < B) (B0 : 0 < B) (a0 : 0 < a) : ∀ᶠ ψ in NM, a^2*Mk 5 a ψ ≤ a^2*1e151+4.18879*B := by
  have big : ∀ a : ℝ, 1e-30 ≤ a → ∀ᶠ ψ in NM, a^2*Mk 5 a ψ ≤ a^2*1e151+4.18879*B := fun a h => NM_st.mono fun ψ st => by
    --> a0 : 0 < a✝;  h : 1e-30 ≤ a;  ψ : (Fin 10 → Space) → ℝ;  st : Mol.IsState ψ
    refine le_add_of_le_of_nonneg (mul_le_mul_of_nonneg_left ?_ (sq_nonneg a)) (by positivity)
    --> ⊢ Mk 5 a ψ ≤ 1e151
    refine (integral_mono (Mk_int (stT st) (by linarith) 5) ((stT st).i2.const_mul 1e151) fun x => mul_le_mul_of_nonneg_right ?_ (sq_nonneg _)).trans (by rw [integral_const_mul, st.2.2.2, mul_one])
    --> x : Cfg  ⊢ ∑ i, 1 / Sr a ‖x i‖ ^ 5 ≤ 1e151
    exact (Finset.sum_le_sum (g := fun _ => 1/1e-30^5) fun i _ => by gcongr; exact h.trans (le_sqrt_of_sq_le (by simp))).trans (by norm_num)
  obtain ⟨n, hn⟩ := pow_unbounded_of_one_lt (1e-30/a) (show (1:ℝ) < 1.00000001 by norm_num)
  --> n : ℕ;  hn : 1e-30 / a < 1.00000001 ^ n
  rw [div_lt_iff₀ a0] at hn
  --> hn : 1e-30 < 1.00000001 ^ n * a
  induction n generalizing a with
  --> hn : 1e-30 < 1.00000001 ^ 0 * a
  | zero => exact big a (by linarith)
  | succ n ih =>
    --> ih : ∀ {a : ℝ}, 0 < a → 1e-30 < 1.00000001 ^ n * a → ∀ᶠ (ψ : Cfg → ℝ) in NM, a ^ 2 * Mk 5 a ψ ≤ a ^ 2 * 1e151 + 4.18879 * B
    --> hn : 1e-30 < 1.00000001 ^ (n + 1) * a
    rcases le_total 1e-30 a with l|l
    --> l : 1e-30 ≤ a
    · exact big a l
    --> l : a ≤ 1e-30
    have b0 : 0 < 1.00000001*a := by positivity
    filter_upwards [NM_st, key H a0 l hB, ih b0 (by rwa [← mul_assoc, ← pow_succ])] with ψ st k i
    --> ψ : Cfg → ℝ;  st : Mol.IsState ψ;  k : 0.159155 * (15 / 4) * a ^ 4 * Mk 7 a ψ ≤ B
    --> i : (1.00000001 * a) ^ 2 * Mk 5 (1.00000001 * a) ψ ≤ (1.00000001 * a) ^ 2 * 1e151 + 4.18879 * B
    linarith only [mul_le_mul_of_nonneg_left (Mk_step (stT st) a0 b0) (sq_nonneg a), k, i, B0]
end
lemma final (H : Facts) {B : ℝ} (hB : Bnd < B) (B0 : 0 < B) : Claim 0 ∧ ¬Claim B := by
  have ne := (upperE H).1
  --> ne : NM.NeBot
  obtain ⟨C, C0, C1⟩ := exists_between (show 3/(4*π)*(4.18879*B) < B by rw [div_mul_eq_mul_div, div_lt_iff₀ (by positivity)]; /-> ⊢ 3 * (4.18879 * B) < B * (4 * π) -/ nlinarith [pi_gt_d20])
  --> C : ℝ;  C0 : 3 / (4 * π) * (4.18879 * B) < C;  C1 : C < B
  have t : Tendsto (fun a : ℝ => 3/(4*π)*(a^2*1e151+4.18879*B)) (𝓝[>] 0) (𝓝 (3/(4*π)*(4.18879*B))) := tendsto_nhdsWithin_of_tendsto_nhds (Continuous.tendsto' (by fun_prop) _ _ (by simp))
  have e : ∀ᶠ a in 𝓝[>] (0:ℝ), Mol.groundValue (mean fun x => ∑ i, spike a ‖x i-!₂[0,0,0]‖) ∈ Set.Icc 0 C := by
    filter_upwards [t.eventually (gt_mem_nhds C0), self_mem_nhdsWithin] with a l (a0 : 0 < a)
    --> a : ℝ;  l : 3 / (4 * π) * (a ^ 2 * 1e151 + 4.18879 * B) < C;  a0 : 0 < a
    have z : (!₂[0,0,0] : Space) = 0 := by ext k; /-> k : Fin 3  ⊢ !₂[0, 0, 0].ofLp k = WithLp.ofLp 0 k -/ fin_cases k <;> rfl
    have m : ∀ ψ, mean (fun x : Cfg => ∑ i, spike a ‖x i-!₂[0,0,0]‖) ψ = 3/(4*π)*(a^2*Mk 5 a ψ) := fun ψ => by
      --> ψ : (Fin 10 → Space) → ℝ
      --> ⊢ mean (fun x => ∑ i, spike a ‖x i - !₂[0, 0, 0]‖) ψ = 3 / (4 * π) * (a ^ 2 * Mk 5 a ψ)
      simp only [mean, Mk, z, sub_zero, ← integral_const_mul, Finset.sum_mul, Finset.mul_sum, spike, Sr]
      --> ⊢ ∫ (x : Fin 10 → Space), ∑ i, 3 * a ^ 2 / (4 * π * √(‖x i‖ ^ 2 + a ^ 2) ^ 5) * ψ x ^ 2 = ∫ (a_1 : Cfg), ∑ i, 3 / (4 * π) * (a ^ 2 * (1 / √(‖a_1 i‖ ^ 2 + a ^ 2) ^ 5 * ψ a_1 ^ 2))
      exact integral_congr_ae (.of_forall fun x => Finset.sum_congr rfl fun _ _ => by ring)
    unfold Particles.groundValue; simp only [m]
    --> ⊢ sSup {a_1 | ∃ ε > 0, ∀ (ψ : (Fin 10 → Space) → ℝ), Mol.IsState ψ → Mol.energy ψ ≤ Mol.groundEnergy + ε → a_1 ≤ 3 / (4 * π) * (a ^ 2 * Mk 5 a ψ)} ∈ Set.Icc 0 C
    suffices k : ∀ S : Set ℝ, 0 ∈ S → (∀ b ∈ S, b ≤ C) → sSup S ∈ Set.Icc 0 C by
      --> k : ∀ (S : Set ℝ), 0 ∈ S → (∀ b ∈ S, b ≤ C) → sSup S ∈ Set.Icc 0 C
      refine k _ ⟨1, one_pos, fun ψ _ _ => by unfold Mk Sr; positivity⟩ fun b ⟨ε, e0, h⟩ => ?_
      --> b : ℝ
      --> x✝ : b ∈ {a_1 | ∃ ε > 0, ∀ (ψ : (Fin 10 → Space) → ℝ), Mol.IsState ψ → Mol.energy ψ ≤ Mol.groundEnergy + ε → a_1 ≤ 3 / (4 * π) * (a ^ 2 * Mk 5 a ψ)}
      --> ε : ℝ;  e0 : ε > 0
      --> h : ∀ (ψ : (Fin 10 → Space) → ℝ), Mol.IsState ψ → Mol.energy ψ ≤ Mol.groundEnergy + ε → b ≤ 3 / (4 * π) * (a ^ 2 * Mk 5 a ψ)
      --> ⊢ b ≤ C
      obtain ⟨ψ, st, q, k⟩ := (NM_st.and ((NM_Q e0).and (Mk5 H hB B0 a0))).exists
      --> ψ : (Fin 10 → Space) → ℝ;  st : Mol.IsState ψ;  q : QQ ψ < ε
      --> k : a ^ 2 * Mk 5 a ψ ≤ a ^ 2 * 1e151 + 4.18879 * B
      exact (h ψ st (by linarith only [energy_eq st, q])).trans ((mul_le_mul_of_nonneg_left k (by positivity)).trans l.le)
    exact fun S p q => ⟨le_csSup ⟨C, q⟩ p, csSup_le ⟨0, p⟩ q⟩
  have e0 := e.mono fun _ h => h.1; have e1 := e.mono fun _ h => h.2
  --> e0 : ∀ᶠ (x : ℝ) in 𝓝[>] 0, 0 ≤ Mol.groundValue (mean fun x_1 => ∑ i, spike x ‖x_1 i - !₂[0, 0, 0]‖)
  --> e1 : ∀ᶠ (x : ℝ) in 𝓝[>] 0, Mol.groundValue (mean fun x_1 => ∑ i, spike x ‖x_1 i - !₂[0, 0, 0]‖) ≤ C
  exact ⟨le_liminf_of_le (isCoboundedUnder_ge_of_eventually_le _ e1) e0, not_le.2 (lt_of_le_of_lt (liminf_le_of_frequently_le e1.frequently (isBoundedUnder_of_eventually_ge e0)) C1)⟩
end
theorem main : Facts → Claim (0) ∧ ¬Claim (2.735) :=
  fun H => final H H.2.2.2.2.2.2.2.2.2.2.2.2.1 (by norm_num)
```
